# The best site for a proton on AlLiH₂O: bounds proved in Lean

## Problem

I want rigorous lower and upper bounds on the infimum of the ground-state energy of AlLiH₂O (SMILES [Li][O][AlH2], 26 electrons) together with a proton, in hartree, over all positions of the added nucleus. The other nuclei stay at the positions that the Lean file below lists in bohr. The Hamiltonian is the nonrelativistic Coulomb one, with point nuclei clamped at each geometry, and the energy includes their repulsion.

## Result

The exact value is between -343.63 and -325.827. The bounds differ by 5.2% of the size of the lower one.

## The claim in Lean 4

```lean
import Mathlib

open MeasureTheory

abbrev Space := EuclideanSpace ℝ (Fin 3)

/-- `N` quantum particles: their masses, their potential energy, and a condition on their wave function. -/
structure Particles (N : ℕ) where
  mass : Fin N → ℝ
  potential : (Fin N → Space) → ℝ
  Allowed : ((Fin N → Space) → ℝ) → Prop

def Particles.IsState {N : ℕ} (S : Particles N) (ψ : (Fin N → Space) → ℝ) : Prop :=
  ContDiff ℝ (⊤ : ℕ∞) ψ ∧ HasCompactSupport ψ ∧ S.Allowed ψ ∧ ∫ x, ψ x ^ 2 = 1

noncomputable def kinetic {N : ℕ} (mass : Fin N → ℝ) (ψ : (Fin N → Space) → ℝ)
    (x : Fin N → Space) : ℝ :=
  ∑ i, ∑ k, fderiv ℝ ψ x (Pi.single i (EuclideanSpace.single k 1)) ^ 2 / (2 * mass i)

noncomputable def Particles.energy {N : ℕ} (S : Particles N) (ψ : (Fin N → Space) → ℝ) : ℝ :=
  ∫ x, (kinetic S.mass ψ x + S.potential x * ψ x ^ 2)

noncomputable def Particles.groundEnergy {N : ℕ} (S : Particles N) : ℝ :=
  sInf (S.energy '' {ψ | S.IsState ψ})

/-- The Pauli principle for electrons, of which the first `up` have spin up and the rest spin down. -/
def Pauli {N : ℕ} (up : ℕ) (ψ : (Fin N → Space) → ℝ) : Prop :=
  ∀ i j : Fin N, i ≠ j → (i.val < up ↔ j.val < up) → ∀ x, ψ (x ∘ Equiv.swap i j) = -ψ x

/-- The Coulomb energy of electrons at `x`, among nuclei given as (charge, position). -/
noncomputable def coulomb {N : ℕ} (nuclei : List (ℝ × Space)) (x : Fin N → Space) : ℝ :=
  ∑ i, ((∑ j ∈ Finset.Iio i, 1 / ‖x i - x j‖) - (nuclei.map fun n => n.1 / ‖x i - n.2‖).sum)

/-- The Coulomb repulsion of the nuclei, with each pair counted once. -/
noncomputable def nuclearRepulsion : List (ℝ × Space) → ℝ
  | [] => 0
  | n :: rest => (rest.map fun m => n.1 * m.1 / ‖n.2 - m.2‖).sum + nuclearRepulsion rest

/-- `N` electrons, `up` of them with spin up, among fixed nuclei. -/
noncomputable def molecule (N up : ℕ) (nuclei : List (ℝ × Space)) : Particles N where
  mass _ := 1
  potential x := coulomb nuclei x + nuclearRepulsion nuclei
  Allowed := Pauli up

/-- The same particles, with a further condition on their wave function. -/
def Particles.restrict {N : ℕ} (S : Particles N) (P : ((Fin N → Space) → ℝ) → Prop) : Particles N :=
  { S with Allowed := fun ψ => S.Allowed ψ ∧ P ψ }

/-- The same particles, with `V` added to their potential energy. -/
def Particles.perturb {N : ℕ} (S : Particles N) (V : (Fin N → Space) → ℝ) : Particles N :=
  { S with potential := fun x => S.potential x + V x }

/-- The energy levels, by the min-max principle. They are counted from 0, with multiplicity. -/
noncomputable def Particles.level {N : ℕ} (S : Particles N) (k : ℕ) : ℝ :=
  sInf {E | ∃ ψ : Fin (k + 1) → (Fin N → Space) → ℝ, ∀ c : Fin (k + 1) → ℝ, ∑ a, c a ^ 2 = 1 →
    S.IsState (∑ a, c a • ψ a) ∧ S.energy (∑ a, c a • ψ a) ≤ E}

noncomputable def mean {N : ℕ} (f ψ : (Fin N → Space) → ℝ) : ℝ :=
  ∫ x, f x * ψ x ^ 2

/-- The value of `A` in the ground state, or its least value if there are several: the lower limit of
`A ψ` as the energy of `ψ` tends to the lowest. -/
noncomputable def Particles.groundValue {N : ℕ} (S : Particles N) (A : ((Fin N → Space) → ℝ) → ℝ) : ℝ :=
  sSup {a | ∃ ε > 0, ∀ ψ, S.IsState ψ → S.energy ψ ≤ S.groundEnergy + ε → a ≤ A ψ}

noncomputable def nuclei : List (ℝ × Space) :=
  [(3, !₂[0, 0, -4.701]), (8, !₂[0, 0, -1.597]), (13, !₂[0, 0, 1.583]),
   (1, !₂[0, 2.582, 3.152]), (1, !₂[0, -2.582, 3.152])]

noncomputable def quantity : ℝ :=
  sInf ((fun p => (molecule 26 13 ((1, p) :: nuclei)).groundEnergy) '' {p | ∀ n ∈ nuclei, p ≠ n.2})

def Claim (bound : ℝ) : Prop :=
  bound ≤ quantity
```

## Numerical facts

These assertions were checked in ball arithmetic. The proof assumes them, as the proposition `Facts` about exact real numbers, with their definitions in the namespace `Numerics`. A body of `...` stands for an array in the certificate.

```python
# Left out here: 94 repetitive lines, which define qm_gauss_derivative, qm_gauss_coefficient, qm_boys_down, qm_hermite_coulomb, qm_expansion, qm_product, qm_overlap, qm_slopes, qm_triple, qm_cell, qm_below_gaussian, qm_below_shell and more.

def dm(i: Nat) -> Real: ...
def ncm() -> Nat: ...
def ndm() -> Nat: ...
assert all(0 < ex(e) for e in range(22))
assert 0 < ncm() and cm(0) == 0 and cm(ncm()) == 0
assert 0 < ndm() and dm(0) == 1.5 and dm(ndm()) == 0
def cz(a: Nat) -> Real:
    return real(3) if a == 0 else real(8) if a == 1 else real(13) if a == 2 else real(1)
def cx(a: Nat, k: Nat) -> Real:
    return real(0) if k == 0 else (real(2.582) if a == 3 else -2.582 if a == 4 else real(0)) if k == 1 else (-4.701 if a == 0 else -1.597 if a == 1 else 1.583 if a == 2 else 3.152 if a < 5 else real(0))
def sf(mu: Real, s: Real) -> Real:
    return 2 * mu / sqrt(pi) * boys(0, mu ** 2 * s)
def gd(l: Nat, k: Nat, a: Real, s: Real) -> Real:
    return s ** l if k == 0 else l * gd(l - 1, k - 1, a, s) - a * gd(l, k - 1, a, s)
def gb(l: Nat, k: Nat, a: Real, s: Real) -> Real:
    return (s + l / a) ** l if k == 0 else l * gb(l - 1, k - 1, a, s) + a * gb(l, k - 1, a, s)
def gpow(c: Real, l: Nat, a: Real, r: Real, R: Real, k: Nat) -> Real:
    return 0 if c == 0 else qm_cell(4, r, R, k, c * (gd(l, k, a, r ** 2) * exp(-a * r ** 2)), -abs(c) * (gb(l, k, a, r ** 2) * exp(-a * r ** 2)))
def hg(p: Real, q: Real, x: Real, y: Real, z: Real, t: Nat, u: Nat, v: Nat) -> Real:
    s = p + q
    a = p * q / s
    return sqrt(pi / s) ** 3 * (qm_gauss_derivative(t, a, x) * qm_gauss_derivative(u, a, y) * qm_gauss_derivative(v, a, z) * exp(-a * (x ** 2 + y ** 2 + z ** 2)))

@table(17)
def mo1(n: Nat) -> Real:
    return qm_overlap(1, 0, n, 0, 0, 0)
@table(17, 17, 17)
def mo3(i: Nat, j: Nat, k: Nat) -> Real:
    return mo1(i) * mo1(j) * mo1(k)
def sg(s: Nat) -> Real:
    return 1 if s == 0 else -1

def hpre(p: Real, q: Real, y: Real, z: Real) -> Real:
    s = 1 / (p + q)
    u = pi * s
    return u * sqrt(u) * exp(-(p * q * s) * (y * y + z * z))
def hx(t: Nat, b: Real) -> Real:
    return b if t == 2 else 3 * b * b if t == 4 else qm_gauss_derivative(t, -b / 2, 0)
def hmm(t: Nat, b: Real, w: Real) -> Real:
    s = w * w
    return s + b if t == 2 else w * (s + 3 * b) if t == 3 else (s + 6 * b) * s + 3 * b * b if t == 4 else w * ((s + 10 * b) * s + 15 * b * b)
def hm(t: Nat, b: Real, x: Real) -> Real:
    return b * x if t == 1 else hmm(t, b, b * x) if 1 < t and t < 6 else qm_gauss_derivative(t, -b / 2, x)
def hyz(b: Real, y: Real, Y: Real, z: Real, Z: Real, u: Nat, v: Nat) -> Real:
    return (1 if v == 0 else hm(v, b, z - Z)) if u == 0 else hm(u, b, y - Y) if v == 0 else hm(u, b, y - Y) * hm(v, b, z - Z)
def hpo(b: Real, y: Real, Y: Real, z: Real, Z: Real, t: Nat, u: Nat, v: Nat) -> Real:
    return hyz(b, y, Y, z, Z, u, v) if t == 0 else hx(t, b) * hyz(b, y, Y, z, Z, u, v)

def ns_A() -> Nat: ...
def N_A() -> Nat: ...
def nt_A() -> Nat: ...
def sA_A(s: Nat) -> Nat: ...
def se_A(s: Nat) -> Nat: ...
def sd_A(s: Nat) -> Nat: ...
def ps_A(n: Nat) -> Nat: ...
def pl_A(n: Nat, k: Nat) -> Nat: ...
def ix_A(a: Nat, e: Nat, i: Nat, j: Nat, k: Nat) -> Nat: ...
def tc_A(k: Nat) -> Real: ...
def ta_A(k: Nat) -> Real: ...
def tA_A(k: Nat) -> Nat: ...
def eta_A() -> Real: ...
def kap_A() -> Real: ...
def om_A() -> Real: ...
def sa_A(s: Nat) -> Real:
    return ex(se_A(s))
assert all(0 < sa_A(s) for s in range(ns_A()))
assert all(ps_A(n) < ns_A() and pl_A(n, 0) + pl_A(n, 1) + pl_A(n, 2) <= sd_A(ps_A(n)) for n in range(N_A()))
assert all(0 < ta_A(k) for k in range(nt_A()))
def ok_A(a: Nat, e: Nat, i: Nat, j: Nat, k: Nat) -> Nat:
    n = ix_A(a, e, i, j, k)
    return 1 if n < N_A() and sA_A(ps_A(n)) == a and se_A(ps_A(n)) == e and pl_A(n, 0) == i and pl_A(n, 1) == j and pl_A(n, 2) == k else 0
@table(nt_A(), nt_A())
def q2_A(k: Nat, j: Nat) -> Real:
    return ta_A(k) + ta_A(j)
@table(nt_A(), nt_A())
def c2_A(k: Nat, j: Nat) -> Real:
    return real(1 if j == k else 2) * (tc_A(k) * tc_A(j) * exp(-(ta_A(k) * ta_A(j) / q2_A(k, j)) * sum((cx(tA_A(k), d) - cx(tA_A(j), d)) ** 2 for d in range(3))))
@table(nt_A(), nt_A(), 3)
def Q2_A(k: Nat, j: Nat, d: Nat) -> Real:
    return (ta_A(k) * cx(tA_A(k), d) + ta_A(j) * cx(tA_A(j), d)) / q2_A(k, j)
@table(nt_A(), 3)
def Q1_A(k: Nat, d: Nat) -> Real:
    return cx(tA_A(k), d)
@table(ns_A(), ns_A(), 3)
def PC_A(s: Nat, r: Nat, d: Nat) -> Real:
    return (sa_A(s) * cx(sA_A(s), d) + sa_A(r) * cx(sA_A(r), d)) / (sa_A(s) + sa_A(r))
def nc_A() -> Nat: ...
def ci_A(s: Nat, r: Nat) -> Nat: ...
def cs_A(c: Nat) -> Nat: ...
def cr_A(c: Nat) -> Nat: ...
def tk_A(i: Nat) -> Nat: ...
def tj_A(i: Nat) -> Nat: ...
@table(ns_A(), ns_A())
def pp_A(s: Nat, r: Nat) -> Real:
    return sa_A(s) + sa_A(r)
@table(ns_A(), ns_A(), nt_A())
def K1_A(s: Nat, r: Nat, k: Nat) -> Real:
    return tc_A(k) * hpre(pp_A(s, r), ta_A(k), PC_A(s, r, 1) - Q1_A(k, 1), PC_A(s, r, 2) - Q1_A(k, 2))
def K2_A(s: Nat, r: Nat, k: Nat, j: Nat) -> Real:
    return c2_A(k, j) * hpre(pp_A(s, r), q2_A(k, j), PC_A(s, r, 1) - Q2_A(k, j, 1), PC_A(s, r, 2) - Q2_A(k, j, 2))
@table(nc_A(), nt_A() * (nt_A() + 1) // 2)
def Kc_A(c: Nat, i: Nat) -> Real:
    return K2_A(cs_A(c), cr_A(c), tk_A(i), tj_A(i))
def Kg_A(s: Nat, r: Nat, k: Nat, j: Nat, x: Real) -> Real:
    return Kc_A(ci_A(s, r), k * (k + 1) // 2 + j) * x if cs_A(ci_A(s, r)) == s and cr_A(ci_A(s, r)) == r and tk_A(k * (k + 1) // 2 + j) == k and tj_A(k * (k + 1) // 2 + j) == j else K2_A(s, r, k, j) * x
@table(nt_A())
def i1_A(k: Nat) -> Real:
    return -1 / (2 * ta_A(k))
@table(nt_A(), nt_A())
def i2_A(k: Nat, j: Nat) -> Real:
    return -1 / (2 * q2_A(k, j))
@table(ns_A(), ns_A(), 6, 11, 11)
def M1t_A(s: Nat, r: Nat, h: Nat, u: Nat, v: Nat) -> Real:
    t = 2 * h
    p = -1 / (2 * pp_A(s, r))
    return 0 if sd_A(s) + sd_A(r) + 2 < t + u + v else sum(K1_A(s, r, k) * hpo(1 / (p + i1_A(k)), PC_A(s, r, 1), Q1_A(k, 1), PC_A(s, r, 2), Q1_A(k, 2), t, u, v) for k in range(nt_A()))
@table(ns_A(), ns_A(), 5, 9, 9)
def M2t_A(s: Nat, r: Nat, h: Nat, u: Nat, v: Nat) -> Real:
    t = 2 * h
    p = -1 / (2 * pp_A(s, r))
    return 0 if s < r or sd_A(s) + sd_A(r) < t + u + v else sum(0 if u % 2 == 1 and sA_A(s) < 3 and sA_A(r) < 3 and tA_A(k) < 3 and tA_A(j) < 3 else Kg_A(s, r, k, j, hpo(1 / (p + i2_A(k, j)), PC_A(s, r, 1), Q2_A(k, j, 1), PC_A(s, r, 2), Q2_A(k, j, 2), t, u, v)) for k in range(nt_A()) for j in range(k + 1))
def M1_A(s: Nat, r: Nat, t: Nat, u: Nat, v: Nat) -> Real:
    return 0 if t % 2 == 1 else M1t_A(s, r, t // 2, u, v)
def M2_A(s: Nat, r: Nat, t: Nat, u: Nat, v: Nat) -> Real:
    return 0 if t % 2 == 1 else M2t_A(s, r, t // 2, u, v)
@table(ns_A(), ns_A(), 3, 5, 7, 11)
def Ep_A(s: Nat, r: Nat, d: Nat, i: Nat, j: Nat, t: Nat) -> Real:
    return qm_product(sa_A(s), cx(sA_A(s), d), i, sa_A(r), cx(sA_A(r), d), j, t) if i <= sd_A(s) and j <= sd_A(r) + 2 else 0
@table(ns_A(), ns_A(), 3, 7, 7)
def Ov_A(s: Nat, r: Nat, d: Nat, i: Nat, j: Nat) -> Real:
    return qm_overlap(sa_A(s), cx(sA_A(s), d), i, sa_A(r), cx(sA_A(r), d), j) if i <= sd_A(s) + 2 and j <= sd_A(r) + 2 else 0
# q = 0 is the primitive itself; q < 7 are the terms of its Laplacian.
@table(N_A(), 7, 3)
def ll_A(n: Nat, q: Nat, d: Nat) -> Nat:
    return pl_A(n, d) + 2 if q == d + 1 else pl_A(n, d) - 2 if q == d + 4 else pl_A(n, d)
@table(N_A(), 7)
def lc_A(n: Nat, q: Nat) -> Real:
    return -2 * sa_A(ps_A(n)) * (2 * (real(pl_A(n, 0)) + pl_A(n, 1) + pl_A(n, 2)) + 3) if q == 0 else 4 * sa_A(ps_A(n)) ** 2 if q < 4 else pl_A(n, q - 4) * (real(pl_A(n, q - 4)) - 1)
def oo_A(n: Nat, p: Nat, m: Nat, q: Nat) -> Real:
    return prod(Ov_A(ps_A(n), ps_A(m), d, ll_A(n, p, d), ll_A(m, q, d)) for d in range(3))
def v1_A(n: Nat, m: Nat, q: Nat) -> Real:
    return sum(Ep_A(ps_A(n), ps_A(m), 0, pl_A(n, 0), ll_A(m, q, 0), t) * sum(Ep_A(ps_A(n), ps_A(m), 1, pl_A(n, 1), ll_A(m, q, 1), u) * sum(Ep_A(ps_A(n), ps_A(m), 2, pl_A(n, 2), ll_A(m, q, 2), v) * M1_A(ps_A(n), ps_A(m), t, u, v) for v in range(pl_A(n, 2) + ll_A(m, q, 2) + 1)) for u in range(pl_A(n, 1) + ll_A(m, q, 1) + 1)) for t in range(pl_A(n, 0) + ll_A(m, q, 0) + 1))
def v2_A(n: Nat, m: Nat, q: Nat) -> Real:
    return sum(Ep_A(ps_A(n), ps_A(m), 0, pl_A(n, 0), ll_A(m, q, 0), t) * sum(Ep_A(ps_A(n), ps_A(m), 1, pl_A(n, 1), ll_A(m, q, 1), u) * sum(Ep_A(ps_A(n), ps_A(m), 2, pl_A(n, 2), ll_A(m, q, 2), v) * M2_A(ps_A(n), ps_A(m), t, u, v) for v in range(pl_A(n, 2) + ll_A(m, q, 2) + 1)) for u in range(pl_A(n, 1) + ll_A(m, q, 1) + 1)) for t in range(pl_A(n, 0) + ll_A(m, q, 0) + 1))
@table(N_A(), N_A())
def mS_A(n: Nat, m: Nat) -> Real:
    return oo_A(n, 0, m, 0)
@table(N_A(), N_A())
def mSL_A(n: Nat, m: Nat) -> Real:
    return sum(lc_A(m, q) * oo_A(n, 0, m, q) for q in range(7))
@table(N_A(), N_A())
def mLL_A(n: Nat, m: Nat) -> Real:
    return sum(lc_A(n, p) * sum(lc_A(m, q) * oo_A(n, p, m, q) for q in range(7)) for p in range(7))
@table(N_A(), N_A())
def mV_A(n: Nat, m: Nat) -> Real:
    return v1_A(n, m, 0)
@table(N_A(), N_A())
def mVL_A(n: Nat, m: Nat) -> Real:
    return sum(lc_A(m, q) * v1_A(n, m, q) for q in range(7))
@table(N_A(), N_A())
def mW_A(n: Nat, m: Nat) -> Real:
    return v2_A(n, m, 0) if ps_A(m) <= ps_A(n) else v2_A(m, n, 0)
def al_A(n: Nat) -> Real:
    return 1 if n < N_A() else kap_A() if n < N_A() + N_A() else 0
def be_A(n: Nat) -> Real:
    return 0 if n < N_A() else -eta_A() / 2 if n < N_A() + N_A() else 1
def ga_A(n: Nat) -> Real:
    return 0 if n < N_A() else 1 if n < N_A() + N_A() else 0
@table(3 * N_A(), 3 * N_A())
def G_A(a: Nat, b: Nat) -> Real:
    n = a % N_A()
    m = b % N_A()
    return al_A(a) * (al_A(b) * mS_A(n, m) + be_A(b) * mSL_A(n, m) + ga_A(b) * mV_A(m, n)) + be_A(a) * (al_A(b) * mSL_A(m, n) + be_A(b) * mLL_A(n, m) + ga_A(b) * mVL_A(m, n)) + ga_A(a) * (al_A(b) * mV_A(n, m) + be_A(b) * mVL_A(n, m) + ga_A(b) * mW_A(n, m))

def nw_A() -> Nat: ...
def nf_A() -> Nat: ...
def wA_A(w: Nat) -> Nat: ...
def wa_A(w: Nat) -> Real: ...
def wn_A(w: Nat) -> Nat: ...
def wc_A(w: Nat, j: Nat) -> Real: ...
def we_A(w: Nat, j: Nat) -> Nat: ...
def fw_A(d: Nat) -> Nat: ...
def fm_A(d: Nat, k: Nat) -> Nat: ...
def wi_A(w: Nat, i: Nat, j: Nat, k: Nat) -> Nat: ...
def wk_A(a: Nat) -> Real: ...
def wh_A(a: Nat) -> Real: ...
def wt_A(a: Nat) -> Real: ...
def wX_A() -> Real: ...
@table(nw_A(), 3)
def wb_A(w: Nat, j: Nat) -> Real:
    return ex(we_A(w, j)) - wa_A(w) / 2
def vP_A(a: Nat, g: Real, r: Real, R: Real, k: Nat) -> Real:
    return sum(gpow(g * tc_A(t) if tA_A(t) == a else 0, 0, ta_A(t), r, R, k) for t in range(nt_A()))
@table(5, nw_A(), 3, 3)
def wd_A(a: Nat, w: Nat, i: Nat, j: Nat) -> Real:
    return wc_A(w, i) * wc_A(w, j) if wA_A(w) == a else 0
def wP_A(a: Nat, r: Real, R: Real, k: Nat) -> Real:
    return qm_below_poles(wh_A(a), 0, 4, r, R, k) + vP_A(a, 1, r, R, k) + sum(gpow(wd_A(a, w, i, j) * (wa_A(w) * (wn_A(w) + 3 / 2) - 3 * wb_A(w, j)), 0, wb_A(w, i) + wb_A(w, j), r, R, k) + gpow(wd_A(a, w, i, j) * (2 * wb_A(w, j) ** 2 - wa_A(w) ** 2 / 2), 1, wb_A(w, i) + wb_A(w, j), r, R, k) for w in range(nw_A()) for i in range(3) for j in range(3))
def tP_A(a: Nat, r: Real, R: Real, k: Nat) -> Real:
    return sum(gpow(-wd_A(a, w, i, j), 0, wb_A(w, i) + wb_A(w, j), r, R, k) for w in range(nw_A()) for i in range(3) for j in range(3))
assert all(wA_A(w) < 5 and 0 < wa_A(w) and all(0 < wb_A(w, j) for j in range(3)) for w in range(nw_A()))
assert all(tA_A(t) < 5 for t in range(nt_A()))
assert all(0 < wh_A(a) and all(-wk_A(a) <= wP_A(a,cm(i), cm(i + 1), 0) + sum(min(0, wP_A(a,cm(i), cm(i + 1), k + 1)) for k in range(4)) for i in range(ncm())) and all(-(wt_A(a) + wX_A()) <= tP_A(a,cm(i), cm(i + 1), 0) + sum(min(0, tP_A(a,cm(i), cm(i + 1), k + 1)) for k in range(4)) for i in range(ncm())) and all(-wt_A(a) <= tP_A(a,dm(i), dm(i + 1), 0) + sum(min(0, tP_A(a,dm(i), dm(i + 1), k + 1)) for k in range(4)) for i in range(ndm())) for a in range(5))
assert 0 <= wX_A() and sum(wt_A(a) for a in range(5)) + wX_A() + 8 * sum(wh_A(a) for a in range(5)) <= eta_A() and sum(wk_A(a) for a in range(5)) <= kap_A()
assert all(wi_A(w, i, j, k) < nf_A() and fw_A(wi_A(w, i, j, k)) == w and fm_A(wi_A(w, i, j, k), 0) == i and fm_A(wi_A(w, i, j, k), 1) == j and fm_A(wi_A(w, i, j, k), 2) == k for w in range(nw_A()) for i in range(wn_A(w)) for j in range(wn_A(w) - i) for k in range(wn_A(w) - i - j))
assert all(ok_A(wA_A(fw_A(d)), we_A(fw_A(d), t), i, j, k) == 1 for d in range(nf_A()) for t in range(3) for i in range(fm_A(d, 0) + 1) for j in range(fm_A(d, 1) + 1) for k in range(fm_A(d, 2) + 1))
@table(nf_A())
def pen_A(d: Nat) -> Real:
    return sum(wa_A(w) * (real(wn_A(w)) - i - j - k) if wi_A(w, i, j, k) == d else 0 for w in range(nw_A()) for i in range(wn_A(w)) for j in range(wn_A(w) - i) for k in range(wn_A(w) - i - j))
def wrow_A(d: Nat, n: Nat) -> Real:
    w = fw_A(d)
    return sum(wc_A(w, t) * (qm_oscillator(wa_A(w), fm_A(d, 0), i) * qm_oscillator(wa_A(w), fm_A(d, 1), j) * qm_oscillator(wa_A(w), fm_A(d, 2), k)) if ix_A(wA_A(w), we_A(w, t), i, j, k) == n else 0 for t in range(3) for i in range(fm_A(d, 0) + 1) for j in range(fm_A(d, 1) + 1) for k in range(fm_A(d, 2) + 1))

def hn(l: Nat, m: Nat) -> Nat:
    return ((1 if m == 0 else 0) if l == 0 else (1 if m == 0 else 1 if m == 1 else 1 if m == 2 else 0) if l == 1 else (3 if m == 0 else 1 if m == 1 else 1 if m == 2 else 2 if m == 3 else 1 if m == 4 else 0) if l == 2 else (3 if m == 0 else 3 if m == 1 else 3 if m == 2 else 2 if m == 3 else 1 if m == 4 else 2 if m == 5 else 2 if m == 6 else 0) if l == 3 else (6 if m == 0 else 3 if m == 1 else 3 if m == 2 else 4 if m == 3 else 3 if m == 4 else 2 if m == 5 else 2 if m == 6 else 3 if m == 7 else 2 if m == 8 else 0) if l == 4 else 0)
def hw(l: Nat, m: Nat) -> Real:
    return ((1/1 if m == 0 else 0) if l == 0 else (1/1 if m == 0 else 1/1 if m == 1 else 1/1 if m == 2 else 0) if l == 1 else (1/4 if m == 0 else 3/1 if m == 1 else 3/1 if m == 2 else 3/4 if m == 3 else 3/1 if m == 4 else 0) if l == 2 else (1/4 if m == 0 else 3/8 if m == 1 else 3/8 if m == 2 else 15/4 if m == 3 else 15/1 if m == 4 else 5/8 if m == 5 else 5/8 if m == 6 else 0) if l == 3 else (1/64 if m == 0 else 5/8 if m == 1 else 5/8 if m == 2 else 5/16 if m == 3 else 5/4 if m == 4 else 35/8 if m == 5 else 35/8 if m == 6 else 35/64 if m == 7 else 35/4 if m == 8 else 0) if l == 4 else 0)
# Left out here: 11 repetitive lines, which define hc, he0, he1, he2, leg.

def lgb(l: Nat) -> Real:
    return 0 if l < 2 else 3 if l == 2 else 15 if l == 3 else 45
def rd(l: Nat, k: Nat, a: Real, r: Real) -> Real:
    return r ** l if k == 0 else l * rd(l - 1, k - 1, a, r) - 2 * a * rd(l + 1, k - 1, a, r)
def rb(l: Nat, k: Nat, a: Real, r: Real) -> Real:
    return r ** l if k == 0 else l * rb(l - 1, k - 1, a, r) + 2 * a * rb(l + 1, k - 1, a, r)
def tau(r: Real) -> Real:
    return max(0, min(1, (2.1 - r) / 1.1))
def we0() -> Real: ...
def nln() -> Nat: ...
def lna(m: Nat) -> Real: ...
def lnb(m: Nat) -> Real: ...
def lns(m: Nat) -> Real: ...
def lne() -> Real: ...
def ncg() -> Nat: ...
def cg(k: Nat) -> Real: ...
mu0 = 1 / sqrt(we0() + we0())
def lnP(m: Nat, r: Real, R: Real, k: Nat) -> Real:
    return qm_below_poles(0, 1, 4, r, R, k) + qm_below_soft(-1, mu0, 4, r, R, k) + gpow(lnb(m), 1, lne(), r, R, k)
def lm(m: Nat, i: Nat) -> Real: ...
def nlm() -> Nat: ...
assert 0 < nln() and 0 < nlm() and 0 < lne() and 0 < we0()
assert all(0 <= lnb(m) and 0 <= lm(m, nlm()) and lm(m, 0) == 0 and lna(m) <= lnb(m) * lm(m, nlm()) ** 2 and all(lna(m) <= lnP(m, lm(m, i), lm(m, i + 1), 0) + sum(min(0, lnP(m, lm(m, i), lm(m, i + 1), k + 1)) for k in range(4)) for i in range(nlm())) for m in range(nln()))
assert 0 < ncg() and cg(0) == -1 and cg(ncg()) == 1 and all(abs(cg(k)) <= 1 for k in range(ncg() + 1))
def bis(d: Nat, o: Nat, h: Nat, s: Real) -> Nat:
    return o if d == 0 else bis(d - 1, o + h if lns(o + h) < s else o, h // 2, s)
@table(5, ncg() + 1)
def legt(l: Nat, k: Nat) -> Real:
    return leg(l, cg(k))
@table(5, ncg())
def lege(l: Nat, k: Nat) -> Real:
    return lgb(l) * (cg(k + 1) - cg(k)) ** 2 / 8

def nq_P() -> Nat: ...
def qA_P(q: Nat) -> Nat: ...
def ql_P(q: Nat) -> Nat: ...
def qc_P(q: Nat, e: Nat) -> Real: ...
def qo_P(q: Nat) -> Nat: ...
def fq_P(i: Nat) -> Nat: ...
nk_P = qo_P(nq_P())
assert qo_P(0) == 0
assert all(ql_P(q) < 5 and qA_P(q) < 5 and qo_P(q + 1) == qo_P(q) + (2 * ql_P(q) + 1) and all(fq_P(qo_P(q) + m) == q for m in range(2 * ql_P(q) + 1)) for q in range(nq_P()))
def fl_P(i: Nat) -> Nat:
    return ql_P(fq_P(i))
def fM_P(i: Nat) -> Nat:
    return i - qo_P(fq_P(i))
assert all(qc_P(fq_P(i), e) == 0 or ok_A(qA_P(fq_P(i)), e, he0(fl_P(i), fM_P(i), t), he1(fl_P(i), fM_P(i), t), he2(fl_P(i), fM_P(i), t)) == 1 for i in range(nk_P) for e in range(22) for t in range(hn(fl_P(i), fM_P(i))))
@table(nk_P, N_A())
def frow_P(i: Nat, n: Nat) -> Real:
    return sum(qc_P(fq_P(i), e) * (sqrt(hw(fl_P(i), fM_P(i))) * hc(fl_P(i), fM_P(i), t)) if ix_A(qA_P(fq_P(i)), e, he0(fl_P(i), fM_P(i), t), he1(fl_P(i), fM_P(i), t), he2(fl_P(i), fM_P(i), t)) == n else 0 for e in range(22) for t in range(hn(fl_P(i), fM_P(i))))
@table(5, 5, 22, 22)
def Sc_P(a: Nat, l: Nat, e: Nat, f: Nat) -> Real:
    return sum(qc_P(q, e) * qc_P(q, f) if qA_P(q) == a and ql_P(q) == l else 0 for q in range(nq_P()))
def dP_P(a: Nat, g: Real, h: Real, r: Real, R: Real, k: Nat) -> Real:
    return sum(gpow(g * Sc_P(a, l, e, f), l, ex(e) + ex(f) - h, r, R, k) for l in range(5) for e in range(22) for f in range(22))

def n1() -> Nat: ...
def Dd_A(d: Nat, n: Nat) -> Real: ...
nu_A = n1() + nk_P + nk_P + nk_P
def Du_A(d: Nat, n: Nat) -> Real:
    return Dd_A(d, n) if d < n1() + nk_P else (frow_P(d - (n1() + nk_P), n) if n < N_A() else 0) if d < n1() + nk_P + nk_P else (0 if n < N_A() + N_A() else frow_P(d - (n1() + nk_P + nk_P), n - (N_A() + N_A())))

def X_A(d: Nat, n: Nat) -> Real: ...
def Y_A(d: Nat, e: Nat) -> Real: ...
def nM_A() -> Nat: ...
def dlo_A(d: Nat) -> Nat: ...
def dln_A(d: Nat) -> Nat: ...
def Mr_A(i: Nat, d: Nat) -> Real: ...
nd_A = nu_A + nf_A()
@table(nd_A, 3 * N_A())
def Dc_A(d: Nat, n: Nat) -> Real:
    return Du_A(d, n) if d < nu_A else wrow_A(d - nu_A, n) if n < N_A() else 0
@table(nd_A)
def out_A(d: Nat) -> Nat:
    return sum(0 if (dlo_A(d) <= m and m < dlo_A(d) + dln_A(d)) or Dc_A(d, m) == 0 else 1 for m in range(3 * N_A()))
@table(3 * N_A(), nd_A)
def GD_A(n: Nat, d: Nat) -> Real:
    return sum(0 if Dc_A(d, dlo_A(d) + m) == 0 else Dc_A(d, dlo_A(d) + m) * G_A(n, dlo_A(d) + m) for m in range(dln_A(d))) if out_A(d) == 0 and dlo_A(d) + dln_A(d) <= 3 * N_A() else sum(Dc_A(d, m) * G_A(n, m) for m in range(3 * N_A()))
@table(nd_A, 3 * N_A())
def DG_A(d: Nat, n: Nat) -> Real:
    return GD_A(n, d)
@table(nd_A, nd_A)
def SD_A(e: Nat, d: Nat) -> Real:
    return sum(0 if Dc_A(d, dlo_A(d) + m) == 0 else Dc_A(d, dlo_A(d) + m) * DG_A(e, dlo_A(d) + m) for m in range(dln_A(d))) if out_A(d) == 0 and dlo_A(d) + dln_A(d) <= 3 * N_A() else sum(Dc_A(d, m) * DG_A(e, m) for m in range(3 * N_A()))
@table(nd_A, N_A())
def zX_A(d: Nat, v: Nat) -> Nat:
    return 0 if X_A(d, v) == 0 else 1
@table(nd_A, N_A() + 1)
def rXg_A(d: Nat, v: Nat) -> Nat:
    return sum(zX_A(d, w) for w in range(v))
@table(nd_A, N_A())
def pX_A(d: Nat, t: Nat) -> Nat:
    return sum(v if rXg_A(d, v) == t and zX_A(d, v) == 1 else 0 for v in range(N_A()))
@table(nd_A, nd_A)
def zY_A(d: Nat, v: Nat) -> Nat:
    return 0 if Y_A(d, v) == 0 else 1
@table(nd_A, nd_A + 1)
def rYg_A(d: Nat, v: Nat) -> Nat:
    return sum(zY_A(d, w) for w in range(v))
@table(nd_A, nd_A)
def pY_A(d: Nat, t: Nat) -> Nat:
    return sum(v if rYg_A(d, v) == t and zY_A(d, v) == 1 else 0 for v in range(nd_A))
@table(nd_A, N_A())
def HX_A(d: Nat, n: Nat) -> Real:
    return sum(X_A(d, pX_A(d, m)) * G_A(N_A() + n, pX_A(d, m)) for m in range(rXg_A(d, N_A()))) * om_A() + sum(X_A(d, pX_A(d, m)) * G_A(N_A() + n, N_A() + pX_A(d, m)) for m in range(rXg_A(d, N_A()))) - 2 * sum(Y_A(d, pY_A(d, e)) * GD_A(N_A() + n, pY_A(d, e)) for e in range(rYg_A(d, nd_A)))
@table(nd_A, nd_A)
def YS_A(d: Nat, e: Nat) -> Real:
    return sum(Y_A(d, pY_A(d, f)) * SD_A(e, pY_A(d, f)) for f in range(rYg_A(d, nd_A)))
@table(nd_A, nf_A())
def LW_A(d: Nat, f: Nat) -> Real:
    return (1 if d == nu_A + f else 0) - sum(X_A(d, pX_A(d, n)) * DG_A(nu_A + f, pX_A(d, n)) for n in range(rXg_A(d, N_A())))
@table(nd_A, nd_A)
def Bm_A(d: Nat, e: Nat) -> Real:
    return 2 * Y_A(d, e) - 1 / om_A() * (sum(X_A(d, pX_A(d, n)) * HX_A(e, pX_A(d, n)) for n in range(rXg_A(d, N_A()))) + sum(Y_A(d, pY_A(d, f)) * YS_A(e, pY_A(d, f)) for f in range(rYg_A(d, nd_A)))) - sum(pen_A(f) * (LW_A(d, f) * LW_A(e, f)) for f in range(nf_A())) + sum(Mr_A(i, d) * Mr_A(i, e) for i in range(nM_A()))
tr_A = show(sum(Mr_A(i, d) * sum(Mr_A(i, e) * SD_A(d, e) for e in range(nd_A)) for i in range(nM_A()) for d in range(nd_A)))
assert 0 < om_A()

def nq_L() -> Nat: ...
def qA_L(q: Nat) -> Nat: ...
def ql_L(q: Nat) -> Nat: ...
def qc_L(q: Nat, e: Nat) -> Real: ...
def qo_L(q: Nat) -> Nat: ...
def fq_L(i: Nat) -> Nat: ...
nk_L = qo_L(nq_L())
assert qo_L(0) == 0
assert all(ql_L(q) < 5 and qA_L(q) < 5 and qo_L(q + 1) == qo_L(q) + (2 * ql_L(q) + 1) and all(fq_L(qo_L(q) + m) == q for m in range(2 * ql_L(q) + 1)) for q in range(nq_L()))
def fl_L(i: Nat) -> Nat:
    return ql_L(fq_L(i))
def fM_L(i: Nat) -> Nat:
    return i - qo_L(fq_L(i))
assert all(qc_L(fq_L(i), e) == 0 or ok_A(qA_L(fq_L(i)), e, he0(fl_L(i), fM_L(i), t), he1(fl_L(i), fM_L(i), t), he2(fl_L(i), fM_L(i), t)) == 1 for i in range(nk_L) for e in range(22) for t in range(hn(fl_L(i), fM_L(i))))
@table(nk_L, N_A())
def frow_L(i: Nat, n: Nat) -> Real:
    return sum(qc_L(fq_L(i), e) * (sqrt(hw(fl_L(i), fM_L(i))) * hc(fl_L(i), fM_L(i), t)) if ix_A(qA_L(fq_L(i)), e, he0(fl_L(i), fM_L(i), t), he1(fl_L(i), fM_L(i), t), he2(fl_L(i), fM_L(i), t)) == n else 0 for e in range(22) for t in range(hn(fl_L(i), fM_L(i))))
@table(5, 5, 22, 22)
def Sc_L(a: Nat, l: Nat, e: Nat, f: Nat) -> Real:
    return sum(qc_L(q, e) * qc_L(q, f) if qA_L(q) == a and ql_L(q) == l else 0 for q in range(nq_L()))
def dP_L(a: Nat, g: Real, h: Real, r: Real, R: Real, k: Nat) -> Real:
    return sum(gpow(g * Sc_L(a, l, e, f), l, ex(e) + ex(f) - h, r, R, k) for l in range(5) for e in range(22) for f in range(22))

def ng_L() -> Nat: ...
def rg_L(i: Nat) -> Real: ...
def eps_L() -> Real: ...
@table(nq_L(), 3, ng_L() + 1)
def Rv_L(q: Nat, k: Nat, i: Nat) -> Real:
    return sum(qc_L(q, e) * (rd(ql_L(q), k, ex(e), rg_L(i)) * exp(-ex(e) * rg_L(i) ** 2)) for e in range(22))
@table(nq_L(), ng_L())
def Rd_L(q: Nat, i: Nat) -> Real:
    return (max(abs(Rv_L(q, 2, i)), abs(Rv_L(q, 2, i + 1))) + sum(abs(qc_L(q, e)) * (rb(ql_L(q), 4, ex(e), rg_L(i + 1)) * exp(-ex(e) * rg_L(i) ** 2)) for e in range(22)) * (rg_L(i + 1) - rg_L(i)) ** 2 / 8) * (rg_L(i + 1) - rg_L(i)) ** 2 / 8
@table(nq_L(), ng_L())
def Rm_L(q: Nat, i: Nat) -> Real:
    return max(abs(Rv_L(q, 0, i)), abs(Rv_L(q, 0, i + 1)))
def Rt_L(q: Nat) -> Real:
    return sum(abs(qc_L(q, e)) * (gb(ql_L(q), 0, ex(e), rg_L(ng_L()) ** 2) * exp(-ex(e) * rg_L(ng_L()) ** 2)) for e in range(22))
@table(nq_L())
def Ra_L(q: Nat) -> Real:
    return sum(abs(qc_L(q, e)) * (1 + gb(ql_L(q), 0, ex(e), 0)) for e in range(22))
@table(ng_L())
def tt_L(i: Nat) -> Real:
    return tau(rg_L(i + 1))
def cell_L(i: Nat, j: Nat) -> Nat:
    @table(2, 2, 5)
    def RR(a: Nat, b: Nat, l: Nat) -> Real:
        return sum(Rv_L(q, 0, i + a) * Rv_L(q, 0, j + b) if ql_L(q) == l else 0 for q in range(nq_L()))
    @table(5)
    def E1(l: Nat) -> Real:
        return sum(Rm_L(q, i) * Rm_L(q, j) if ql_L(q) == l else 0 for q in range(nq_L()))
    e0 = eps_L() - sum((Rm_L(q, i) + Rd_L(q, i)) * Rd_L(q, j) + Rd_L(q, i) * Rm_L(q, j) for q in range(nq_L()))
    @table(2, 2, ncg() + 1)
    def KK(a: Nat, b: Nat, k: Nat) -> Real:
        return sum(RR(a, b, l) * legt(l, k) for l in range(5))
    @table(2, 2, ncg() + 1)
    def ss(a: Nat, b: Nat, k: Nat) -> Real:
        return rg_L(i + a) ** 2 + rg_L(j + b) ** 2 - 2 * rg_L(i + a) * rg_L(j + b) * cg(k)
    def one(k: Nat) -> Nat:
        m = bis(10, 0, 512, max(ss(0, 1, k) + ss(0, 1, k + 1), ss(1, 0, k) + ss(1, 0, k + 1)) if ss(1, 1, k) < 9 else ss(1, 1, k) * 2) % nln()
        u = tt_L(i) * lna(m) + e0 - sum(E1(l) * lege(l, k) for l in range(5))
        v = tt_L(i) * lnb(m)
        return sum(0 if KK(a, b, k + c) + v * ss(a, b, k + c) <= u else 1 for a in range(2) for b in range(2) for c in range(2))
    return sum(one(k) for k in range(ncg()))
assert 0 < ng_L() and rg_L(0) == 0 and 1 <= rg_L(ng_L()) and all(0 <= rg_L(i) for i in range(ng_L()))
assert all(i < j or cell_L(i, j) == 0 for i in range(ng_L()) for j in range(ng_L()))
assert sum(Rt_L(q) * Ra_L(q) for q in range(nq_L())) <= eps_L()

def At_L() -> Nat: ...
def no_L() -> Nat: ...
def nb_L() -> Nat: ...
def ob_L() -> Nat: ...
def np_L() -> Nat: ...
def op_L() -> Nat: ...
def nx_L() -> Nat: ...
def lx_L(e: Nat) -> Real: ...
def le_L(n: Nat) -> Nat: ...
def lp_L(n: Nat, k: Nat) -> Nat: ...
def rp_L(k: Nat, i: Nat, a: Nat) -> Real: ...
def rY_L(i: Nat, a: Nat, j: Nat, b: Nat) -> Real: ...
def rN_L(i: Nat, a: Nat, b: Nat) -> Real: ...
def rK_L(a: Nat, b: Nat) -> Real: ...
def re_L(a: Nat) -> Real: ...
def rc_L(q: Nat) -> Real: ...
assert no_L() <= nb_L() and ob_L() + nb_L() <= nu_A and op_L() + np_L() <= N_A() and At_L() == 0
assert all(qA_L(q) == At_L() and (rc_L(q) == 0 or ql_L(q) == 0) for q in range(nq_L()))
assert all(sA_A(ps_A(op_L() + n)) == At_L() and lx_L(le_L(n)) == sa_A(ps_A(op_L() + n)) and all(lp_L(n, k) == pl_A(op_L() + n, k) for k in range(3)) for n in range(np_L()))
assert lx_L(le_L(np_L())) == 0 and all(lp_L(np_L(), k) == 0 for k in range(3))
assert all((op_L() <= n and n < op_L() + np_L()) or Dc_A(ob_L() + a, n) == 0 for a in range(nb_L()) for n in range(3 * N_A()))
assert all((op_L() <= n and n < op_L() + np_L()) or frow_L(k, n) == 0 for k in range(nk_L) for n in range(N_A()))
assert all(0 < re_L(a) for a in range(nb_L()))
assert all(psd(nb_L(), lambda a, b: rN_L(i, a, b)) for i in range(no_L()))
@table(no_L() * nb_L(), no_L() * nb_L())
def rG_L(x: Nat, y: Nat) -> Real:
    return sum(rp_L(k, x // nb_L(), x % nb_L()) * rp_L(k, y // nb_L(), y % nb_L()) for k in range(nk_L)) / 2
def rB_L(s: Nat, x: Nat, t: Nat, y: Nat) -> Real:
    return ((rN_L(x // nb_L(), x % nb_L(), y % nb_L()) if s == 0 and x // nb_L() == y // nb_L() else 0) - sg(s) * rY_L(x // nb_L(), x % nb_L(), y // nb_L(), y % nb_L()) if s == t else 0) - sg(s) * sg(t) * rG_L(x, y)
assert psd(2 * (no_L() * nb_L()), lambda x, y: rB_L(x // (no_L() * nb_L()), x % (no_L() * nb_L()), y // (no_L() * nb_L()), y % (no_L() * nb_L())))
def rS_L(a: Nat, b: Nat) -> Real:
    return SD_A(ob_L() + a, ob_L() + b)
@table(nb_L(), nb_L())
def Mx_L(a: Nat, b: Nat) -> Real:
    return rK_L(a, b) + (re_L(a) if a == b else 0) + sum(2 * rS_L(i, i) * rN_L(i, a, b) for i in range(no_L())) + ((sum(rY_L(a, c, b, d) * rS_L(c, d) for c in range(nb_L()) for d in range(nb_L())) if b < no_L() else 0) if a < no_L() else 0) - sum(rY_L(i, b, j, a) * rS_L(i, j) for i in range(no_L()) for j in range(no_L()))
@table(nx_L(), nx_L(), nx_L(), nx_L(), 17)
def rad_L(a: Nat, b: Nat, c: Nat, d: Nat, n: Nat) -> Real:
    return 1 / sqrt(lx_L(a) + lx_L(b) + (lx_L(c) + lx_L(d))) ** (n + 3)
def PX_L(a: Nat, k: Nat, n: Nat) -> Real:
    return sum(rp_L(k, i, a) * Dc_A(ob_L() + i, op_L() + n) for i in range(no_L())) - (sum(rp_L(k, a, b) * Dc_A(ob_L() + b, op_L() + n) for b in range(nb_L())) if a < no_L() else 0)
def en_L(a: Nat) -> Real:
    @table(np_L(), nk_L)
    def PP(n: Nat, k: Nat) -> Real:
        return PX_L(a, k, n)
    @table(np_L(), np_L() + 1)
    def C(n: Nat, m: Nat) -> Real:
        return sum(0 if PP(n, k) == 0 else PP(n, k) * frow_L(k, op_L() + m) for k in range(nk_L)) if m < np_L() else -sum(rK_L(a, b) * Dc_A(ob_L() + b, op_L() + n) for b in range(nb_L()))
    @table(np_L(), np_L() + 1)
    def zc(n: Nat, m: Nat) -> Nat:
        return 0 if C(n, m) == 0 else 1
    @table(np_L(), np_L() + 2)
    def rk(n: Nat, m: Nat) -> Nat:
        return sum(zc(n, w) for w in range(m))
    @table(np_L(), np_L() + 1)
    def po(n: Nat, t: Nat) -> Nat:
        return sum(v if rk(n, v) == t and zc(n, v) == 1 else 0 for v in range(np_L() + 1)) if t < rk(n, np_L() + 1) else 0
    def I4(n: Nat, m: Nat, u: Nat, v: Nat) -> Real:
        i = lp_L(n, 0) + lp_L(m, 0) + (lp_L(u, 0) + lp_L(v, 0))
        j = lp_L(n, 1) + lp_L(m, 1) + (lp_L(u, 1) + lp_L(v, 1))
        k = lp_L(n, 2) + lp_L(m, 2) + (lp_L(u, 2) + lp_L(v, 2))
        return mo3(i, j, k) * rad_L(le_L(n), le_L(m), le_L(u), le_L(v), i + j + k)
    return sum(0 if C(n, m) == 0 else C(n, m) * sum(sum(C(u, po(u, v)) * I4(n, m, u, po(u, v)) for v in range(rk(u, np_L() + 1))) for u in range(np_L())) for n in range(np_L()) for m in range(np_L() + 1))
@table(nb_L())
def et_L(a: Nat) -> Real:
    return en_L(a)
err_L = show(sum(et_L(a) / (2 * re_L(a)) for a in range(nb_L())))
cc_L = sum(rc_L(fq_L(k)) ** 2 for k in range(nk_L))
def aP_L(a: Nat, r: Real, R: Real, k: Nat) -> Real:
    return dP_L(a, -1 / 2, 0, r, R, k) + sum(gpow(rc_L(q) * qc_L(q, e) if qA_L(q) == a else 0, 0, ex(e), r, R, k) for q in range(nq_L()) for e in range(22))

def nq_O() -> Nat: ...
def qA_O(q: Nat) -> Nat: ...
def ql_O(q: Nat) -> Nat: ...
def qc_O(q: Nat, e: Nat) -> Real: ...
def qo_O(q: Nat) -> Nat: ...
def fq_O(i: Nat) -> Nat: ...
nk_O = qo_O(nq_O())
assert qo_O(0) == 0
assert all(ql_O(q) < 5 and qA_O(q) < 5 and qo_O(q + 1) == qo_O(q) + (2 * ql_O(q) + 1) and all(fq_O(qo_O(q) + m) == q for m in range(2 * ql_O(q) + 1)) for q in range(nq_O()))
def fl_O(i: Nat) -> Nat:
    return ql_O(fq_O(i))
def fM_O(i: Nat) -> Nat:
    return i - qo_O(fq_O(i))
assert all(qc_O(fq_O(i), e) == 0 or ok_A(qA_O(fq_O(i)), e, he0(fl_O(i), fM_O(i), t), he1(fl_O(i), fM_O(i), t), he2(fl_O(i), fM_O(i), t)) == 1 for i in range(nk_O) for e in range(22) for t in range(hn(fl_O(i), fM_O(i))))
@table(nk_O, N_A())
def frow_O(i: Nat, n: Nat) -> Real:
    return sum(qc_O(fq_O(i), e) * (sqrt(hw(fl_O(i), fM_O(i))) * hc(fl_O(i), fM_O(i), t)) if ix_A(qA_O(fq_O(i)), e, he0(fl_O(i), fM_O(i), t), he1(fl_O(i), fM_O(i), t), he2(fl_O(i), fM_O(i), t)) == n else 0 for e in range(22) for t in range(hn(fl_O(i), fM_O(i))))
@table(5, 5, 22, 22)
def Sc_O(a: Nat, l: Nat, e: Nat, f: Nat) -> Real:
    return sum(qc_O(q, e) * qc_O(q, f) if qA_O(q) == a and ql_O(q) == l else 0 for q in range(nq_O()))
def dP_O(a: Nat, g: Real, h: Real, r: Real, R: Real, k: Nat) -> Real:
    return sum(gpow(g * Sc_O(a, l, e, f), l, ex(e) + ex(f) - h, r, R, k) for l in range(5) for e in range(22) for f in range(22))

def ng_O() -> Nat: ...
def rg_O(i: Nat) -> Real: ...
def eps_O() -> Real: ...
@table(nq_O(), 3, ng_O() + 1)
def Rv_O(q: Nat, k: Nat, i: Nat) -> Real:
    return sum(qc_O(q, e) * (rd(ql_O(q), k, ex(e), rg_O(i)) * exp(-ex(e) * rg_O(i) ** 2)) for e in range(22))
@table(nq_O(), ng_O())
def Rd_O(q: Nat, i: Nat) -> Real:
    return (max(abs(Rv_O(q, 2, i)), abs(Rv_O(q, 2, i + 1))) + sum(abs(qc_O(q, e)) * (rb(ql_O(q), 4, ex(e), rg_O(i + 1)) * exp(-ex(e) * rg_O(i) ** 2)) for e in range(22)) * (rg_O(i + 1) - rg_O(i)) ** 2 / 8) * (rg_O(i + 1) - rg_O(i)) ** 2 / 8
@table(nq_O(), ng_O())
def Rm_O(q: Nat, i: Nat) -> Real:
    return max(abs(Rv_O(q, 0, i)), abs(Rv_O(q, 0, i + 1)))
def Rt_O(q: Nat) -> Real:
    return sum(abs(qc_O(q, e)) * (gb(ql_O(q), 0, ex(e), rg_O(ng_O()) ** 2) * exp(-ex(e) * rg_O(ng_O()) ** 2)) for e in range(22))
@table(nq_O())
def Ra_O(q: Nat) -> Real:
    return sum(abs(qc_O(q, e)) * (1 + gb(ql_O(q), 0, ex(e), 0)) for e in range(22))
@table(ng_O())
def tt_O(i: Nat) -> Real:
    return tau(rg_O(i + 1))
def cell_O(i: Nat, j: Nat) -> Nat:
    @table(2, 2, 5)
    def RR(a: Nat, b: Nat, l: Nat) -> Real:
        return sum(Rv_O(q, 0, i + a) * Rv_O(q, 0, j + b) if ql_O(q) == l else 0 for q in range(nq_O()))
    @table(5)
    def E1(l: Nat) -> Real:
        return sum(Rm_O(q, i) * Rm_O(q, j) if ql_O(q) == l else 0 for q in range(nq_O()))
    e0 = eps_O() - sum((Rm_O(q, i) + Rd_O(q, i)) * Rd_O(q, j) + Rd_O(q, i) * Rm_O(q, j) for q in range(nq_O()))
    @table(2, 2, ncg() + 1)
    def KK(a: Nat, b: Nat, k: Nat) -> Real:
        return sum(RR(a, b, l) * legt(l, k) for l in range(5))
    @table(2, 2, ncg() + 1)
    def ss(a: Nat, b: Nat, k: Nat) -> Real:
        return rg_O(i + a) ** 2 + rg_O(j + b) ** 2 - 2 * rg_O(i + a) * rg_O(j + b) * cg(k)
    def one(k: Nat) -> Nat:
        m = bis(10, 0, 512, max(ss(0, 1, k) + ss(0, 1, k + 1), ss(1, 0, k) + ss(1, 0, k + 1)) if ss(1, 1, k) < 9 else ss(1, 1, k) * 2) % nln()
        u = tt_O(i) * lna(m) + e0 - sum(E1(l) * lege(l, k) for l in range(5))
        v = tt_O(i) * lnb(m)
        return sum(0 if KK(a, b, k + c) + v * ss(a, b, k + c) <= u else 1 for a in range(2) for b in range(2) for c in range(2))
    return sum(one(k) for k in range(ncg()))
assert 0 < ng_O() and rg_O(0) == 0 and 1 <= rg_O(ng_O()) and all(0 <= rg_O(i) for i in range(ng_O()))
assert all(i < j or cell_O(i, j) == 0 for i in range(ng_O()) for j in range(ng_O()))
assert sum(Rt_O(q) * Ra_O(q) for q in range(nq_O())) <= eps_O()

def At_O() -> Nat: ...
def no_O() -> Nat: ...
def nb_O() -> Nat: ...
def ob_O() -> Nat: ...
def np_O() -> Nat: ...
def op_O() -> Nat: ...
def nx_O() -> Nat: ...
def lx_O(e: Nat) -> Real: ...
def le_O(n: Nat) -> Nat: ...
def lp_O(n: Nat, k: Nat) -> Nat: ...
def rp_O(k: Nat, i: Nat, a: Nat) -> Real: ...
def rY_O(i: Nat, a: Nat, j: Nat, b: Nat) -> Real: ...
def rN_O(i: Nat, a: Nat, b: Nat) -> Real: ...
def rK_O(a: Nat, b: Nat) -> Real: ...
def re_O(a: Nat) -> Real: ...
def rc_O(q: Nat) -> Real: ...
assert no_O() <= nb_O() and ob_O() + nb_O() <= nu_A and op_O() + np_O() <= N_A() and At_O() == 1
assert all(qA_O(q) == At_O() and (rc_O(q) == 0 or ql_O(q) == 0) for q in range(nq_O()))
assert all(sA_A(ps_A(op_O() + n)) == At_O() and lx_O(le_O(n)) == sa_A(ps_A(op_O() + n)) and all(lp_O(n, k) == pl_A(op_O() + n, k) for k in range(3)) for n in range(np_O()))
assert lx_O(le_O(np_O())) == 0 and all(lp_O(np_O(), k) == 0 for k in range(3))
assert all((op_O() <= n and n < op_O() + np_O()) or Dc_A(ob_O() + a, n) == 0 for a in range(nb_O()) for n in range(3 * N_A()))
assert all((op_O() <= n and n < op_O() + np_O()) or frow_O(k, n) == 0 for k in range(nk_O) for n in range(N_A()))
assert all(0 < re_O(a) for a in range(nb_O()))
assert all(psd(nb_O(), lambda a, b: rN_O(i, a, b)) for i in range(no_O()))
@table(no_O() * nb_O(), no_O() * nb_O())
def rG_O(x: Nat, y: Nat) -> Real:
    return sum(rp_O(k, x // nb_O(), x % nb_O()) * rp_O(k, y // nb_O(), y % nb_O()) for k in range(nk_O)) / 2
def rB_O(s: Nat, x: Nat, t: Nat, y: Nat) -> Real:
    return ((rN_O(x // nb_O(), x % nb_O(), y % nb_O()) if s == 0 and x // nb_O() == y // nb_O() else 0) - sg(s) * rY_O(x // nb_O(), x % nb_O(), y // nb_O(), y % nb_O()) if s == t else 0) - sg(s) * sg(t) * rG_O(x, y)
assert psd(2 * (no_O() * nb_O()), lambda x, y: rB_O(x // (no_O() * nb_O()), x % (no_O() * nb_O()), y // (no_O() * nb_O()), y % (no_O() * nb_O())))
def rS_O(a: Nat, b: Nat) -> Real:
    return SD_A(ob_O() + a, ob_O() + b)
@table(nb_O(), nb_O())
def Mx_O(a: Nat, b: Nat) -> Real:
    return rK_O(a, b) + (re_O(a) if a == b else 0) + sum(2 * rS_O(i, i) * rN_O(i, a, b) for i in range(no_O())) + ((sum(rY_O(a, c, b, d) * rS_O(c, d) for c in range(nb_O()) for d in range(nb_O())) if b < no_O() else 0) if a < no_O() else 0) - sum(rY_O(i, b, j, a) * rS_O(i, j) for i in range(no_O()) for j in range(no_O()))
@table(nx_O(), nx_O(), nx_O(), nx_O(), 17)
def rad_O(a: Nat, b: Nat, c: Nat, d: Nat, n: Nat) -> Real:
    return 1 / sqrt(lx_O(a) + lx_O(b) + (lx_O(c) + lx_O(d))) ** (n + 3)
def PX_O(a: Nat, k: Nat, n: Nat) -> Real:
    return sum(rp_O(k, i, a) * Dc_A(ob_O() + i, op_O() + n) for i in range(no_O())) - (sum(rp_O(k, a, b) * Dc_A(ob_O() + b, op_O() + n) for b in range(nb_O())) if a < no_O() else 0)
def en_O(a: Nat) -> Real:
    @table(np_O(), nk_O)
    def PP(n: Nat, k: Nat) -> Real:
        return PX_O(a, k, n)
    @table(np_O(), np_O() + 1)
    def C(n: Nat, m: Nat) -> Real:
        return sum(0 if PP(n, k) == 0 else PP(n, k) * frow_O(k, op_O() + m) for k in range(nk_O)) if m < np_O() else -sum(rK_O(a, b) * Dc_A(ob_O() + b, op_O() + n) for b in range(nb_O()))
    @table(np_O(), np_O() + 1)
    def zc(n: Nat, m: Nat) -> Nat:
        return 0 if C(n, m) == 0 else 1
    @table(np_O(), np_O() + 2)
    def rk(n: Nat, m: Nat) -> Nat:
        return sum(zc(n, w) for w in range(m))
    @table(np_O(), np_O() + 1)
    def po(n: Nat, t: Nat) -> Nat:
        return sum(v if rk(n, v) == t and zc(n, v) == 1 else 0 for v in range(np_O() + 1)) if t < rk(n, np_O() + 1) else 0
    def I4(n: Nat, m: Nat, u: Nat, v: Nat) -> Real:
        i = lp_O(n, 0) + lp_O(m, 0) + (lp_O(u, 0) + lp_O(v, 0))
        j = lp_O(n, 1) + lp_O(m, 1) + (lp_O(u, 1) + lp_O(v, 1))
        k = lp_O(n, 2) + lp_O(m, 2) + (lp_O(u, 2) + lp_O(v, 2))
        return mo3(i, j, k) * rad_O(le_O(n), le_O(m), le_O(u), le_O(v), i + j + k)
    return sum(0 if C(n, m) == 0 else C(n, m) * sum(sum(C(u, po(u, v)) * I4(n, m, u, po(u, v)) for v in range(rk(u, np_O() + 1))) for u in range(np_O())) for n in range(np_O()) for m in range(np_O() + 1))
@table(nb_O())
def et_O(a: Nat) -> Real:
    return en_O(a)
err_O = show(sum(et_O(a) / (2 * re_O(a)) for a in range(nb_O())))
cc_O = sum(rc_O(fq_O(k)) ** 2 for k in range(nk_O))
def aP_O(a: Nat, r: Real, R: Real, k: Nat) -> Real:
    return dP_O(a, -1 / 2, 0, r, R, k) + sum(gpow(rc_O(q) * qc_O(q, e) if qA_O(q) == a else 0, 0, ex(e), r, R, k) for q in range(nq_O()) for e in range(22))

def nq_M() -> Nat: ...
def qA_M(q: Nat) -> Nat: ...
def ql_M(q: Nat) -> Nat: ...
def qc_M(q: Nat, e: Nat) -> Real: ...
def qo_M(q: Nat) -> Nat: ...
def fq_M(i: Nat) -> Nat: ...
nk_M = qo_M(nq_M())
assert qo_M(0) == 0
assert all(ql_M(q) < 5 and qA_M(q) < 5 and qo_M(q + 1) == qo_M(q) + (2 * ql_M(q) + 1) and all(fq_M(qo_M(q) + m) == q for m in range(2 * ql_M(q) + 1)) for q in range(nq_M()))
def fl_M(i: Nat) -> Nat:
    return ql_M(fq_M(i))
def fM_M(i: Nat) -> Nat:
    return i - qo_M(fq_M(i))
assert all(qc_M(fq_M(i), e) == 0 or ok_A(qA_M(fq_M(i)), e, he0(fl_M(i), fM_M(i), t), he1(fl_M(i), fM_M(i), t), he2(fl_M(i), fM_M(i), t)) == 1 for i in range(nk_M) for e in range(22) for t in range(hn(fl_M(i), fM_M(i))))
@table(nk_M, N_A())
def frow_M(i: Nat, n: Nat) -> Real:
    return sum(qc_M(fq_M(i), e) * (sqrt(hw(fl_M(i), fM_M(i))) * hc(fl_M(i), fM_M(i), t)) if ix_A(qA_M(fq_M(i)), e, he0(fl_M(i), fM_M(i), t), he1(fl_M(i), fM_M(i), t), he2(fl_M(i), fM_M(i), t)) == n else 0 for e in range(22) for t in range(hn(fl_M(i), fM_M(i))))
@table(5, 5, 22, 22)
def Sc_M(a: Nat, l: Nat, e: Nat, f: Nat) -> Real:
    return sum(qc_M(q, e) * qc_M(q, f) if qA_M(q) == a and ql_M(q) == l else 0 for q in range(nq_M()))
def dP_M(a: Nat, g: Real, h: Real, r: Real, R: Real, k: Nat) -> Real:
    return sum(gpow(g * Sc_M(a, l, e, f), l, ex(e) + ex(f) - h, r, R, k) for l in range(5) for e in range(22) for f in range(22))

def ng_M() -> Nat: ...
def rg_M(i: Nat) -> Real: ...
def eps_M() -> Real: ...
@table(nq_M(), 3, ng_M() + 1)
def Rv_M(q: Nat, k: Nat, i: Nat) -> Real:
    return sum(qc_M(q, e) * (rd(ql_M(q), k, ex(e), rg_M(i)) * exp(-ex(e) * rg_M(i) ** 2)) for e in range(22))
@table(nq_M(), ng_M())
def Rd_M(q: Nat, i: Nat) -> Real:
    return (max(abs(Rv_M(q, 2, i)), abs(Rv_M(q, 2, i + 1))) + sum(abs(qc_M(q, e)) * (rb(ql_M(q), 4, ex(e), rg_M(i + 1)) * exp(-ex(e) * rg_M(i) ** 2)) for e in range(22)) * (rg_M(i + 1) - rg_M(i)) ** 2 / 8) * (rg_M(i + 1) - rg_M(i)) ** 2 / 8
@table(nq_M(), ng_M())
def Rm_M(q: Nat, i: Nat) -> Real:
    return max(abs(Rv_M(q, 0, i)), abs(Rv_M(q, 0, i + 1)))
def Rt_M(q: Nat) -> Real:
    return sum(abs(qc_M(q, e)) * (gb(ql_M(q), 0, ex(e), rg_M(ng_M()) ** 2) * exp(-ex(e) * rg_M(ng_M()) ** 2)) for e in range(22))
@table(nq_M())
def Ra_M(q: Nat) -> Real:
    return sum(abs(qc_M(q, e)) * (1 + gb(ql_M(q), 0, ex(e), 0)) for e in range(22))
@table(ng_M())
def tt_M(i: Nat) -> Real:
    return tau(rg_M(i + 1))
def cell_M(i: Nat, j: Nat) -> Nat:
    @table(2, 2, 5)
    def RR(a: Nat, b: Nat, l: Nat) -> Real:
        return sum(Rv_M(q, 0, i + a) * Rv_M(q, 0, j + b) if ql_M(q) == l else 0 for q in range(nq_M()))
    @table(5)
    def E1(l: Nat) -> Real:
        return sum(Rm_M(q, i) * Rm_M(q, j) if ql_M(q) == l else 0 for q in range(nq_M()))
    e0 = eps_M() - sum((Rm_M(q, i) + Rd_M(q, i)) * Rd_M(q, j) + Rd_M(q, i) * Rm_M(q, j) for q in range(nq_M()))
    @table(2, 2, ncg() + 1)
    def KK(a: Nat, b: Nat, k: Nat) -> Real:
        return sum(RR(a, b, l) * legt(l, k) for l in range(5))
    @table(2, 2, ncg() + 1)
    def ss(a: Nat, b: Nat, k: Nat) -> Real:
        return rg_M(i + a) ** 2 + rg_M(j + b) ** 2 - 2 * rg_M(i + a) * rg_M(j + b) * cg(k)
    def one(k: Nat) -> Nat:
        m = bis(10, 0, 512, max(ss(0, 1, k) + ss(0, 1, k + 1), ss(1, 0, k) + ss(1, 0, k + 1)) if ss(1, 1, k) < 9 else ss(1, 1, k) * 2) % nln()
        u = tt_M(i) * lna(m) + e0 - sum(E1(l) * lege(l, k) for l in range(5))
        v = tt_M(i) * lnb(m)
        return sum(0 if KK(a, b, k + c) + v * ss(a, b, k + c) <= u else 1 for a in range(2) for b in range(2) for c in range(2))
    return sum(one(k) for k in range(ncg()))
assert 0 < ng_M() and rg_M(0) == 0 and 1 <= rg_M(ng_M()) and all(0 <= rg_M(i) for i in range(ng_M()))
assert all(i < j or cell_M(i, j) == 0 for i in range(ng_M()) for j in range(ng_M()))
assert sum(Rt_M(q) * Ra_M(q) for q in range(nq_M())) <= eps_M()

def At_M() -> Nat: ...
def no_M() -> Nat: ...
def nb_M() -> Nat: ...
def ob_M() -> Nat: ...
def np_M() -> Nat: ...
def op_M() -> Nat: ...
def nx_M() -> Nat: ...
def lx_M(e: Nat) -> Real: ...
def le_M(n: Nat) -> Nat: ...
def lp_M(n: Nat, k: Nat) -> Nat: ...
def rp_M(k: Nat, i: Nat, a: Nat) -> Real: ...
def rY_M(i: Nat, a: Nat, j: Nat, b: Nat) -> Real: ...
def rN_M(i: Nat, a: Nat, b: Nat) -> Real: ...
def rK_M(a: Nat, b: Nat) -> Real: ...
def re_M(a: Nat) -> Real: ...
def rc_M(q: Nat) -> Real: ...
assert no_M() <= nb_M() and ob_M() + nb_M() <= nu_A and op_M() + np_M() <= N_A() and At_M() == 2
assert all(qA_M(q) == At_M() and (rc_M(q) == 0 or ql_M(q) == 0) for q in range(nq_M()))
assert all(sA_A(ps_A(op_M() + n)) == At_M() and lx_M(le_M(n)) == sa_A(ps_A(op_M() + n)) and all(lp_M(n, k) == pl_A(op_M() + n, k) for k in range(3)) for n in range(np_M()))
assert lx_M(le_M(np_M())) == 0 and all(lp_M(np_M(), k) == 0 for k in range(3))
assert all((op_M() <= n and n < op_M() + np_M()) or Dc_A(ob_M() + a, n) == 0 for a in range(nb_M()) for n in range(3 * N_A()))
assert all((op_M() <= n and n < op_M() + np_M()) or frow_M(k, n) == 0 for k in range(nk_M) for n in range(N_A()))
assert all(0 < re_M(a) for a in range(nb_M()))
assert all(psd(nb_M(), lambda a, b: rN_M(i, a, b)) for i in range(no_M()))
@table(no_M() * nb_M(), no_M() * nb_M())
def rG_M(x: Nat, y: Nat) -> Real:
    return sum(rp_M(k, x // nb_M(), x % nb_M()) * rp_M(k, y // nb_M(), y % nb_M()) for k in range(nk_M)) / 2
def rB_M(s: Nat, x: Nat, t: Nat, y: Nat) -> Real:
    return ((rN_M(x // nb_M(), x % nb_M(), y % nb_M()) if s == 0 and x // nb_M() == y // nb_M() else 0) - sg(s) * rY_M(x // nb_M(), x % nb_M(), y // nb_M(), y % nb_M()) if s == t else 0) - sg(s) * sg(t) * rG_M(x, y)
assert psd(2 * (no_M() * nb_M()), lambda x, y: rB_M(x // (no_M() * nb_M()), x % (no_M() * nb_M()), y // (no_M() * nb_M()), y % (no_M() * nb_M())))
def rS_M(a: Nat, b: Nat) -> Real:
    return SD_A(ob_M() + a, ob_M() + b)
@table(nb_M(), nb_M())
def Mx_M(a: Nat, b: Nat) -> Real:
    return rK_M(a, b) + (re_M(a) if a == b else 0) + sum(2 * rS_M(i, i) * rN_M(i, a, b) for i in range(no_M())) + ((sum(rY_M(a, c, b, d) * rS_M(c, d) for c in range(nb_M()) for d in range(nb_M())) if b < no_M() else 0) if a < no_M() else 0) - sum(rY_M(i, b, j, a) * rS_M(i, j) for i in range(no_M()) for j in range(no_M()))
@table(nx_M(), nx_M(), nx_M(), nx_M(), 17)
def rad_M(a: Nat, b: Nat, c: Nat, d: Nat, n: Nat) -> Real:
    return 1 / sqrt(lx_M(a) + lx_M(b) + (lx_M(c) + lx_M(d))) ** (n + 3)
def PX_M(a: Nat, k: Nat, n: Nat) -> Real:
    return sum(rp_M(k, i, a) * Dc_A(ob_M() + i, op_M() + n) for i in range(no_M())) - (sum(rp_M(k, a, b) * Dc_A(ob_M() + b, op_M() + n) for b in range(nb_M())) if a < no_M() else 0)
def en_M(a: Nat) -> Real:
    @table(np_M(), nk_M)
    def PP(n: Nat, k: Nat) -> Real:
        return PX_M(a, k, n)
    @table(np_M(), np_M() + 1)
    def C(n: Nat, m: Nat) -> Real:
        return sum(0 if PP(n, k) == 0 else PP(n, k) * frow_M(k, op_M() + m) for k in range(nk_M)) if m < np_M() else -sum(rK_M(a, b) * Dc_A(ob_M() + b, op_M() + n) for b in range(nb_M()))
    @table(np_M(), np_M() + 1)
    def zc(n: Nat, m: Nat) -> Nat:
        return 0 if C(n, m) == 0 else 1
    @table(np_M(), np_M() + 2)
    def rk(n: Nat, m: Nat) -> Nat:
        return sum(zc(n, w) for w in range(m))
    @table(np_M(), np_M() + 1)
    def po(n: Nat, t: Nat) -> Nat:
        return sum(v if rk(n, v) == t and zc(n, v) == 1 else 0 for v in range(np_M() + 1)) if t < rk(n, np_M() + 1) else 0
    def I4(n: Nat, m: Nat, u: Nat, v: Nat) -> Real:
        i = lp_M(n, 0) + lp_M(m, 0) + (lp_M(u, 0) + lp_M(v, 0))
        j = lp_M(n, 1) + lp_M(m, 1) + (lp_M(u, 1) + lp_M(v, 1))
        k = lp_M(n, 2) + lp_M(m, 2) + (lp_M(u, 2) + lp_M(v, 2))
        return mo3(i, j, k) * rad_M(le_M(n), le_M(m), le_M(u), le_M(v), i + j + k)
    return sum(0 if C(n, m) == 0 else C(n, m) * sum(sum(C(u, po(u, v)) * I4(n, m, u, po(u, v)) for v in range(rk(u, np_M() + 1))) for u in range(np_M())) for n in range(np_M()) for m in range(np_M() + 1))
@table(nb_M())
def et_M(a: Nat) -> Real:
    return en_M(a)
err_M = show(sum(et_M(a) / (2 * re_M(a)) for a in range(nb_M())))
cc_M = sum(rc_M(fq_M(k)) ** 2 for k in range(nk_M))
def aP_M(a: Nat, r: Real, R: Real, k: Nat) -> Real:
    return dP_M(a, -1 / 2, 0, r, R, k) + sum(gpow(rc_M(q) * qc_M(q, e) if qA_M(q) == a else 0, 0, ex(e), r, R, k) for q in range(nq_M()) for e in range(22))

def ns_B() -> Nat: ...
def N_B() -> Nat: ...
def nt_B() -> Nat: ...
def sA_B(s: Nat) -> Nat: ...
def se_B(s: Nat) -> Nat: ...
def sd_B(s: Nat) -> Nat: ...
def ps_B(n: Nat) -> Nat: ...
def pl_B(n: Nat, k: Nat) -> Nat: ...
def ix_B(a: Nat, e: Nat, i: Nat, j: Nat, k: Nat) -> Nat: ...
def tc_B(k: Nat) -> Real: ...
def ta_B(k: Nat) -> Real: ...
def tA_B(k: Nat) -> Nat: ...
def eta_B() -> Real: ...
def kap_B() -> Real: ...
def om_B() -> Real: ...
def sa_B(s: Nat) -> Real:
    return ex(se_B(s))
assert all(0 < sa_B(s) for s in range(ns_B()))
assert all(ps_B(n) < ns_B() and pl_B(n, 0) + pl_B(n, 1) + pl_B(n, 2) <= sd_B(ps_B(n)) for n in range(N_B()))
assert all(0 < ta_B(k) for k in range(nt_B()))
def ok_B(a: Nat, e: Nat, i: Nat, j: Nat, k: Nat) -> Nat:
    n = ix_B(a, e, i, j, k)
    return 1 if n < N_B() and sA_B(ps_B(n)) == a and se_B(ps_B(n)) == e and pl_B(n, 0) == i and pl_B(n, 1) == j and pl_B(n, 2) == k else 0
@table(nt_B(), nt_B())
def q2_B(k: Nat, j: Nat) -> Real:
    return ta_B(k) + ta_B(j)
@table(nt_B(), nt_B())
def c2_B(k: Nat, j: Nat) -> Real:
    return real(1 if j == k else 2) * (tc_B(k) * tc_B(j) * exp(-(ta_B(k) * ta_B(j) / q2_B(k, j)) * sum((cx(tA_B(k), d) - cx(tA_B(j), d)) ** 2 for d in range(3))))
@table(nt_B(), nt_B(), 3)
def Q2_B(k: Nat, j: Nat, d: Nat) -> Real:
    return (ta_B(k) * cx(tA_B(k), d) + ta_B(j) * cx(tA_B(j), d)) / q2_B(k, j)
@table(nt_B(), 3)
def Q1_B(k: Nat, d: Nat) -> Real:
    return cx(tA_B(k), d)
@table(ns_B(), ns_B(), 3)
def PC_B(s: Nat, r: Nat, d: Nat) -> Real:
    return (sa_B(s) * cx(sA_B(s), d) + sa_B(r) * cx(sA_B(r), d)) / (sa_B(s) + sa_B(r))
def nc_B() -> Nat: ...
def ci_B(s: Nat, r: Nat) -> Nat: ...
def cs_B(c: Nat) -> Nat: ...
def cr_B(c: Nat) -> Nat: ...
def tk_B(i: Nat) -> Nat: ...
def tj_B(i: Nat) -> Nat: ...
@table(ns_B(), ns_B())
def pp_B(s: Nat, r: Nat) -> Real:
    return sa_B(s) + sa_B(r)
@table(ns_B(), ns_B(), nt_B())
def K1_B(s: Nat, r: Nat, k: Nat) -> Real:
    return tc_B(k) * hpre(pp_B(s, r), ta_B(k), PC_B(s, r, 1) - Q1_B(k, 1), PC_B(s, r, 2) - Q1_B(k, 2))
def K2_B(s: Nat, r: Nat, k: Nat, j: Nat) -> Real:
    return c2_B(k, j) * hpre(pp_B(s, r), q2_B(k, j), PC_B(s, r, 1) - Q2_B(k, j, 1), PC_B(s, r, 2) - Q2_B(k, j, 2))
@table(nc_B(), nt_B() * (nt_B() + 1) // 2)
def Kc_B(c: Nat, i: Nat) -> Real:
    return K2_B(cs_B(c), cr_B(c), tk_B(i), tj_B(i))
def Kg_B(s: Nat, r: Nat, k: Nat, j: Nat, x: Real) -> Real:
    return Kc_B(ci_B(s, r), k * (k + 1) // 2 + j) * x if cs_B(ci_B(s, r)) == s and cr_B(ci_B(s, r)) == r and tk_B(k * (k + 1) // 2 + j) == k and tj_B(k * (k + 1) // 2 + j) == j else K2_B(s, r, k, j) * x
@table(nt_B())
def i1_B(k: Nat) -> Real:
    return -1 / (2 * ta_B(k))
@table(nt_B(), nt_B())
def i2_B(k: Nat, j: Nat) -> Real:
    return -1 / (2 * q2_B(k, j))
@table(ns_B(), ns_B(), 6, 11, 11)
def M1t_B(s: Nat, r: Nat, h: Nat, u: Nat, v: Nat) -> Real:
    t = 2 * h
    p = -1 / (2 * pp_B(s, r))
    return 0 if sd_B(s) + sd_B(r) + 2 < t + u + v else sum(K1_B(s, r, k) * hpo(1 / (p + i1_B(k)), PC_B(s, r, 1), Q1_B(k, 1), PC_B(s, r, 2), Q1_B(k, 2), t, u, v) for k in range(nt_B()))
@table(ns_B(), ns_B(), 5, 9, 9)
def M2t_B(s: Nat, r: Nat, h: Nat, u: Nat, v: Nat) -> Real:
    t = 2 * h
    p = -1 / (2 * pp_B(s, r))
    return 0 if s < r or sd_B(s) + sd_B(r) < t + u + v else sum(0 if u % 2 == 1 and sA_B(s) < 3 and sA_B(r) < 3 and tA_B(k) < 3 and tA_B(j) < 3 else Kg_B(s, r, k, j, hpo(1 / (p + i2_B(k, j)), PC_B(s, r, 1), Q2_B(k, j, 1), PC_B(s, r, 2), Q2_B(k, j, 2), t, u, v)) for k in range(nt_B()) for j in range(k + 1))
def M1_B(s: Nat, r: Nat, t: Nat, u: Nat, v: Nat) -> Real:
    return 0 if t % 2 == 1 else M1t_B(s, r, t // 2, u, v)
def M2_B(s: Nat, r: Nat, t: Nat, u: Nat, v: Nat) -> Real:
    return 0 if t % 2 == 1 else M2t_B(s, r, t // 2, u, v)
@table(ns_B(), ns_B(), 3, 5, 7, 11)
def Ep_B(s: Nat, r: Nat, d: Nat, i: Nat, j: Nat, t: Nat) -> Real:
    return qm_product(sa_B(s), cx(sA_B(s), d), i, sa_B(r), cx(sA_B(r), d), j, t) if i <= sd_B(s) and j <= sd_B(r) + 2 else 0
@table(ns_B(), ns_B(), 3, 7, 7)
def Ov_B(s: Nat, r: Nat, d: Nat, i: Nat, j: Nat) -> Real:
    return qm_overlap(sa_B(s), cx(sA_B(s), d), i, sa_B(r), cx(sA_B(r), d), j) if i <= sd_B(s) + 2 and j <= sd_B(r) + 2 else 0
# q = 0 is the primitive itself; q < 7 are the terms of its Laplacian.
@table(N_B(), 7, 3)
def ll_B(n: Nat, q: Nat, d: Nat) -> Nat:
    return pl_B(n, d) + 2 if q == d + 1 else pl_B(n, d) - 2 if q == d + 4 else pl_B(n, d)
@table(N_B(), 7)
def lc_B(n: Nat, q: Nat) -> Real:
    return -2 * sa_B(ps_B(n)) * (2 * (real(pl_B(n, 0)) + pl_B(n, 1) + pl_B(n, 2)) + 3) if q == 0 else 4 * sa_B(ps_B(n)) ** 2 if q < 4 else pl_B(n, q - 4) * (real(pl_B(n, q - 4)) - 1)
def oo_B(n: Nat, p: Nat, m: Nat, q: Nat) -> Real:
    return prod(Ov_B(ps_B(n), ps_B(m), d, ll_B(n, p, d), ll_B(m, q, d)) for d in range(3))
def v1_B(n: Nat, m: Nat, q: Nat) -> Real:
    return sum(Ep_B(ps_B(n), ps_B(m), 0, pl_B(n, 0), ll_B(m, q, 0), t) * sum(Ep_B(ps_B(n), ps_B(m), 1, pl_B(n, 1), ll_B(m, q, 1), u) * sum(Ep_B(ps_B(n), ps_B(m), 2, pl_B(n, 2), ll_B(m, q, 2), v) * M1_B(ps_B(n), ps_B(m), t, u, v) for v in range(pl_B(n, 2) + ll_B(m, q, 2) + 1)) for u in range(pl_B(n, 1) + ll_B(m, q, 1) + 1)) for t in range(pl_B(n, 0) + ll_B(m, q, 0) + 1))
def v2_B(n: Nat, m: Nat, q: Nat) -> Real:
    return sum(Ep_B(ps_B(n), ps_B(m), 0, pl_B(n, 0), ll_B(m, q, 0), t) * sum(Ep_B(ps_B(n), ps_B(m), 1, pl_B(n, 1), ll_B(m, q, 1), u) * sum(Ep_B(ps_B(n), ps_B(m), 2, pl_B(n, 2), ll_B(m, q, 2), v) * M2_B(ps_B(n), ps_B(m), t, u, v) for v in range(pl_B(n, 2) + ll_B(m, q, 2) + 1)) for u in range(pl_B(n, 1) + ll_B(m, q, 1) + 1)) for t in range(pl_B(n, 0) + ll_B(m, q, 0) + 1))
@table(N_B(), N_B())
def mS_B(n: Nat, m: Nat) -> Real:
    return oo_B(n, 0, m, 0)
@table(N_B(), N_B())
def mSL_B(n: Nat, m: Nat) -> Real:
    return sum(lc_B(m, q) * oo_B(n, 0, m, q) for q in range(7))
@table(N_B(), N_B())
def mLL_B(n: Nat, m: Nat) -> Real:
    return sum(lc_B(n, p) * sum(lc_B(m, q) * oo_B(n, p, m, q) for q in range(7)) for p in range(7))
@table(N_B(), N_B())
def mV_B(n: Nat, m: Nat) -> Real:
    return v1_B(n, m, 0)
@table(N_B(), N_B())
def mVL_B(n: Nat, m: Nat) -> Real:
    return sum(lc_B(m, q) * v1_B(n, m, q) for q in range(7))
@table(N_B(), N_B())
def mW_B(n: Nat, m: Nat) -> Real:
    return v2_B(n, m, 0) if ps_B(m) <= ps_B(n) else v2_B(m, n, 0)
def al_B(n: Nat) -> Real:
    return 1 if n < N_B() else kap_B() if n < N_B() + N_B() else 0
def be_B(n: Nat) -> Real:
    return 0 if n < N_B() else -eta_B() / 2 if n < N_B() + N_B() else 1
def ga_B(n: Nat) -> Real:
    return 0 if n < N_B() else 1 if n < N_B() + N_B() else 0
@table(3 * N_B(), 3 * N_B())
def G_B(a: Nat, b: Nat) -> Real:
    n = a % N_B()
    m = b % N_B()
    return al_B(a) * (al_B(b) * mS_B(n, m) + be_B(b) * mSL_B(n, m) + ga_B(b) * mV_B(m, n)) + be_B(a) * (al_B(b) * mSL_B(m, n) + be_B(b) * mLL_B(n, m) + ga_B(b) * mVL_B(m, n)) + ga_B(a) * (al_B(b) * mV_B(n, m) + be_B(b) * mVL_B(n, m) + ga_B(b) * mW_B(n, m))

def nw_B() -> Nat: ...
def nf_B() -> Nat: ...
def wA_B(w: Nat) -> Nat: ...
def wa_B(w: Nat) -> Real: ...
def wn_B(w: Nat) -> Nat: ...
def wc_B(w: Nat, j: Nat) -> Real: ...
def we_B(w: Nat, j: Nat) -> Nat: ...
def fw_B(d: Nat) -> Nat: ...
def fm_B(d: Nat, k: Nat) -> Nat: ...
def wi_B(w: Nat, i: Nat, j: Nat, k: Nat) -> Nat: ...
def wk_B(a: Nat) -> Real: ...
def wh_B(a: Nat) -> Real: ...
def wt_B(a: Nat) -> Real: ...
def wX_B() -> Real: ...
@table(nw_B(), 3)
def wb_B(w: Nat, j: Nat) -> Real:
    return ex(we_B(w, j)) - wa_B(w) / 2
def vP_B(a: Nat, g: Real, r: Real, R: Real, k: Nat) -> Real:
    return sum(gpow(g * tc_B(t) if tA_B(t) == a else 0, 0, ta_B(t), r, R, k) for t in range(nt_B()))
@table(5, nw_B(), 3, 3)
def wd_B(a: Nat, w: Nat, i: Nat, j: Nat) -> Real:
    return wc_B(w, i) * wc_B(w, j) if wA_B(w) == a else 0
def wP_B(a: Nat, r: Real, R: Real, k: Nat) -> Real:
    return qm_below_poles(wh_B(a), 0, 4, r, R, k) + vP_B(a, 1, r, R, k) + sum(gpow(wd_B(a, w, i, j) * (wa_B(w) * (wn_B(w) + 3 / 2) - 3 * wb_B(w, j)), 0, wb_B(w, i) + wb_B(w, j), r, R, k) + gpow(wd_B(a, w, i, j) * (2 * wb_B(w, j) ** 2 - wa_B(w) ** 2 / 2), 1, wb_B(w, i) + wb_B(w, j), r, R, k) for w in range(nw_B()) for i in range(3) for j in range(3))
def tP_B(a: Nat, r: Real, R: Real, k: Nat) -> Real:
    return sum(gpow(-wd_B(a, w, i, j), 0, wb_B(w, i) + wb_B(w, j), r, R, k) for w in range(nw_B()) for i in range(3) for j in range(3))
assert all(wA_B(w) < 5 and 0 < wa_B(w) and all(0 < wb_B(w, j) for j in range(3)) for w in range(nw_B()))
assert all(tA_B(t) < 5 for t in range(nt_B()))
assert all(0 < wh_B(a) and all(-wk_B(a) <= wP_B(a,cm(i), cm(i + 1), 0) + sum(min(0, wP_B(a,cm(i), cm(i + 1), k + 1)) for k in range(4)) for i in range(ncm())) and all(-(wt_B(a) + wX_B()) <= tP_B(a,cm(i), cm(i + 1), 0) + sum(min(0, tP_B(a,cm(i), cm(i + 1), k + 1)) for k in range(4)) for i in range(ncm())) and all(-wt_B(a) <= tP_B(a,dm(i), dm(i + 1), 0) + sum(min(0, tP_B(a,dm(i), dm(i + 1), k + 1)) for k in range(4)) for i in range(ndm())) for a in range(5))
assert 0 <= wX_B() and sum(wt_B(a) for a in range(5)) + wX_B() + 8 * sum(wh_B(a) for a in range(5)) <= eta_B() and sum(wk_B(a) for a in range(5)) <= kap_B()
assert all(wi_B(w, i, j, k) < nf_B() and fw_B(wi_B(w, i, j, k)) == w and fm_B(wi_B(w, i, j, k), 0) == i and fm_B(wi_B(w, i, j, k), 1) == j and fm_B(wi_B(w, i, j, k), 2) == k for w in range(nw_B()) for i in range(wn_B(w)) for j in range(wn_B(w) - i) for k in range(wn_B(w) - i - j))
assert all(ok_B(wA_B(fw_B(d)), we_B(fw_B(d), t), i, j, k) == 1 for d in range(nf_B()) for t in range(3) for i in range(fm_B(d, 0) + 1) for j in range(fm_B(d, 1) + 1) for k in range(fm_B(d, 2) + 1))
@table(nf_B())
def pen_B(d: Nat) -> Real:
    return sum(wa_B(w) * (real(wn_B(w)) - i - j - k) if wi_B(w, i, j, k) == d else 0 for w in range(nw_B()) for i in range(wn_B(w)) for j in range(wn_B(w) - i) for k in range(wn_B(w) - i - j))
def wrow_B(d: Nat, n: Nat) -> Real:
    w = fw_B(d)
    return sum(wc_B(w, t) * (qm_oscillator(wa_B(w), fm_B(d, 0), i) * qm_oscillator(wa_B(w), fm_B(d, 1), j) * qm_oscillator(wa_B(w), fm_B(d, 2), k)) if ix_B(wA_B(w), we_B(w, t), i, j, k) == n else 0 for t in range(3) for i in range(fm_B(d, 0) + 1) for j in range(fm_B(d, 1) + 1) for k in range(fm_B(d, 2) + 1))

def n2() -> Nat: ...
def Du_B(d: Nat, n: Nat) -> Real: ...
nu_B = n2()

def X_B(d: Nat, n: Nat) -> Real: ...
def Y_B(d: Nat, e: Nat) -> Real: ...
def nM_B() -> Nat: ...
def dlo_B(d: Nat) -> Nat: ...
def dln_B(d: Nat) -> Nat: ...
def Mr_B(i: Nat, d: Nat) -> Real: ...
nd_B = nu_B + nf_B()
@table(nd_B, 3 * N_B())
def Dc_B(d: Nat, n: Nat) -> Real:
    return Du_B(d, n) if d < nu_B else wrow_B(d - nu_B, n) if n < N_B() else 0
@table(nd_B)
def out_B(d: Nat) -> Nat:
    return sum(0 if (dlo_B(d) <= m and m < dlo_B(d) + dln_B(d)) or Dc_B(d, m) == 0 else 1 for m in range(3 * N_B()))
@table(3 * N_B(), nd_B)
def GD_B(n: Nat, d: Nat) -> Real:
    return sum(0 if Dc_B(d, dlo_B(d) + m) == 0 else Dc_B(d, dlo_B(d) + m) * G_B(n, dlo_B(d) + m) for m in range(dln_B(d))) if out_B(d) == 0 and dlo_B(d) + dln_B(d) <= 3 * N_B() else sum(Dc_B(d, m) * G_B(n, m) for m in range(3 * N_B()))
@table(nd_B, 3 * N_B())
def DG_B(d: Nat, n: Nat) -> Real:
    return GD_B(n, d)
@table(nd_B, nd_B)
def SD_B(e: Nat, d: Nat) -> Real:
    return sum(0 if Dc_B(d, dlo_B(d) + m) == 0 else Dc_B(d, dlo_B(d) + m) * DG_B(e, dlo_B(d) + m) for m in range(dln_B(d))) if out_B(d) == 0 and dlo_B(d) + dln_B(d) <= 3 * N_B() else sum(Dc_B(d, m) * DG_B(e, m) for m in range(3 * N_B()))
@table(nd_B, N_B())
def zX_B(d: Nat, v: Nat) -> Nat:
    return 0 if X_B(d, v) == 0 else 1
@table(nd_B, N_B() + 1)
def rXg_B(d: Nat, v: Nat) -> Nat:
    return sum(zX_B(d, w) for w in range(v))
@table(nd_B, N_B())
def pX_B(d: Nat, t: Nat) -> Nat:
    return sum(v if rXg_B(d, v) == t and zX_B(d, v) == 1 else 0 for v in range(N_B()))
@table(nd_B, nd_B)
def zY_B(d: Nat, v: Nat) -> Nat:
    return 0 if Y_B(d, v) == 0 else 1
@table(nd_B, nd_B + 1)
def rYg_B(d: Nat, v: Nat) -> Nat:
    return sum(zY_B(d, w) for w in range(v))
@table(nd_B, nd_B)
def pY_B(d: Nat, t: Nat) -> Nat:
    return sum(v if rYg_B(d, v) == t and zY_B(d, v) == 1 else 0 for v in range(nd_B))
@table(nd_B, N_B())
def HX_B(d: Nat, n: Nat) -> Real:
    return sum(X_B(d, pX_B(d, m)) * G_B(N_B() + n, pX_B(d, m)) for m in range(rXg_B(d, N_B()))) * om_B() + sum(X_B(d, pX_B(d, m)) * G_B(N_B() + n, N_B() + pX_B(d, m)) for m in range(rXg_B(d, N_B()))) - 2 * sum(Y_B(d, pY_B(d, e)) * GD_B(N_B() + n, pY_B(d, e)) for e in range(rYg_B(d, nd_B)))
@table(nd_B, nd_B)
def YS_B(d: Nat, e: Nat) -> Real:
    return sum(Y_B(d, pY_B(d, f)) * SD_B(e, pY_B(d, f)) for f in range(rYg_B(d, nd_B)))
@table(nd_B, nf_B())
def LW_B(d: Nat, f: Nat) -> Real:
    return (1 if d == nu_B + f else 0) - sum(X_B(d, pX_B(d, n)) * DG_B(nu_B + f, pX_B(d, n)) for n in range(rXg_B(d, N_B())))
@table(nd_B, nd_B)
def Bm_B(d: Nat, e: Nat) -> Real:
    return 2 * Y_B(d, e) - 1 / om_B() * (sum(X_B(d, pX_B(d, n)) * HX_B(e, pX_B(d, n)) for n in range(rXg_B(d, N_B()))) + sum(Y_B(d, pY_B(d, f)) * YS_B(e, pY_B(d, f)) for f in range(rYg_B(d, nd_B)))) - sum(pen_B(f) * (LW_B(d, f) * LW_B(e, f)) for f in range(nf_B())) + sum(Mr_B(i, d) * Mr_B(i, e) for i in range(nM_B()))
tr_B = show(sum(Mr_B(i, d) * sum(Mr_B(i, e) * SD_B(d, e) for e in range(nd_B)) for i in range(nM_B()) for d in range(nd_B)))
assert 0 < om_B()

def vp0() -> Real: ...
def hB() -> Real: ...
def dB() -> Real: ...
def mm() -> Real: ...
def nuu() -> Real: ...
def nZ(i: Nat, j: Nat) -> Real: ...
def nr0() -> Nat: ...
def ra(j: Nat) -> Real: ...
def rw(a: Nat, j: Nat) -> Real: ...
def rdl(a: Nat) -> Real: ...
def rh() -> Real: ...
mu1 = 1 / sqrt(we0() + vp0())
def bP(r: Real, R: Real, k: Nat) -> Real:
    return qm_below_poles(hB(), -1, 4, r, R, k) + qm_below_soft(1, mu1, 4, r, R, k) + vP_B(0, -1, r, R, k)
assert 0 < vp0() and 0 < hB() and 1 < mm() and 1 < nuu() and 0 <= kap_B() + om_B() + dB()
assert all(tA_B(t) == 0 for t in range(nt_B()))
assert all(-dB() <= bP(cm(i), cm(i + 1), 0) + sum(min(0, bP(cm(i), cm(i + 1), k + 1)) for k in range(4)) for i in range(ncm()))
assert psd(nd_B, lambda i, j: Bm_B(i, j))
def pS(i: Nat, j: Nat) -> Real:
    return SD_A(n1() + i, n1() + j)
assert psd(nk_P, lambda i, j: (1 if i == j else 0) - pS(i, j))
@table(nk_P + nk_P, nk_P + nk_P)
def ZS(d: Nat, e: Nat) -> Real:
    return sum(nZ(d, f) * pS(e, f) for f in range(nk_P + nk_P))
assert psd(nk_P + nk_P, lambda i, j: 2 * nZ(i, j) - 1 / (nuu() - 1) * sum(nZ(i, f) * ZS(j, f) for f in range(nk_P + nk_P)) + ((real(2) if (i - (nk_P)) == (j - (0)) else 0) if (nk_P <= i and i < nk_P + nk_P) and (0 <= j and j < 0 + nk_P) else 0) - ((pS((i - (nk_P)), (j - (nk_P)))) if (nk_P <= i and i < nk_P + nk_P) and (nk_P <= j and j < nk_P + nk_P) else 0))
def rP(a: Nat, r: Real, R: Real, k: Nat) -> Real:
    return dP_P(a, -1, rh(), r, R, k) + sum(gpow(rw(a, j), 0, ra(j) - rh(), r, R, k) for j in range(nr0()))
assert 0 < rh() and all(rh() < ra(j) for j in range(nr0())) and all(rh() <= ex(e) for e in range(22))
assert all(all(-rdl(a) <= rP(a,cm(i), cm(i + 1), 0) + sum(min(0, rP(a,cm(i), cm(i + 1), k + 1)) for k in range(4)) for i in range(ncm())) for a in range(5))
m2 = mm() / (mm() - 1)
th0 = m2 * (eta_B() + 8 * hB())

def qq(a: Nat, j: Nat) -> Real: ...
def qv(j: Nat) -> Real: ...
def hA(a: Nat) -> Real: ...
def dA(a: Nat) -> Real: ...
def cA(a: Nat) -> Real: ...
def fP(a: Nat, r: Real, R: Real, k: Nat) -> Real:
    return qm_below_poles(hA(a), -cz(a), 4, r, R, k) + sum(qm_below_soft(qq(a, j), 1 / sqrt(we0() + qv(j)), 4, r, R, k) for j in range(6)) + vP_A(a, -1, r, R, k) + aP_L(a, r, R, k) + aP_O(a, r, R, k) + aP_M(a, r, R, k)
def uP(c: Real, a: Real, r: Real, R: Real, k: Nat) -> Real:
    return qm_below_soft(c * sqrt(pi / a) ** 3, sqrt(a), 4, r, R, k) + qm_below_soft(-(c * sqrt(pi / a) ** 3), sqrt(a) * mu1 / sqrt(a + mu1 ** 2), 4, r, R, k)
def cP(a: Nat, r: Real, R: Real, k: Nat) -> Real:
    return qm_below_poles(0, cz(a), 4, r, R, k) + sum(qm_below_soft(-qq(a, j), 1 / sqrt(qv(j) + vp0()), 4, r, R, k) for j in range(6)) + (sum(uP(-2 * mm() * rw(a, j), ra(j), r, R, k) for j in range(nr0())) + uP(-2 * mm() * rdl(a), rh(), r, R, k))
assert all(0 < qv(j) for j in range(6))
assert all(0 < hA(a) and 0 <= cz(a) and all(-dA(a) <= fP(a,cm(i), cm(i + 1), 0) + sum(min(0, fP(a,cm(i), cm(i + 1), k + 1)) for k in range(4)) for i in range(ncm())) and all(-cA(a) <= cP(a,cm(i), cm(i + 1), 0) + sum(min(0, cP(a,cm(i), cm(i + 1), k + 1)) for k in range(4)) for i in range(ncm())) for a in range(5))
assert eta_A() + th0 + 8 * sum(hA(a) for a in range(5)) <= 1
assert psd(nd_A, lambda i, j: Bm_A(i, j) - ((Mx_L((i - (ob_L())), (j - (ob_L())))) if (ob_L() <= i and i < ob_L() + nb_L()) and (ob_L() <= j and j < ob_L() + nb_L()) else 0) - ((Mx_O((i - (ob_O())), (j - (ob_O())))) if (ob_O() <= i and i < ob_O() + nb_O()) and (ob_O() <= j and j < ob_O() + nb_O()) else 0) - ((Mx_M((i - (ob_M())), (j - (ob_M())))) if (ob_M() <= i and i < ob_M() + nb_M()) and (ob_M() <= j and j < ob_M() + nb_M()) else 0) - ((th0 if (i - (n1())) == (j - (n1() + nk_P + nk_P)) else 0) if (n1() <= i and i < n1() + nk_P) and (n1() + nk_P + nk_P <= j and j < n1() + nk_P + nk_P + nk_P) else 0) + ((th0 / 2 * SD_A(n1() + nk_P + nk_P + (j - (n1())), n1() + nk_P + (i - (n1())))) if (n1() <= i and i < n1() + nk_P) and (n1() <= j and j < n1() + nk_P) else 0))
enn = sum(cz(a) * cz(b) / sqrt(sum((cx(a, k) - cx(b, k)) ** 2 for k in range(3))) for a in range(5) for b in range(a))
qJq = sum(qq(a, i) * sf(1 / sqrt(qv(i) + qv(j)), sum((cx(a, k) - cx(b, k)) ** 2 for k in range(3))) * qq(b, j) for a in range(5) for i in range(6) for b in range(5) for j in range(6))
cst = enn - qJq / 2 - 26 * (1 / sqrt(2 * pi * we0())) - sf(1 / sqrt(vp0() + vp0()), 0) / 2 - (cc_L + cc_O + cc_M) / 2 - 325 * (eps_L() + eps_O() + eps_M())
lev = kap_A() + om_A() + sum(dA(a) for a in range(5)) + m2 * ((kap_B() + om_B() + dB()) * nuu())
assert -343.63 <= show(cst - err_L - err_O - err_M - sum(cA(a) for a in range(5)) - 2 * tr_A - 2 * m2 * (nuu() * tr_B) - 26 * lev)

def un() -> Nat: ...
def ua(i: Nat) -> Real: ...
def uP0(i: Nat, k: Nat) -> Real: ...
def uC(i: Nat, p: Nat) -> Real: ...
def uz(a: Nat) -> Real:
    return real(1) if a == 0 else cz(a - 1)
def ux(a: Nat, k: Nat) -> Real:
    return (real(0) if k == 0 else 1.82 if k == 1 else -1.8) if a == 0 else cx(a - 1, k)
spi = sqrt(pi) / 2
def b1(x: Real) -> Real:
    return boys(0, x) if x < 1 / 1024 else spi * (erf(sqrt(x)) / sqrt(x))
@table(un(), un(), 3)
def uQ(i: Nat, j: Nat, k: Nat) -> Real:
    return (ua(i) * uP0(i, k) + ua(j) * uP0(j, k)) / (ua(i) + ua(j))
@table(un(), un())
def uK(i: Nat, j: Nat) -> Real:
    return prod(qm_product(ua(i), uP0(i, k), 0, ua(j), uP0(j, k), 0, 0) for k in range(3))
@table(un(), un())
def uS(i: Nat, j: Nat) -> Real:
    return prod(qm_overlap(ua(i), uP0(i, k), 0, ua(j), uP0(j, k), 0) for k in range(3))
def uT(i: Nat, j: Nat) -> Real:
    return sum(prod(qm_slopes(ua(i), uP0(i, d), 0, ua(j), uP0(j, d), 0) if d == k else qm_overlap(ua(i), uP0(i, d), 0, ua(j), uP0(j, d), 0) for d in range(3)) for k in range(3))
def uV(i: Nat, j: Nat, a: Nat) -> Real:
    return 2 * pi / (ua(i) + ua(j)) * (uK(i, j) * boys(0, (ua(i) + ua(j)) * sum((uQ(i, j, k) - ux(a, k)) ** 2 for k in range(3))))
def uG(i: Nat, j: Nat, m: Nat, n: Nat) -> Real:
    p = ua(i) + ua(j)
    q = ua(m) + ua(n)
    return 2 * pi ** 2 * sqrt(pi / (p + q)) / (p * q) * (uK(i, j) * uK(m, n) * b1(p * q / (p + q) * sum((uQ(i, j, k) - uQ(m, n, k)) ** 2 for k in range(3))))
@table(13, 13)
def uW(i: Nat, j: Nat) -> Real:
    return sum(uC(j, p) * sum(uS(p, q) * uC(i, q) for q in range(un())) for p in range(un())) - sum(uW(k, j) * uW(k, i) / uW(k, k) for k in range(i))
@table(13, un())
def uU(i: Nat, p: Nat) -> Real:
    return (uC(i, p) - sum(uW(k, i) / sqrt(uW(k, k)) * uU(k, p) for k in range(i))) / sqrt(uW(i, i))
@table(un(), un())
def uD(p: Nat, q: Nat) -> Real:
    return sum(uU(i, p) * uU(i, q) for i in range(13))
assert all(0 < ua(i) for i in range(un()))
assert all(0 < uW(i, i) for i in range(13))
def uF(p: Nat, q: Nat, r: Nat, s: Nat) -> Real:
    return (4 * uD(p, q) * uD(r, s) - uD(p, s) * uD(q, r) - uD(p, r) * uD(q, s)) * uG(p, q, r, s)
assert show(sum(uz(a) * uz(b) / sqrt(sum((ux(a, k) - ux(b, k)) ** 2 for k in range(3))) for a in range(6) for b in range(a)) + sum((uD(p, q) + uD(p, q)) * (uT(p, q) / 2 - sum(uz(a) * uV(p, q, a) for a in range(6))) for p in range(un()) for q in range(un())) + sum(real(1 if q == p else 2) * sum(real(1 if s == r else 2) * uF(p, q, r, s) for r in range(un()) for s in range(r + 1)) for p in range(un()) for q in range(p + 1)) / 2) < -325.827
```

The certificate's arrays, by value or by size: ex: 126; cm: 4000; dm: 913; ncm = 3999; ndm = 912; we0 = 0.32; nln = 1024; lna: 1024; lnb: 1024; lns: 1024; lne = 1e-12; ncg = 120; cg: 121; nlm = 232; lm: 1024 × 233; nc_B = 1021; ci_B: 61 × 61; cs_B: 1021; cr_B: 1021; tk_B: 253; tj_B: 253; ns_B = 61; N_B = 259; nt_B = 22; sA_B: 61; se_B: 61; sd_B: 61; ps_B: 259; pl_B: 259 × 3; ix_B: 5 × 126 × 5 × 5 × 5; tc_B: 22; ta_B: 22; tA_B = [0, 0, 0, 0, 0, 0, 0, 0, 0, 0, 0, 0, 0, 0, 0, 0, 0, 0, 0, 0, 0, 0]; eta_B = 0.28419787234042554; kap_B = 0.00020001; om_B = 0.0003; nw_B = 8; nf_B = 16; wA_B = [0, 0, 0, 0, 0, 0, 0, 0]; wa_B = [0.375, 1.5, 6.0, 24.0, 96.0, 384.0, 1536.0, 6144.0]; wn_B = [2, 2, 2, 1, 1, 1, 1, 0]; wc_B: 8 × 3; we_B = [[4, 6, 4], [6, 8, 6], [8, 10, 8], [10, 10, 10], [12, 16, 12], [14, 18, 14], [16, 20, 16], [18, 60, 18]]; fw_B = [0, 0, 0, 0, 1, 1, 1, 1, 2, 2, 2, 2, 3, 4, 5, 6]; fm_B: 16 × 3; wi_B: 8 × 5 × 5 × 5; X_B: 18 × 259; Y_B: 18 × 18; nM_B = 1; Mr_B: 1 × 18; Du_B: 2 × 777; wk_B = [0.0002, 1e-10, 1e-10, 1e-10, 1e-10]; wh_B = [0.0005, 1.1111111111111111e-11, 1.1111111111111111e-11, 1.1111111111111111e-11, 1.1111111111111111e-11]; wt_B = [0.28019787034042554, 1e-10, 1e-10, 1e-10, 1e-10]; wX_B = 0.0; n2 = 2; vp0 = 0.1; hB = 0.0002; dB = 0.00011160150692567695; mm = 2.35; nc_A = 12610; ci_A: 226 × 226; cs_A: 12610; cr_A: 12610; tk_A: 5253; tj_A: 5253; ns_A = 226; N_A = 1536; nt_A = 102; sA_A: 226; se_A: 226; sd_A: 226; ps_A: 1536; pl_A: 1536 × 3; ix_A: 5 × 126 × 5 × 5 × 5; tc_A: 102; ta_A: 102; tA_A: 102; eta_A = 0.5022119989999999; kap_A = 0.054000001; ….

The calls to `show` printed:

```text
[86.03969105148636586033360 +/- 2.69e-24]
[0.001617968477702934172383805 +/- 4.11e-28]
[0.006765208534650624626015156 +/- 3.12e-28]
[0.007239261878942008805734852 +/- 3.24e-28]
[0.2959116705014118894365362 +/- 4.42e-26]
[-343.6274071608952827109816 +/- 4.40e-23]
[-325.8271897269920744682025 +/- 1.62e-23]
```

## Proof

Comments that start with `-->` or `/->` are Lean's own output: what is new in the first goal and its hypotheses before the next tactic, apart from very long entries. In them, … is a subterm that hasn't changed since that goal or hypothesis was last shown.

```lean
-- Left out here: 1170 repetitive declarations (Config, unit, unitOf, …, ip).
section
noncomputable section
open MeasureTheory Finset QM Numerics
open Real
namespace Z
def cb (n : ℕ) (c : ℕ → ℝ) (f : ℕ → (Space → ℝ)) : (Space → ℝ) := fun x => ∑ i ∈ range n, c i * f i x
def ctr (a : ℕ) : Space := !₂[cx a 0, cx a 1, cx a 2]
def KE (u : (Space → ℝ)) : ℝ := (∫ x, gradSq u x) / 2
def PE (v u : (Space → ℝ)) : ℝ := ∫ x, v x * u x ^ 2
def hd (c : Space) (u : (Space → ℝ)) : ℝ := PE (fun x => 1 / ‖x - c‖ ^ 2) u
macro "splt" : tactic => `(tactic| simp (disch := fun_prop) only [integral_add, integral_sub, integral_const_mul, integral_div, integral_neg])
theorem sc {M : Type*} [AddCommMonoid M] {n : ℕ} {f g : ℕ → M} (h : ∀ i < n, f i = g i) : ∑ i ∈ range n, f i = ∑ i ∈ range n, g i :=
  sum_congr rfl fun i hi => h i (mem_range.1 hi)
theorem sl {n : ℕ} {f g : ℕ → ℝ} (h : ∀ i < n, f i ≤ g i) : ∑ i ∈ range n, f i ≤ ∑ i ∈ range n, g i :=
  sum_le_sum fun i hi => h i (mem_range.1 hi)
theorem ic {X : Type*} [MeasureSpace X] {f g : X → ℝ} (h : ∀ x, f x = g x) : ∫ x, f x = ∫ x, g x := by simp only [h]
theorem isum {X : Type*} [MeasureSpace X] {n : ℕ} {f : ℕ → X → ℝ} (h : ∀ i < n, Integrable (f i)) :
    ∫ x, ∑ i ∈ range n, f i x = ∑ i ∈ range n, ∫ x, f i x := integral_finsetSum _ fun i hi => h i (mem_range.1 hi)
theorem skip0 (c x : ℝ) : (if c = 0 then 0 else c * x) = c * x := by split_ifs with h <;> simp [h]
theorem ctr_apply (a : ℕ) (k : Fin 3) : ctr a k = cx a k := by fin_cases k <;> rfl
theorem nsq (x : Space) : ‖x‖ ^ 2 = x 0 ^ 2 + x 1 ^ 2 + x 2 ^ 2 := by
  simp [EuclideanSpace.norm_sq_eq, Fin.sum_univ_three]
theorem ctr_dist (a b : ℕ) : ‖ctr a - ctr b‖ ^ 2 = ∑ k ∈ range 3, (cx a k - cx b k) ^ 2 := by
  simp [nsq, ctr_apply, sum_range_succ]
variable {n m : ℕ} {c d : ℕ → ℝ} {F G : ℕ → (Space → ℝ)} {f g u v : (Space → ℝ)}
theorem ipc (f g : (Space → ℝ)) : ip f g = ip g f := ic fun _ => mul_comm _ _
theorem ip_self (f : (Space → ℝ)) : ip f f = ∫ x, f x ^ 2 := ic fun _ => (sq _).symm
theorem ip_pos (f : (Space → ℝ)) : 0 ≤ ip f f := integral_nonneg fun _ => mul_self_nonneg _
theorem trial_cb (h : ∀ i < n, Trial (F i)) (c) : Trial (cb n c F) := by
  unfold cb; simp only [sum_range]
  have (i : Fin n) := h i i.2
  fun_prop
theorem rapid_cb (h : ∀ i < n, Rapid (F i)) (c) : Rapid (cb n c F) := by
  unfold cb; simp only [sum_range]
  --> ⊢ Rapid fun x => ∑ i, c ↑i * F (↑i) x
  have (i : Fin n) := h i i.2
  --> this : ∀ (i : Fin n), Rapid (F ↑i)
  fun_prop
theorem int_cb (h : ∀ i < n, Rapid (F i)) (hg : Weight g) (c) : ip (cb n c F) g = ∑ i ∈ range n, c i * ip (F i) g := by
  simp only [ip, cb, sum_mul, mul_assoc, ← integral_const_mul]
  --> ⊢ ∫ (x : Space), ∑ x_1 ∈ range n, c x_1 * (F x_1 x * g x) = ∑ i ∈ range n, ∫ (a : Space), c i * (F i a * g a)
  exact isum fun i hi => by have := h i hi; /-> i : ℕ;  hi : i < n;  this : Rapid (F i)  ⊢ Integrable (fun x => c i * (F i x * g x)) volume -/ fun_prop
theorem ipl (h : ∀ i < n, Trial (F i)) (hg : Trial g) (c) : ip (cb n c F) g = ∑ i ∈ range n, c i * ip (F i) g :=
  int_cb (fun i hi => (h i hi).rapid) (by fun_prop) c
theorem ipr (h : ∀ i < n, Trial (F i)) (hg : Trial g) (c) : ip g (cb n c F) = ∑ i ∈ range n, c i * ip g (F i) := by
  simp only [ipc g, ipl h hg]
theorem ipp (h : ∀ i < n, Trial (F i)) (hg : ∀ i < n, Trial (G i)) (c) :
    ip (cb n c F) (cb n c G) = quad n (fun i j => ip (F i) (G j)) c := by
  rw [ipl h (trial_cb hg _)]; refine sc fun i hi => ?_
  --> i : ℕ;  hi : i < n
  --> ⊢ c i * ip (F i) (cb n c G) = ∑ j ∈ range n, c i * (fun i j => ip (F i) (G j)) i j * c j
  rw [ipr hg (h i hi), mul_sum]; /-> ⊢ ∑ i_1 ∈ range n, c i * (c i_1 * ip (F i) (G i_1)) = ∑ j ∈ range n, c i * (fun i j => ip (F i) (G j)) i j * c j -/ exact sc fun _ _ => by ring
theorem qc {A B : ℕ → ℕ → ℝ} (h : ∀ i < n, ∀ j < n, A i j = B i j) (z) : quad n A z = quad n B z :=
  sc fun i hi => sc fun j hj => by rw [h i hi j hj]
theorem ip_sub (hf : Trial f) (hg : Trial g) (hu : Trial u) : ip u (fun x => f x - g x) = ip u f - ip u g := by
  simp only [ip, mul_sub]; splt
theorem ip_sq (hf : Trial f) (hg : Trial g) (t : ℝ) :
    ip (fun x => f x - t * g x) (fun x => f x - t * g x) = ip f f - 2 * t * ip f g + t ^ 2 * ip g g := by
  unfold ip
  --> ⊢ ∫ (x : Space), (fun x => f x - t * g x) x * (fun x => f x - t * g x) x = ((∫ (x : Space), f x * f x) - 2 * t * ∫ (x : Space), f x * g x) + t ^ 2 * ∫ (x : Space), g x * g x
  rw [ic (g := fun x => f x * f x - 2 * t * (f x * g x) + t ^ 2 * (g x * g x)) fun x => by ring]; /-> ⊢ ∫ (x : Space), f x * f x - 2 * t * (f x * g x) + t ^ 2 * (g x * g x) = … -/ splt
theorem ip_sq1 (hf : Trial f) (hg : Trial g) :
    ip (fun x => f x - g x) (fun x => f x - g x) = ip f f - 2 * ip f g + ip g g := by simpa using ip_sq hf hg 1
theorem ip_am (hf : Trial f) (hg : Trial g) {t : ℝ} (ht : 0 < t) : 2 * ip f g ≤ 1 / t * ip f f + t * ip g g := by
  have := ip_pos fun x => f x - t * g x
  --> this : 0 ≤ ip (fun x => f x - t * g x) fun x => f x - t * g x
  rw [ip_sq hf hg] at this
  --> this : 0 ≤ ip f f - 2 * t * ip f g + t ^ 2 * ip g g
  field_simp; /-> ⊢ 2 * ip f g * t ≤ ip f f + t ^ 2 * ip g g -/ nlinarith
theorem PE_sq (hv : Weight v) (hf : Trial f) (hg : Trial g) :
    PE v (fun x => f x - g x) = PE v f - 2 * ip (fun x => v x * g x) f + PE v g := by
  unfold PE ip
  --> ⊢ ∫ (x : Space), v x * (fun x => f x - g x) x ^ 2 = ((∫ (x : Space), v x * f x ^ 2) - 2 * ∫ (x : Space), (fun x => v x * g x) x * f x) + ∫ (x : Space), v x * g x ^ 2
  rw [ic (g := fun x => v x * f x ^ 2 - 2 * (v x * g x * f x) + v x * g x ^ 2) fun x => by ring]; /-> ⊢ ∫ (x : Space), v x * f x ^ 2 - 2 * (v x * g x * f x) + v x * g x ^ 2 = … -/ splt
theorem PE_le (hf : Weight f) (hg : Weight g) (hu : Trial u) (h : ∀ᵐ x, f x ≤ g x) : PE f u ≤ PE g u :=
  integral_mono_ae (by fun_prop) (by fun_prop) (h.mono fun x hx => by dsimp only; /-> ⊢ f x * u x ^ 2 ≤ g x * u x ^ 2 -/ gcongr)
theorem PE_add (hu : Trial u) (hf : Weight f) (hg : Weight g) : PE (fun x => f x + g x) u = PE f u + PE g u := by
  simp only [PE, add_mul]; /-> ⊢ ∫ (x : Space), f x * u x ^ 2 + g x * u x ^ 2 = (∫ (x : Space), f x * u x ^ 2) + ∫ (x : Space), g x * u x ^ 2 -/ splt
theorem PE_sub (hu : Trial u) (hf : Weight f) (hg : Weight g) : PE (fun x => f x - g x) u = PE f u - PE g u := by
  simp only [PE, sub_mul]; /-> ⊢ ∫ (x : Space), f x * u x ^ 2 - g x * u x ^ 2 = (∫ (x : Space), f x * u x ^ 2) - ∫ (x : Space), g x * u x ^ 2 -/ splt
theorem PE_mul (t : ℝ) : PE (fun x => t * f x) u = t * PE f u := by simp only [PE, mul_assoc, integral_const_mul]
theorem PE_const (t : ℝ) : PE (fun _ => t) u = t * ip u u := by simp only [PE, ip_self, integral_const_mul]
theorem PE_sum (hu : Trial u) (h : ∀ i < n, Weight (F i)) : PE (fun x => ∑ i ∈ range n, F i x) u = ∑ i ∈ range n, PE (F i) u := by
  simp only [PE, sum_mul]; /-> ⊢ ∫ (x : Space), ∑ i ∈ range n, F i x * u x ^ 2 = ∑ i ∈ range n, ∫ (x : Space), F i x * u x ^ 2 -/ exact isum fun i hi => by have := h i hi; /-> i : ℕ;  hi : i < n;  this : Weight (F i)  ⊢ Integrable (fun x => F i x * u x ^ 2) volume -/ fun_prop
theorem w_sum (h : ∀ i < n, Weight (F i)) : Weight fun x => ∑ i ∈ range n, F i x := by
  simp only [sum_range]
  --> ⊢ Weight fun x => ∑ i, F (↑i) x
  have (i : Fin n) := h i i.2
  --> this : ∀ (i : Fin n), Weight (F ↑i)
  fun_prop
theorem KE_pos (u) : 0 ≤ KE u := div_nonneg (integral_nonneg fun x => by unfold gradSq; positivity) two_pos.le
theorem hd_le (hu : Trial u) (c) : hd c u ≤ 8 * KE u := by
  have w : Weight fun x : Space => (-1/8) * (1 / ‖x - c‖ ^ 2) := by fun_prop
  have := hu.le_form₁ (s := (∅ : Finset ℕ)) (u := 0) (c := 0) (e := 0) w (by simp) fun g hg => by
    --> g : Space → ℝ;  hg : Test g
    --> ⊢ (0 * ∫ (x : Space), g x ^ 2) - ∑ a ∈ ∅, 0 a * (∫ (x : Space), 0 a x * g x) ^ 2 ≤ form₁ (fun x => -1 / 8 * (1 / ‖x - c‖ ^ 2)) g g
    rw [form₁_self w hg.trial]; simp only [mul_assoc, integral_const_mul, sum_empty]; /-> ⊢ (0 * ∫ (x : Space), g x ^ 2) - 0 ≤ (∫ (x : Space), gradSq g x) / 2 + -1 / 8 * ∫ (a : Space), 1 / ‖a - c‖ ^ 2 * g a ^ 2 -/ linarith [hardy hg c]
  --> this : (0 * ∫ (x : Space), u x ^ 2) - ∑ a ∈ ∅, 0 a * (∫ (x : Space), 0 a x * u x) ^ 2 ≤ form₁ (fun x => -1 / 8 * (1 / ‖x - c‖ ^ 2)) u u
  rw [form₁_self w hu] at this; simp only [mul_assoc, integral_const_mul, sum_empty] at this
  --> this : (0 * ∫ (x : Space), u x ^ 2) - 0 ≤ (∫ (x : Space), gradSq u x) / 2 + -1 / 8 * ∫ (a : Space), 1 / ‖a - c‖ ^ 2 * u a ^ 2
  unfold hd PE KE; /-> ⊢ ∫ (x : Space), (fun x => 1 / ‖x - c‖ ^ 2) x * u x ^ 2 ≤ 8 * ((∫ (x : Space), gradSq u x) / 2) -/ linarith
/-- `g` is the Laplacian of `f`. -/
structure Lp (f g : (Space → ℝ)) : Prop where
  t : Trial f
  l : Trial g
  e : ∀ u, Trial u → form₁ (fun _ => 0) f u = -ip g u / 2
theorem KE_eq (hu : Trial u) : KE u = form₁ (fun _ => 0) u u := by rw [form₁_self (by fun_prop) hu]; /-> ⊢ KE u = (∫ (x : Space), gradSq u x) / 2 + ∫ (x : Space), 0 * u x ^ 2 -/ simp [KE]
theorem lp_of (hf : Trial f) (h : ∀ k, Trial (pd (unit k) f)) (hl : Trial (lap f)) : Lp f (lap f) := ⟨hf, hl, fun u hu => by
  --> ⊢ form₁ (fun x => 0) f u = -ip (lap f) u / 2
  simp only [form₁, ip, lap, zero_mul, add_zero, sum_mul]
  --> ⊢ ∫ (x : Space), ∑ k, pd (unit k) f x * pd (unit k) u x / 2 = (-∫ (x : Space), ∑ i, pd (unit i) (pd (unit i) f) x * u x) / 2
  rw [integral_finsetSum _ fun k _ => by have := h k; fun_prop, integral_finsetSum _ fun k _ => by have := h k; /-> k : Fin 3;  x✝ : k ∈ univ;  this : Trial (pd (unit k) f)  ⊢ Integrable (fun x => pd (unit k) (pd (unit k) f) x * u x) volume -/ fun_prop]
  --> ⊢ ∑ i, ∫ (a : Space), pd (unit i) f a * pd (unit i) u a / 2 = (-∑ i, ∫ (a : Space), pd (unit i) (pd (unit i) f) a * u a) / 2
  simp only [integral_div, fun k => by_parts (f := pd (unit k) f) (by have := h k; fun_prop) hu (unit k), ← sum_div, sum_neg_distrib]⟩
theorem lp_cb (h : ∀ i < n, Lp (F i) (G i)) (c) : Lp (cb n c F) (cb n c G) :=
  ⟨trial_cb (fun i hi => (h i hi).t) c, trial_cb (fun i hi => (h i hi).l) c, fun u hu => by
    --> ⊢ form₁ (fun x => 0) (cb n c F) u = -ip (cb n c G) u / 2
    have := form₁_sum_sum (V := fun _ => 0) (u := F) (w := fun _ => u) (by fun_prop) (range n) (range 1) c (fun _ => 1) (fun i hi => (h i (mem_range.1 hi)).t) fun _ _ => hu
    --> this : (form₁ (fun x => 0) (fun x => ∑ i ∈ range n, c i * F i x) fun x => ∑ j ∈ range 1, 1 * u x) = ∑ i ∈ range n, ∑ j ∈ range 1, c i * form₁ (fun x => 0) (F i) u * 1
    simp only [sum_range_one, one_mul, mul_one] at this
    --> this : (form₁ (fun x => 0) … fun x => u x) = ∑ x ∈ range n, c x * form₁ (fun x => 0) (F x) u
    refine this.trans ?_
    --> ⊢ ∑ x ∈ range n, c x * form₁ (fun x => 0) (F x) u = -ip (cb n c G) u / 2
    rw [ipl (fun i hi => (h i hi).l) hu, ← sum_neg_distrib, sum_div]
    --> ⊢ ∑ x ∈ range n, c x * form₁ (fun x => 0) (F x) u = ∑ i ∈ range n, -(c i * ip (G i) u) / 2
    exact sc fun i hi => by rw [(h i hi).e u hu]; /-> i : ℕ;  hi : i < n  ⊢ c i * (-ip (G i) u / 2) = -(c i * ip (G i) u) / 2 -/ ring⟩
theorem Lp.ke (h : Lp f g) (hu : Trial u) : KE (fun x => u x - f x) = KE u + ip g u - ip g f / 2 := by
  have t := h.t
  --> t : Trial f
  have := form₁_sum_sum (V := fun _ => 0) (u := ![u, f]) (w := ![u, f]) (by fun_prop) univ univ ![1, -1] ![1, -1] (by simp [hu, t]) (by simp [hu, t])
  --> this : (form₁ (fun x => 0) (fun x => ∑ i, ![1, -1] i * ![u, f] i x) fun x => ∑ j, ![1, -1] j * ![u, f] j x) = ∑ i, ∑ j, ![1, -1] i * form₁ (fun x => 0) (![u, f] i) (![u, f] j) * ![1, -1] j
  simp [← sub_eq_add_neg] at this
  --> this : (form₁ (fun x => 0) (fun x => u x - f x) fun x => u x - f x) = form₁ (fun x => 0) u u - form₁ (fun x => 0) f u - (form₁ (fun x => 0) u f - form₁ (fun x => 0) f f)
  have e : form₁ (fun _ => 0) u f = form₁ (fun _ => 0) f u := by simp only [form₁, mul_comm]
  --> e : form₁ (fun x => 0) u f = form₁ (fun x => 0) f u
  rw [KE_eq (by fun_prop), KE_eq hu]; /-> ⊢ (form₁ (fun x => 0) (fun x => u x - f x) fun x => u x - f x) = form₁ (fun x => 0) u u + ip g u - ip g f / 2 -/ linarith [h.e u hu, h.e f t]
theorem tri (n : ℕ) (f : ℕ → ℕ → ℝ) (h : ∀ i j, f i j = f j i) : ∑ i ∈ range n, ∑ j ∈ range (i + 1), ((if j = i then 1 else 2 : ℕ) : ℝ) * f i j = ∑ i ∈ range n, ∑ j ∈ range n, f i j := …  -- left out, as it's much like another proof
theorem window {o : ℕ} (h : o + m ≤ n) (f : ℕ → ℝ) (h0 : ∀ i < n, ¬(o ≤ i ∧ i < o + m) → f i = 0) :
    ∑ i ∈ range n, f i = ∑ i ∈ range m, f (o + i) := by
  rw [← sum_subset (s₁ := Ico o (o + m)) (by intro i; simp; omega) fun i hi h => h0 i (mem_range.1 hi) (by simpa using h), sum_Ico_eq_sum_range]; /-> ⊢ ∑ k ∈ range (o + m - o), f (o + k) = ∑ i ∈ range m, f (o + i) -/ simp
theorem blk {o p : ℕ} (h : o + m ≤ n) (h' : p + m ≤ n) (A : ℕ → ℕ → ℝ) (z : ℕ → ℝ) :
    quad n (fun i j => if (o ≤ i ∧ i < o + m) ∧ (p ≤ j ∧ j < p + m) then A i j else 0) z =
      ∑ i ∈ range m, ∑ j ∈ range m, z (o + i) * A (o + i) (p + j) * z (p + j) := by
  unfold quad
  --> ⊢ ∑ i ∈ range n, ∑ j ∈ range n, z i * … i j * z j = …
  rw [window h _ fun i _ hi => by simp only [hi]; simp]; refine sc fun i hi => ?_
  --> i : ℕ;  hi : i < m  ⊢ ∑ j ∈ range n, z (o + i) * … (o + i) j * z j = …
  rw [window h' _ fun i _ hi => by simp only [hi]; simp]; /-> ⊢ ∑ i_1 ∈ range m, z (o + i) * … (o + i) (p + i_1) * z (p + i_1) = … -/ exact sc fun j hj => by simp [hi, hj]
theorem dia (z : ℕ → ℝ) (y : ℕ → ℝ) (t : ℕ → ℝ) : ∑ i ∈ range m, ∑ j ∈ range m, z i * (if i = j then t i else 0) * y j = ∑ i ∈ range m, t i * (z i * y i) :=
  sc fun i hi => by simp [hi]; /-> ⊢ z i * t i * y i = t i * (z i * y i) -/ ring
theorem pick {k : ℕ} (h : k < n) (f : ℕ → ℝ) : ∑ i ∈ range n, (if k = i then f i else 0) = f k := by simp [h]
theorem cb_sum (C : ℕ → ℕ → ℝ) (x) : cb n (fun i => ∑ t ∈ range m, C t i) F x = ∑ t ∈ range m, cb n (C t) F x := by
  simp only [cb, sum_mul]; /-> ⊢ ∑ x_1 ∈ range n, ∑ i ∈ range m, C i x_1 * F x_1 x = ∑ t ∈ range m, ∑ i ∈ range n, C t i * F i x -/ exact sum_comm
theorem cb_cb (C : ℕ → ℕ → ℝ) : cb m c (fun t => cb n (C t) F) = cb n (fun i => ∑ t ∈ range m, c t * C t i) F := by
  ext x; rw [cb_sum]; /-> x : Space  ⊢ cb m c (fun t => cb n (C t) F) x = ∑ t ∈ range m, cb n (fun i => c t * C t i) F x -/ simp only [cb, mul_sum, mul_assoc]
theorem group (n) (A : ℕ → ℕ) (h : ∀ t < n, A t < m) (f : ℕ → ℕ → ℝ) :
    ∑ a ∈ range m, ∑ t ∈ range n, (if A t = a then f a t else 0) = ∑ t ∈ range n, f (A t) t := by
  rw [sum_comm]; exact sc fun t ht => pick (h t ht) _

theorem gd_deriv (a s : ℝ) (k l : ℕ) : HasDerivAt (fun s => gd l k a s * exp (-a * s)) (gd l (k + 1) a s * exp (-a * s)) s := by
  have e (l k s) : gd l (k + 1) a s = l * gd (l - 1) k a s - a * gd l k a s := by rw [gd]; /-> ⊢ (if k + 1 = 0 then s ^ l else ↑l * gd (l - 1) (k + 1 - 1) a s - a * gd l (k + 1 - 1) a s) = … -/ simp
  have z (l s) : gd l 0 a s = s ^ l := by rw [gd]; /-> ⊢ (if 0 = 0 then s ^ l else ↑l * gd (l - 1) (0 - 1) a s - a * gd l (0 - 1) a s) = s ^ l -/ simp
  induction k generalizing l with
  --> ⊢ HasDerivAt (fun s => gd l 0 a s * rexp (-a * s)) (gd l (0 + 1) a s * rexp (-a * s)) s
  | zero => simp only [e, z]; /-> ⊢ HasDerivAt (fun s => s ^ l * rexp (-a * s)) ((↑l * s ^ (l - 1) - a * s ^ l) * rexp (-a * s)) s -/ exact ((hasDerivAt_pow l s).fun_mul ((hasDerivAt_id' s).const_mul (-a)).exp).congr_deriv (by ring)
  | succ k ih =>
    --> ih : ∀ (l : ℕ), HasDerivAt (fun s => gd l k a s * rexp (-a * s)) (gd l (k + 1) a s * rexp (-a * s)) s
    --> ⊢ HasDerivAt (fun s => gd l (k + 1) a s * rexp (-a * s)) (gd l (k + 1 + 1) a s * rexp (-a * s)) s
    rw [e l (k + 1)]; simp only [e l k, sub_mul, mul_assoc]
    --> ⊢ HasDerivAt (fun s => ↑l * (gd (l - 1) k a s * rexp (-a * s)) - a * (gd l k a s * rexp (-a * s))) (↑l * (gd (l - 1) (k + 1) a s * rexp (-a * s)) - a * (↑l * (gd (l - 1) k a s * rexp (-a * s)) - a * (gd l k a s * rexp (-a * s)))) s
    exact (((ih (l - 1)).const_mul (l : ℝ)).fun_sub ((ih l).const_mul a)).congr_deriv (by simp only [e]; /-> ⊢ ↑l * ((↑(l - 1) * gd (l - 1 - 1) k a s - a * gd (l - 1) k a s) * rexp (-a * s)) - a * ((↑l * gd (l - 1) k a s - a * gd l k a s) * rexp (-a * s)) = ↑l * ((↑(l - 1) * gd (l - 1 - 1) k a s - a * gd (l - 1) k a s) * rexp (-a * s)) - … -/ ring)
theorem gd_le {a s t : ℝ} (ha : 0 < a) (hs : 0 ≤ s) (h : s ≤ t) (k l : ℕ) : |gd l k a t| * exp (-a * t) ≤ gb l k a s * exp (-a * s) := by
  induction k generalizing l with
  | zero =>
    --> ⊢ |gd l 0 a t| * rexp (-a * t) ≤ gb l 0 a s * rexp (-a * s)
    rw [gd, gb]; simp only [if_true]
    --> ⊢ |t ^ l| * rexp (-a * t) ≤ (s + ↑l / a) ^ l * rexp (-a * s)
    have ht := hs.trans h
    --> ht : 0 ≤ t
    rw [abs_of_nonneg (by positivity)]
    --> ⊢ t ^ l * rexp (-a * t) ≤ (s + ↑l / a) ^ l * rexp (-a * s)
    rcases l.eq_zero_or_pos with rfl | hl
    --> ⊢ t ^ 0 * rexp (-a * t) ≤ (s + ↑0 / a) ^ 0 * rexp (-a * s)
    · simp; /-> ⊢ a * s ≤ a * t -/ nlinarith
    --> hl : l > 0
    have : 0 ≤ t - s := by linarith
    have h1 : t ≤ (s + l / a) * exp (a * (t - s) / l) := calc
      t = s * 1 + l / a * (a * (t - s) / l) := by field_simp; /-> ⊢ t = s + (t - s) -/ ring
      _ ≤ _ := by rw [add_mul]; gcongr; exact one_le_exp (by positivity); /-> ⊢ a * (t - s) / ↑l ≤ rexp (a * (t - s) / ↑l) -/ linarith [add_one_le_exp (a * (t - s) / l)]
    calc _ ≤ ((s + l / a) * exp (a * (t - s) / l)) ^ l * exp (-a * t) := by gcongr
      _ = _ := by rw [mul_pow, ← exp_nat_mul, mul_assoc, ← exp_add]; congr 2; field_simp; /-> ⊢ t - s + -t = -s -/ ring
  | succ k ih =>
    --> ih : ∀ (l : ℕ), |gd l k a t| * rexp (-a * t) ≤ gb l k a s * rexp (-a * s)
    --> ⊢ |gd l (k + 1) a t| * rexp (-a * t) ≤ gb l (k + 1) a s * rexp (-a * s)
    rw [gd, gb]; simp only [Nat.succ_ne_zero, if_false, Nat.add_sub_cancel]
    --> ⊢ |↑l * gd (l - 1) k a t - a * gd l k a t| * rexp (-a * t) ≤ (↑l * gb (l - 1) k a s + a * gb l k a s) * rexp (-a * s)
    grw [abs_sub]; simp only [abs_mul, abs_of_pos ha, Nat.abs_cast, add_mul, mul_assoc]
    --> ⊢ ↑l * (|gd (l - 1) k a t| * rexp (-a * t)) + a * (|gd l k a t| * rexp (-a * t)) ≤ ↑l * (gb (l - 1) k a s * rexp (-a * s)) + a * (gb l k a s * rexp (-a * s))
    grw [ih, ih]
theorem mg {r₀ : ℝ} (c : ℝ) (l : ℕ) {a : ℝ} (ha : 0 < a) : Minorant r₀ 4 (fun x => c * ((x ^ 2) ^ l * exp (-a * x ^ 2))) (gpow c l a) := by
  by_cases hc : c = 0
  --> hc : c = 0
  · intro r R x; /-> r R x : ℝ  ⊢ 0 ≤ r₀ → r₀ ≤ r → 0 < x → r ≤ x → (r < R → x ≤ R) → ∑ k ∈ range (4 + 1), gpow c l a r R k * (if r < R then (x ^ 2 - r ^ 2) / (R ^ 2 - r ^ 2) else 0) ^ k ≤ … x -/ simp [gpow, hc]
  --> hc : ¬c = 0
  have := minorant_of_derivs (r₀ := r₀) (n := 4) (fun k s => c * (gd l k a s * exp (-a * s))) (fun k s => -|c| * (gb l k a s * exp (-a * s)))
    (fun k s _ => (gd_deriv a s k l).const_mul c) fun k s t hs h => by
      --> k : ℕ;  s t : ℝ;  hs : r₀ ^ 2 ≤ s;  h : s ≤ t
      --> ⊢ -|c| * (gb l k a s * rexp (-a * s)) ≤ c * (gd l k a t * rexp (-a * t))
      refine le_trans ?_ (neg_abs_le _)
      --> ⊢ -|c| * (gb l k a s * rexp (-a * s)) ≤ -|c * (gd l k a t * rexp (-a * t))|
      rw [neg_mul, abs_mul, abs_mul, abs_exp]; /-> ⊢ -(|c| * (gb l k a s * rexp (-a * s))) ≤ -(|c| * (|gd l k a t| * rexp (-a * t))) -/ grw [gd_le ha ((sq_nonneg _).trans hs) h]
  --> this : Minorant r₀ 4 (fun x => c * (gd l 0 a (x ^ 2) * rexp (-a * x ^ 2))) fun r R k => qm_cell 4 r R k (c * (gd l k a (r ^ 2) * rexp (-a * r ^ 2))) (-|c| * (gb l k a (r ^ 2) * rexp (-a * r ^ 2)))
  have z (l s) : gd l 0 a s = s ^ l := by rw [gd]; simp
  unfold gpow; /-> ⊢ Minorant r₀ 4 … fun r R k => if c = 0 then 0 else qm_cell 4 r R k (c * (gd l k a (r ^ 2) * rexp (-a * r ^ 2))) (-|c| * (gb l k a (r ^ 2) * rexp (-a * r ^ 2))) -/ simpa only [z, hc, if_false] using this
theorem chk (H : Base.Facts) {f : ℝ → ℝ} {P} {B x : ℝ} (h : Minorant (cm 0) 4 f P)
    (c : ∀ i < ncm, B ≤ P (cm i) (cm (i + 1)) 0 + ∑ k ∈ range 4, min 0 (P (cm i) (cm (i + 1)) (k + 1))) (hx : 0 < x) : B ≤ f x :=
  h.le c H.2.1.1 H.2.1.2.1.ge hx (H.2.1.2.1.trans_le hx.le) (.inl H.2.1.2.2)
theorem mc {r₀ : ℝ} {f g : ℝ → ℝ} {P} (h : Minorant r₀ 4 f P) (e : ∀ x, f x = g x) : Minorant r₀ 4 g P := funext e ▸ h
theorem off : ∀ᵐ x : Space, ∀ a, 0 < ‖x - ctr a‖ := ae_all_iff.2 fun a => (volume.ae_ne (ctr a)).mono fun _ => norm_sub_pos_iff.2
theorem far {a b : ℕ} {t : ℝ} (h : t ^ 2 ≤ ∑ k ∈ range 3, (cx a k - cx b k) ^ 2) (x : Space) : t ≤ ‖x - ctr a‖ + ‖x - ctr b‖ := by
  rw [← ctr_dist] at h
  --> h : t ^ 2 ≤ ‖ctr a - ctr b‖ ^ 2
  rw [norm_sub_rev x]
  --> ⊢ t ≤ ‖ctr a - x‖ + ‖x - ctr b‖
  exact (le_of_sq_le_sq h (norm_nonneg _)).trans (norm_sub_le_norm_sub_add_norm_sub _ _ _)
theorem balls (x : Space) : ∑ a ∈ range 5, (if ‖x - ctr a‖ < 1.5 then (1 : ℝ) else 0) ≤ 1 := by
  simp only [sum_boole, Nat.cast_le_one, card_le_one, mem_filter, mem_range]
  --> ⊢ ∀ (a : ℕ), a < 5 ∧ ‖x - ctr a‖ < 1.5 → ∀ (b : ℕ), b < 5 ∧ ‖x - ctr b‖ < 1.5 → a = b
  rintro a ⟨ha, h⟩ b ⟨hb, h'⟩
  --> a : ℕ;  ha : a < 5;  h : ‖x - ctr a‖ < 1.5;  b : ℕ;  hb : b < 5;  h' : ‖x - ctr b‖ < 1.5
  by_contra e
  --> e : ¬a = b  ⊢ False
  have := far (a := a) (b := b) (t := 3) (by clear h h'; interval_cases a <;> interval_cases b <;> first | omega | norm_num [sum_range_succ, cx]) x
  --> this : 3 ≤ ‖x - ctr a‖ + ‖x - ctr b‖
  linarith

end Z
end
end

-- Module Fk
section
noncomputable section
open MeasureTheory Finset QM Numerics
open Real
set_option maxHeartbeats 1000000
namespace Z
open QM.Fock
def Gm (Ψ : Fock) (f g : (Space → ℝ)) : ℝ := ∑ s ∈ range 2, inner ℝ (destroy s f Ψ) (destroy s g Ψ)
def EE (Ψ : Fock) (f g : (Space → ℝ)) : Fock := ∑ s ∈ range 2, create s f (destroy s g Ψ)
def NN (Ψ : Fock) (f : (Space → ℝ)) (c : ℝ) : Fock := ∑ s ∈ range 2, number s f Ψ - c • Ψ
variable {Ψ : Fock} {f g a b i j : (Space → ℝ)} {n : ℕ} {F : ℕ → (Space → ℝ)}
theorem Gc (f g) : Gm Ψ f g = Gm Ψ g f := sc fun _ _ => real_inner_comm _ _
theorem Gl (h : ∀ i < n, Trial (F i)) (c g) : Gm Ψ (cb n c F) g = ∑ i ∈ range n, c i * Gm Ψ (F i) g := by
  unfold Gm cb
  --> ⊢ ∑ s ∈ range 2, inner ℝ ((destroy s fun x => ∑ i ∈ range n, c i * F i x) Ψ) ((destroy s g) Ψ) = ∑ i ∈ range n, c i * ∑ s ∈ range 2, inner ℝ ((destroy s (F i)) Ψ) ((destroy s g) Ψ)
  simp only [destroy_sum _ _ fun a ha => (h a (mem_range.1 ha)).rapid, sum_inner, real_inner_smul_left, mul_sum]; /-> ⊢ ∑ x ∈ range 2, ∑ x_1 ∈ range n, c x_1 * inner ℝ ((destroy x (F x_1)) Ψ) ((destroy x g) Ψ) = ∑ x ∈ range n, ∑ i ∈ range 2, c x * inner ℝ ((destroy i (F x)) Ψ) ((destroy i g) Ψ) -/ exact sum_comm
theorem Gsub (hf : Trial f) (hg : Trial g) (a) : Gm Ψ (fun x => f x - g x) a = Gm Ψ f a - Gm Ψ g a := by
  have := Gl (Ψ := Ψ) (n := 2) (F := fun i => if i = 0 then f else g) (fun i _ => by split_ifs <;> assumption) (fun i => if i = 0 then 1 else -1) a
  --> this : Gm Ψ (cb 2 (fun i => if i = 0 then 1 else -1) fun i => if i = 0 then f else g) a = ∑ i ∈ range 2, (if i = 0 then 1 else -1) * Gm Ψ (if i = 0 then f else g) a
  unfold cb at this; /-> this : Gm Ψ (fun x => ∑ i ∈ range 2, (fun i => if i = 0 then 1 else -1) i * (fun i => if i = 0 then f else g) i x) a = … -/ simpa [sum_range_succ, sub_eq_add_neg] using this
theorem Gam (f g) {t : ℝ} (h : 0 < t) : Gm Ψ f g ≤ t * Gm Ψ g g + Gm Ψ f f / (4 * t) := by
  simp only [Gm, mul_sum, sum_div, ← sum_add_distrib]; refine sl fun s _ => ?_
  --> s : ℕ;  x✝ : s < 2
  --> ⊢ inner ℝ ((destroy s f) Ψ) ((destroy s g) Ψ) ≤ t * inner ℝ ((destroy s g) Ψ) ((destroy s g) Ψ) + inner ℝ ((destroy s f) Ψ) ((destroy s f) Ψ) / (4 * t)
  grw [real_inner_le_norm]; simp only [real_inner_self_eq_norm_sq]; field_simp
  --> ⊢ ‖(destroy s f) Ψ‖ * ‖(destroy s g) Ψ‖ * t * 4 ≤ ‖(destroy s g) Ψ‖ ^ 2 * t ^ 2 * 4 + ‖(destroy s f) Ψ‖ ^ 2
  nlinarith [sq_nonneg (‖destroy s f Ψ‖ - 2 * t * ‖destroy s g Ψ‖)]
theorem icr (s f) (x y : Fock) : inner ℝ x (create s f y) = inner ℝ (destroy s f x) y := by
  rw [real_inner_comm, inner_create, real_inner_comm]
theorem icc (hf : Trial f) (hg : Trial g) (s t) (x y : Fock) : inner ℝ (create s f x) (create t g y) =
    (if s = t then ip f g else 0) * inner ℝ x y - inner ℝ (destroy t g x) (destroy s f y) := by
  rw [inner_create, destroy_create _ _ _ hf.rapid hg.rapid, inner_sub_right, real_inner_smul_right, icr, ip]
theorem Gpauli (h : inner ℝ Ψ Ψ = 1) (hF : ∀ i, Trial (F i)) {M} (hM : psd n M) :
    ∑ a ∈ range n, ∑ b ∈ range n, M a b * Gm Ψ (F a) (F b) ≤ 2 * ∑ a ∈ range n, ∑ b ∈ range n, M a b * ip (F a) (F b) := by
  have k (s) := Fock.sum_inner_nonneg hM fun a => create s (F a) Ψ
  --> k : ∀ (s : ℕ), 0 ≤ ∑ i ∈ range n, ∑ j ∈ range n, M i j * inner ℝ ((create s (F i)) Ψ) ((create s (F j)) Ψ)
  simp only [icc (hF _) (hF _), h, if_true, mul_one, mul_sub, sum_sub_distrib] at k
  --> k : ∀ (s : ℕ), 0 ≤ ∑ x ∈ range n, ∑ x_1 ∈ range n, M x x_1 * ip (F x) (F x_1) - ∑ x ∈ range n, ∑ x_1 ∈ range n, M x x_1 * inner ℝ ((destroy s (F x_1)) Ψ) ((destroy s (F x)) Ψ)
  rw [sc fun a _ => sc fun b _ => congrArg (M a b * ·) (Gc (F a) (F b))]
  --> ⊢ ∑ i ∈ range n, ∑ i_1 ∈ range n, M i i_1 * Gm Ψ (F i_1) (F i) ≤ …
  simp only [Gm, sum_range_succ, sum_range_zero, zero_add, mul_add, sum_add_distrib]; /-> ⊢ ∑ x ∈ range n, ∑ x_1 ∈ range n, M x x_1 * inner ℝ ((destroy 0 (F x_1)) Ψ) ((destroy 0 (F x)) Ψ) + ∑ x ∈ range n, ∑ x_1 ∈ range n, M x x_1 * inner ℝ ((destroy 1 (F x_1)) Ψ) ((destroy 1 (F x)) Ψ) ≤ … -/ linarith [k 0, k 1]
theorem Gle (h : inner ℝ Ψ Ψ = 1) (hf : Trial f) : Gm Ψ f f ≤ 2 * ip f f := by
  simpa using Gpauli h (fun _ => hf) (n := 1) (M := fun _ _ => 1) fun x => by simp [mul_self_nonneg]
theorem comm1 (ha : Trial a) (hb : Trial b) (hi : Trial i) (hj : Trial j) :
    inner ℝ (EE Ψ a i) (EE Ψ b j) = inner ℝ (EE Ψ i a) (EE Ψ j b) + ip a b * Gm Ψ i j - ip i j * Gm Ψ b a := by
  have k (s t) : inner ℝ (destroy t b (destroy s i Ψ)) (destroy s a (destroy t j Ψ)) = inner ℝ (destroy t j (destroy s a Ψ)) (destroy s i (destroy t b Ψ)) := by
    rw [destroy_destroy (f := b), destroy_destroy (f := a), inner_neg_neg, real_inner_comm]
  rw [Gc b]; simp only [EE, sum_inner, inner_sum, icc ha hb, icc hi hj, k, Gm]; simp [sum_range_succ]; ring
theorem bdd (hf : Trial f) : ∃ C, ∀ y, |f y| ≤ C := by simpa using hf.rapid.decay 0
theorem comm2 (hf : Trial f) (ha : Trial a) (hi : Trial i) (c) :
    inner ℝ (NN Ψ f c) (EE Ψ i a - EE Ψ a i) = Gm Ψ (fun x => f x * i x) a - Gm Ψ (fun x => f x * a x) i := by
  obtain ⟨C, hC⟩ := bdd hf
  --> C : ℝ;  hC : ∀ (y : Space), |f y| ≤ C
  have m := hf.rapid.measurable
  --> m : Measurable f
  have k {g} (hg : Trial g) (s t) := (eq_sub_iff_add_eq.1 (number_destroy s t Ψ hg.rapid m hC)).symm
  --> k : ∀ {g : Space → ℝ}, Trial g → ∀ (s t : ℕ), (destroy t g) ((number s f) Ψ) = (number s f) ((destroy t g) Ψ) + if t = s then (destroy t fun y => f y * g y) Ψ else 0
  have e (s t) : inner ℝ (number s f (destroy t a Ψ)) (destroy t i Ψ) = inner ℝ (number s f (destroy t i Ψ)) (destroy t a Ψ) := by
    rw [inner_number _ _ _ m hC, real_inner_comm]
  simp only [NN, EE, inner_sub_left, real_inner_smul_left, inner_sub_right, sum_inner, inner_sum, icr, k ha, k hi, inner_add_left, e, Gm, real_inner_comm (destroy _ i Ψ) (destroy _ a Ψ)]
  simp [sum_range_succ]; ring
theorem nbound (hi : Trial i) {M} (hM : psd n M) : ∑ a ∈ range n, ∑ b ∈ range n, M a b * inner ℝ (EE Ψ i (F a)) (EE Ψ i (F b)) ≤
    ∑ a ∈ range n, ∑ b ∈ range n, 2 * ip i i * M a b * Gm Ψ (F a) (F b) := by
  have k (s) := Fock.sum_inner_nonneg hM fun a => destroy s i (destroy s (F a) Ψ)
  --> k : ∀ (s : ℕ), 0 ≤ ∑ i_1 ∈ range n, ∑ j ∈ range n, M i_1 j * inner ℝ ((destroy s i) ((destroy s (F i_1)) Ψ)) ((destroy s i) ((destroy s (F j)) Ψ))
  have l := Fock.sum_inner_nonneg hM fun a => create 0 i (destroy 0 (F a) Ψ) - create 1 i (destroy 1 (F a) Ψ)
  --> l : 0 ≤ ∑ i_1 ∈ range n, ∑ j ∈ range n, M i_1 j * inner ℝ ((create 0 i) ((destroy 0 (F i_1)) Ψ) - (create 1 i) ((destroy 1 (F i_1)) Ψ)) ((create 0 i) ((destroy 0 (F j)) Ψ) - (create 1 i) ((destroy 1 (F j)) Ψ))
  have t := add_nonneg (k 0) (k 1)
  --> t : 0 ≤ ∑ i_1 ∈ range n, ∑ j ∈ range n, M i_1 j * inner ℝ ((destroy 0 i) ((destroy 0 (F i_1)) Ψ)) ((destroy 0 i) ((destroy 0 (F j)) Ψ)) + ∑ i_1 ∈ range n, ∑ j ∈ range n, M i_1 j * inner ℝ ((destroy 1 i) ((destroy 1 (F i_1)) Ψ)) ((destroy 1 i) ((destroy 1 (F j)) Ψ))
  refine (le_add_of_nonneg_right (add_nonneg l (add_nonneg t t))).trans_eq ?_
  simp only [← sum_add_distrib]; refine sc fun a _ => sc fun b _ => ?_
  --> a : ℕ;  x✝¹ : a < n;  b : ℕ;  x✝ : b < n  ⊢ (long)
  simp [EE, Gm, sum_range_succ, inner_add_left, inner_add_right, inner_sub_left, inner_sub_right, icc hi hi]; ring
theorem divmod (n m : ℕ) (f : ℕ → ℕ → ℕ → ℕ → ℝ) : ∑ x ∈ range (n * m), ∑ y ∈ range (n * m), f (x / m) (x % m) (y / m) (y % m) =
    ∑ i ∈ range n, ∑ a ∈ range m, ∑ j ∈ range n, ∑ b ∈ range m, f i a j b := by
  simp only [sum_range_div_mod n m (f _ _)]; exact sum_range_div_mod n m fun i a => ∑ j ∈ range n, ∑ b ∈ range m, f i a j b
theorem sos (φ v : ℕ → Fock) (p : ℕ → ℕ → ℝ) (m n : ℕ) : 0 ≤ (∑ k ∈ range m, inner ℝ (φ k) (φ k)) / 2 + ∑ k ∈ range m, ∑ x ∈ range n, p k x * inner ℝ (φ k) (v x) +
    ∑ x ∈ range n, ∑ y ∈ range n, (∑ k ∈ range m, p k x * p k y) / 2 * inner ℝ (v x) (v y) := by
  simp only [sum_div, sum_mul]; simp only [sum_comm (s := range n) (t := range m)]; rw [← sum_add_distrib, ← sum_add_distrib]
  --> ⊢ 0 ≤ ∑ x ∈ range m, (inner ℝ (φ x) (φ x) / 2 + ∑ x_1 ∈ range n, p x x_1 * inner ℝ (φ x) (v x_1) + ∑ x_1 ∈ range n, ∑ x_2 ∈ range n, p x x_1 * p x x_2 / 2 * inner ℝ (v x_1) (v x_2))
  refine sum_nonneg fun k _ => ?_
  --> k : ℕ;  x✝ : k ∈ range m
  --> ⊢ 0 ≤ inner ℝ (φ k) (φ k) / 2 + ∑ x ∈ range n, p k x * inner ℝ (φ k) (v x) + ∑ x ∈ range n, ∑ x_1 ∈ range n, p k x * p k x_1 / 2 * inner ℝ (v x) (v x_1)
  have := real_inner_self_nonneg (x := φ k + ∑ x ∈ range n, p k x • v x)
  --> this : 0 ≤ inner ℝ (φ k + ∑ x ∈ range n, p k x • v x) (φ k + ∑ x ∈ range n, p k x • v x)
  rw [real_inner_add_add_self, sum_inner] at this; simp only [inner_sum, real_inner_smul_left, real_inner_smul_right] at this
  --> this : 0 ≤ inner ℝ (φ k) (φ k) + 2 * ∑ x ∈ range n, p k x * inner ℝ (φ k) (v x) + ∑ x ∈ range n, ∑ x_1 ∈ range n, p k x_1 * (p k x * inner ℝ (v x) (v x_1))
  have e (x y) : p k x * p k y / 2 * inner ℝ (v x) (v y) = p k y * (p k x * inner ℝ (v x) (v y)) / 2 := by ring
  simp only [e, ← sum_div]; /-> ⊢ 0 ≤ … + (∑ i ∈ range n, ∑ i_1 ∈ range n, p k i_1 * (p k i * inner ℝ (v i) (v i_1))) / 2 -/ linarith
theorem gscale {p : ℝ} (hp : 0 < p) (A : Space) (l : Fin 3 → ℕ) : ∫ x, gto p A l x = mo3 (l 0) (l 1) (l 2) * (1 / √p ^ (l 0 + l 1 + l 2 + 3)) := by
  have e : ∫ x, gto 1 0 l x = mo3 (l 0) (l 1) (l 2) := by
    have := gto_overlap (a := 1) (b := 0) (A := 0) (B := 0) (l := l) (m := 0) (by simp)
    --> this : ∫ (x : Space), gto 1 0 l x * gto 0 0 0 x = ∏ k, qm_overlap 1 (WithLp.ofLp 0 k) (l k) 0 (WithLp.ofLp 0 k) (0 k)
    simpa [gto, mo3, mo1, Fin.prod_univ_three] using this
  have s := Measure.integral_comp_smul_of_nonneg volume (gto 1 0 l) √p (hR := sqrt_nonneg p)
  --> s : ∫ (x : Space), gto 1 0 l (√p • x) = (√p ^ Module.finrank ℝ Space)⁻¹ • ∫ (x : Space), gto 1 0 l x
  have g (x) : gto 1 0 l (√p • x) = √p ^ (l 0 + l 1 + l 2) * gto p A l (x + A) := by
    simp [gto, Fin.prod_univ_three, norm_smul, mul_pow, hp.le]; /-> ⊢ √p ^ l 0 * x.ofLp 0 ^ l 0 * (√p ^ l 1 * x.ofLp 1 ^ l 1) * (√p ^ l 2 * x.ofLp 2 ^ l 2) * rexp (-(p * ‖x‖ ^ 2)) = √p ^ (l 0 + l 1 + l 2) * (x.ofLp 0 ^ l 0 * x.ofLp 1 ^ l 1 * x.ofLp 2 ^ l 2 * rexp (-(p * ‖x‖ ^ 2))) -/ ring
  simp only [g, integral_const_mul, integral_add_right_eq_self (gto p A l), e, finrank_euclideanSpace_fin, smul_eq_mul] at s
  --> s : √p ^ (l 0 + l 1 + l 2) * ∫ (x : Space), gto p A l x ∂volume = (√p ^ 3)⁻¹ * mo3 (l 0) (l 1) (l 2)
  field_simp at s ⊢; /-> s : (√p ^ (l 0 + l 1 + l 2) * ∫ (x : Space), gto p A l x ∂volume) * √p ^ 3 = mo3 (l 0) (l 1) (l 2)  ⊢ (∫ (x : Space), gto p A l x ∂volume) * √p ^ (l 0 + l 1 + l 2 + 3) = mo3 (l 0) (l 1) (l 2) -/ linear_combination s
theorem gto_mul' (a b : ℝ) (A l m x) : gto a A l x * gto b A m x = gto (a + b) A (l + m) x := by
  simp only [gto, Pi.add_apply, pow_add, prod_mul_distrib, neg_add, add_mul, exp_add]; /-> ⊢ (∏ x_1, (x.ofLp x_1 - A.ofLp x_1) ^ l x_1) * rexp (-a * ‖x - A‖ ^ 2) * ((∏ x_1, (x.ofLp x_1 - A.ofLp x_1) ^ m x_1) * rexp (-b * ‖x - A‖ ^ 2)) = ((∏ x_1, (x.ofLp x_1 - A.ofLp x_1) ^ l x_1) * ∏ x_1, (x.ofLp x_1 - A.ofLp x_1) ^ m x_1) * (rexp (-a * ‖x - A‖ ^ 2) * rexp (-b * ‖x - A‖ ^ 2)) -/ ring
variable {ψ : Config 26 → ℝ}
theorem NN_sq (hψ : Test ψ) (hP : Pauli 13 ψ) (hf : Trial f) (c) :
    inner ℝ (NN (embed 13 ψ) f c) (NN (embed 13 ψ) f c) = ∫ x, (∑ i, f (x i) - c) ^ 2 * ψ x ^ 2 := by
  obtain ⟨C, hC⟩ := bdd hf
  --> C : ℝ;  hC : ∀ (y : Space), |f y| ≤ C
  have m := hf.rapid.measurable; have r := hψ.trial.rapid
  --> m : Measurable f;  r : Rapid ψ
  have r1 {φ : Config 26 → ℝ} (h : Rapid φ) (s) : Rapid fun x => (∑ i with spin 13 i = s, f (x i)) * φ x := by fun_prop
  simp only [NN, inner_sub_left, inner_sub_right, real_inner_smul_left, real_inner_smul_right, sum_inner, inner_sum, inner_number _ _ _ m hC, map_smul]
  --> ⊢ ∑ x ∈ range 2, (∑ x_1 ∈ range 2, inner ℝ (embed 13 ψ) ((number x_1 f) ((number x f) (embed 13 ψ))) - c * inner ℝ (embed 13 ψ) ((number x f) (embed 13 ψ))) - (∑ x ∈ range 2, c * inner ℝ (embed 13 ψ) ((number x f) (embed 13 ψ)) - c * (c * inner ℝ (embed 13 ψ) (embed 13 ψ))) = …
  simp only [number_embed _ r m hC, number_embed _ (r1 r _) m hC, inner_embed hP r r, inner_embed hP r (r1 r _), inner_embed hP r (r1 (r1 r _) _), sum_range_succ, sum_range_zero, zero_add]
  have i0 : Integrable fun x => ψ x * ψ x := by fun_prop
  have i {φ : Config 26 → ℝ} (_ : Rapid φ) : Integrable fun x => ψ x * φ x := by fun_prop
  have i1 (s) := i (r1 r s)
  --> i1 : ∀ (s : ℕ), Integrable (fun x => ψ x * ((∑ i with spin 13 i = s, f (x i)) * ψ x)) volume
  --> ⊢ (long)
  have i2 (s t) := i (r1 (r1 r t) s)
  --> i2 : ∀ (s t : ℕ), Integrable (fun x => ψ x * ((∑ i with spin 13 i = s, f (x i)) * ((∑ i with spin 13 i = t, f (x i)) * ψ x))) volume
  --> ⊢ (long)
  have k (a b : Config 26 → ℝ) (h : Integrable a) (h' : Integrable b) : Integrable fun x => a x + b x := h.add h'
  have k' (a b : Config 26 → ℝ) (h : Integrable a) (h' : Integrable b) : Integrable fun x => a x - b x := h.sub h'
  simp (disch := repeat' with_reducible first | exact i0 | apply i1 | apply i2 | apply k | apply k' | apply Integrable.const_mul) only [← integral_add, ← integral_const_mul, ← integral_sub]
  refine ic (X := Config 26) fun x => ?_
  --> x : Config 26  ⊢ (long)
  rw [sum_by_spin 13]; simp only [sum_range_succ, sum_range_zero]; ring
def Lf (ψ : Config 26 → ℝ) (q : (Space → ℝ) → ℝ) (Q : ℝ) : Prop := ∃ R : Fin 26 → ℝ, (∀ i, (Slice.one i).Lifts ψ q (R i)) ∧ ∑ i, R i = Q
variable {q r : (Space → ℝ) → ℝ} {Q R : ℝ}
theorem Lf.add : Lf ψ q Q → Lf ψ r R → Lf ψ (fun u => q u + r u) (Q + R) := fun ⟨_, h, e⟩ ⟨_, h', e'⟩ =>
  ⟨_, fun i => (h i).add (h' i), by rw [sum_add_distrib, e, e']⟩
theorem Lf.mul (c : ℝ) : Lf ψ q Q → Lf ψ (fun u => c * q u) (c * Q) := fun ⟨_, h, e⟩ => ⟨_, fun i => (h i).const_mul c, by rw [← mul_sum, e]⟩
theorem Lf.sum {q : ℕ → (Space → ℝ) → ℝ} {Q : ℕ → ℝ} (n) (h : ∀ i, Lf ψ (q i) (Q i)) : Lf ψ (fun u => ∑ i ∈ range n, q i u) (∑ i ∈ range n, Q i) := by
  induction n with
  --> ⊢ Lf ψ (fun u => ∑ i ∈ range 0, q i u) (∑ i ∈ range 0, Q i)
  | zero => exact ⟨fun _ => 0, fun i => Slice.Lifts.zero, by simp⟩
  --> ih : Lf ψ (fun u => ∑ i ∈ range n, q i u) (∑ i ∈ range n, Q i)
  --> ⊢ Lf ψ (fun u => ∑ i ∈ range (n + 1), q i u) (∑ i ∈ range (n + 1), Q i)
  | succ n ih => simpa only [sum_range_succ] using ih.add (h n)
theorem Lf.le (hψ : Test ψ) : Lf ψ q Q → Lf ψ r R → (∀ u, Trial u → q u ≤ r u) → Q ≤ R := fun ⟨_, h, e⟩ ⟨_, h', e'⟩ l =>
  e ▸ e' ▸ sum_le_sum fun i _ => (h i).le (h' i) fun x => l _ ((Slice.one i).test hψ x).trial
theorem lfG (hψ : Test ψ) (hP : Pauli 13 ψ) (hf : Trial f) (hg : Trial g) : Lf ψ (fun u => ip f u * ip g u) (Gm (embed 13 ψ) f g) :=
  ⟨_, fun i => (Slice.one i).lifts_overlaps hψ.trial.rapid (f := f) (g := g) (by fun_prop) (by fun_prop), by
    --> ⊢ ∑ i, (Slice.one i).rdm ψ f g = Gm (embed 13 ψ) f g
    rw [sum_by_spin 13]; /-> ⊢ ∑ s ∈ range 2, ∑ i with spin 13 i = s, (Slice.one i).rdm ψ f g = Gm (embed 13 ψ) f g -/ simp [Gm, inner_destroy₁ _ hP hψ.trial.rapid hf.rapid hg.rapid, spinRdm₁]⟩
theorem lfP (hψ : Test ψ) (hf : Weight f) : Lf ψ (PE f) (∫ x, (∑ i, f (x i)) * ψ x ^ 2) :=
  ⟨fun i => ∫ x, f (x i) * ψ x ^ 2, fun i => (Slice.one i).lifts_mean hψ.trial.rapid hf, by simp only [sum_mul]; /-> ⊢ ∑ x, ∫ (x_1 : Config 26), f (x_1 x) * ψ x_1 ^ 2 = ∫ (x : Config 26), ∑ i, f (x i) * ψ x ^ 2 -/ rw [integral_finsetSum _ fun i _ => by fun_prop]⟩
theorem lfK (hψ : Test ψ) : Lf ψ KE (∑ i, (∫ x, gradSqOf i ψ x) / 2) :=
  ⟨_, fun i => by have := (lifts_gradSq hψ i (w := fun _ => 1) (by fun_prop)).div_const 2; simp only [one_mul] at this; exact this, rfl⟩
def QF (n : ℕ) (M : ℕ → ℕ → ℝ) (F : ℕ → (Space → ℝ)) (u : (Space → ℝ)) : ℝ := ∑ a ∈ range n, ∑ b ∈ range n, M a b * (ip (F a) u * ip (F b) u)
theorem lfQ (hψ : Test ψ) (hP : Pauli 13 ψ) (hF : ∀ i, Trial (F i)) (n M) : Lf ψ (QF n M F) (∑ a ∈ range n, ∑ b ∈ range n, M a b * Gm (embed 13 ψ) (F a) (F b)) :=
  .sum n fun a => .sum n fun b => (lfG hψ hP (hF a) (hF b)).mul _

end Z
end
end

-- Module Gau
section
noncomputable section
open MeasureTheory Finset QM Numerics
open Real
set_option maxHeartbeats 1000000
namespace Z
variable {f g u v : (Space → ℝ)} {a b p q : ℝ} {A B P Q : Space}
theorem odd0 (p : ℝ) (t : ℕ) (h : t % 2 = 1) : qm_gauss_derivative t p 0 = 0 := by
  induction t using Nat.strong_induction_on with | _ t ih =>
  rw [qm_gauss_derivative]; split_ifs
  · omega
  · simp
  · simp [ih (t - 2) (by omega) (by omega)]
theorem hg_eq (hp : 0 < p) (hq : 0 < q) (t u v) : ∫ x, exp (-q * ‖x - Q‖ ^ 2) * hermiteGauss p ![t, u, v] (P - x) =
    hg p q (P 0 - Q 0) (P 1 - Q 1) (P 2 - Q 2) t u v := by
  rw [hermiteGauss_gaussian hp hq.le]; /-> ⊢ √(π / (p + q)) ^ 3 * hermiteGauss (p * q / (p + q)) ![t, u, v] (P - Q) = … -/ simp [hg, hermiteGauss, Fin.prod_univ_three, nsq]
theorem gg (h : 0 < a + b) (x : Space) : exp (-a * ‖x - A‖ ^ 2) * exp (-b * ‖x - B‖ ^ 2) =
    exp (-(a * b / (a + b)) * ‖A - B‖ ^ 2) * exp (-(a + b) * ‖x - productCentre a A b B‖ ^ 2) := by
  simp only [← exp_add, nsq]; congr 1; simp [productCentre]; field_simp; ring
theorem lap_gauss (x : Space) : lap (gto b A 0) x = (4 * b ^ 2 * ‖x - A‖ ^ 2 - 6 * b) * exp (-b * ‖x - A‖ ^ 2) := by
  rw [lap_gto]; simp [gto, Fin.sum_univ_three, Fin.prod_univ_three, nsq]; ring
theorem lp_gto (h : 0 < a) (A l) : Lp (gto a A l) (lap (gto a A l)) :=
  lp_of (by fun_prop (disch := assumption)) (fun _ => by fun_prop (disch := assumption)) (by fun_prop (disch := assumption))
theorem Lp.ims (h : Lp f g) (hu : Trial u) : KE (fun x => f x * u x) = (∫ x, f x ^ 2 * gradSq u x) / 2 - PE (fun x => f x * g x) u / 2 := by
  have t := h.t
  --> t : Trial f
  have e := h.e (fun x => f x * (u x * u x)) (by fun_prop)
  --> e : (form₁ (fun x => 0) f fun x => f x * (u x * u x)) = (-ip g fun x => f x * (u x * u x)) / 2
  have e2 : ip g (fun x => f x * (u x * u x)) = PE (fun x => f x * g x) u := ic fun x => by ring
  rw [sub_eq_add_neg, ← neg_div, ← e2, ← e, KE, ← integral_div, ← integral_div, form₁, ← integral_add (by unfold gradSq; fun_prop) (by
    --> ⊢ Integrable (fun x => ∑ k, pd (unit k) f x * pd (unit k) (fun x => f x * (u x * u x)) x / 2 + 0 * (f x * (f x * (u x * u x)))) volume
    have w : Trial fun x => f x * (u x * u x) := by fun_prop
    simp only [zero_mul, add_zero]; generalize (fun x => f x * (u x * u x)) = g at w; /-> h : Lp f g✝;  e : (form₁ (fun x => 0) f fun x => f x * (u x * u x)) = (-ip g✝ fun x => f x * (u x * u x)) / 2;  e2 : (ip g✝ fun x => f x * (u x * u x)) = PE (fun x => f x * g✝ x) u;  w : Trial g  ⊢ Integrable (fun x => ∑ k, pd (unit k) f x * pd (unit k) g x / 2) volume -/ fun_prop)]
  --> ⊢ ∫ (a : Space), gradSq (fun x => f x * u x) a / 2 = ∫ (a : Space), f a ^ 2 * gradSq u a / 2 + (∑ k, pd (unit k) f a * pd (unit k) (fun x => f x * (u x * u x)) a / 2 + 0 * (f a * (f a * (u a * u a))))
  refine integral_congr_ae ?_
  --> ⊢ (fun a => gradSq (fun x => f x * u x) a / 2) =ᵐ[volume] fun a => …
  filter_upwards [t.ae_differentiableAt, hu.ae_differentiableAt] with x h1 h2
  --> x : Space;  h1 : DifferentiableAt ℝ f x;  h2 : DifferentiableAt ℝ u x
  --> ⊢ gradSq (fun x => f x * u x) x / 2 = f x ^ 2 * gradSq u x / 2 + (∑ k, pd (unit k) f x * pd (unit k) (fun x => f x * (u x * u x)) x / 2 + 0 * (f x * (f x * (u x * u x))))
  simp (disch := fun_prop) only [gradSq, pd_mul, Fin.sum_univ_three]; ring
theorem Lp.win (h : Lp f g) (hu : Trial u) (ha : 0 < a) (A : Space) (n : ℕ) :
    PE (fun x => f x ^ 2 * (a * (n + 3 / 2) - a ^ 2 / 2 * ‖x - A‖ ^ 2) + f x * g x / 2) u ≤ (∫ x, f x ^ 2 * gradSq u x) / 2 +
      ∑ i ∈ range n, ∑ j ∈ range (n - i), ∑ k ∈ range (n - i - j), a * (n - i - j - k) * ip (fun x => oscillatorState (fun _ => a) A ![i, j, k] x * f x) u ^ 2 := by
  have t := h.t; have l := h.l
  --> t : Trial f;  l : Trial g
  have o := oscillator_shells ha A n (f := fun x => f x * u x) (by fun_prop)
  --> o : (a * (↑n + 3 / 2) * ∫ (x : Space), (f x * u x) ^ 2) - ∑ m ∈ shellsBelow n, a * (↑n - ↑(m 0) - ↑(m 1) - ↑(m 2)) * (∫ (x : Space), oscillatorState (fun x => a) A m x * (f x * u x)) ^ 2 ≤ form₁ (fun x => a ^ 2 / 2 * ‖x - A‖ ^ 2) (fun x => f x * u x) fun x => f x * u x
  rw [form₁_self (by fun_prop) (by fun_prop), sum_shellsBelow] at o
  --> o : … - ∑ i ∈ range n, ∑ j ∈ range (n - i), ∑ k ∈ range (n - i - j), a * (↑n - ↑(![i, j, k] 0) - ↑(![i, j, k] 1) - ↑(![i, j, k] 2)) * (∫ (x : Space), oscillatorState (fun x => a) A ![i, j, k] x * (f x * u x)) ^ 2 ≤ (∫ (x : Space), gradSq (fun x => f x * u x) x) / 2 + ∫ (x : Space), a ^ 2 / 2 * ‖x - A‖ ^ 2 * (f x * u x) ^ 2
  have i := h.ims hu
  --> i : (KE fun x => f x * u x) = (∫ (x : Space), f x ^ 2 * gradSq u x) / 2 - PE (fun x => f x * g x) u / 2
  have e : PE (fun x => f x ^ 2 * (a * (n + 3 / 2) - a ^ 2 / 2 * ‖x - A‖ ^ 2) + f x * g x / 2) u =
      ∫ x, a * (n + 3 / 2) * (f x * u x) ^ 2 - a ^ 2 / 2 * ‖x - A‖ ^ 2 * (f x * u x) ^ 2 + f x * g x * u x ^ 2 / 2 := ic fun x => by ring
  rw [e]; splt
  --> ⊢ ((a * (↑n + 3 / 2) * ∫ (a : Space), (f a * u a) ^ 2) - ∫ (a_1 : Space), a ^ 2 / 2 * ‖a_1 - A‖ ^ 2 * (f a_1 * u a_1) ^ 2) + (∫ (a : Space), f a * g a * u a ^ 2) / 2 ≤ …
  simp only [KE, PE, ip, mul_assoc, Matrix.cons_val] at o i ⊢
  --> o : a * ((↑n + 3 / 2) * ∫ (x : Space), (f x * u x) ^ 2) - ∑ x ∈ range n, ∑ x_1 ∈ range (n - x), ∑ k ∈ range (n - x - x_1), a * ((↑n - ↑x - ↑x_1 - ↑k) * (∫ (x_2 : Space), oscillatorState (fun x => a) A ![x, x_1, k] x_2 * (f x_2 * u x_2)) ^ 2) ≤ … + ∫ (x : Space), a ^ 2 / 2 * (‖x - A‖ ^ 2 * (f x * u x) ^ 2)
  --> i : (∫ (x : Space), gradSq (fun x => f x * u x) x) / 2 = … - (∫ (x : Space), f x * (g x * u x ^ 2)) / 2
  --> ⊢ (a * ((↑n + 3 / 2) * ∫ (a : Space), (f a * u a) ^ 2) - ∫ (a_1 : Space), a ^ 2 / 2 * (‖a_1 - A‖ ^ 2 * (f a_1 * u a_1) ^ 2)) + (∫ (a : Space), f a * (g a * u a ^ 2)) / 2 ≤ … + ∑ x ∈ range n, ∑ x_1 ∈ range (n - x), ∑ x_2 ∈ range (n - x - x_1), a * ((↑n - ↑x - ↑x_1 - ↑x_2) * (∫ (x_3 : Space), oscillatorState (fun x => a) A ![x, x_1, x_2] x_3 * (f x_3 * u x_3)) ^ 2)
  linarith
theorem osc_eq (a b : ℝ) (A x : Space) (m : Fin 3 → ℕ) : oscillatorState (fun _ => a) A m x * gto (b - a / 2) A 0 x =
    ∑ i ∈ range (m 0 + 1), ∑ j ∈ range (m 1 + 1), ∑ k ∈ range (m 2 + 1),
      qm_oscillator a (m 0) i * qm_oscillator a (m 1) j * qm_oscillator a (m 2) k * gto b A ![i, j, k] x := by
  simp only [oscillatorState, Fin.prod_univ_three, oscillatorMode_eq]
  --> ⊢ (((∑ j ∈ range (m 0 + 1), qm_oscillator a (m 0) j * ((x.ofLp 0 - A.ofLp 0) ^ j * rexp (-(a / 2) * (x.ofLp 0 - A.ofLp 0) ^ 2))) * ∑ j ∈ range (m 1 + 1), qm_oscillator a (m 1) j * ((x.ofLp 1 - A.ofLp 1) ^ j * rexp (-(a / 2) * (x.ofLp 1 - A.ofLp 1) ^ 2))) * ∑ j ∈ range (m 2 + 1), qm_oscillator a (m 2) j * ((x.ofLp 2 - A.ofLp 2) ^ j * rexp (-(a / 2) * (x.ofLp 2 - A.ofLp 2) ^ 2))) * gto (b - a / 2) A 0 x = …
  rw [sum_mul_sum]; simp only [sum_mul]; simp only [mul_sum, sum_mul]
  --> ⊢ ∑ x_1 ∈ range (m 0 + 1), ∑ x_2 ∈ range (m 1 + 1), ∑ i ∈ range (m 2 + 1), qm_oscillator a (m 0) x_1 * ((x.ofLp 0 - A.ofLp 0) ^ x_1 * …) * (qm_oscillator a (m 1) x_2 * ((x.ofLp 1 - A.ofLp 1) ^ x_2 * …)) * (qm_oscillator a (m 2) i * ((x.ofLp 2 - A.ofLp 2) ^ i * …)) * gto (b - a / 2) A 0 x = …
  refine sc fun i _ => sc fun j _ => sc fun k _ => ?_
  --> i : ℕ;  x✝² : i < m 0 + 1;  j : ℕ;  x✝¹ : j < m 1 + 1;  k : ℕ;  x✝ : k < m 2 + 1
  --> ⊢ qm_oscillator a (m 0) i * ((x.ofLp 0 - A.ofLp 0) ^ i * …) * (qm_oscillator a (m 1) j * ((x.ofLp 1 - A.ofLp 1) ^ j * …)) * (qm_oscillator a (m 2) k * ((x.ofLp 2 - A.ofLp 2) ^ k * …)) * gto (b - a / 2) A 0 x = …
  have : exp (-b * ‖x - A‖ ^ 2) = exp (-(a / 2) * (x 0 - A 0) ^ 2) * exp (-(a / 2) * (x 1 - A 1) ^ 2) * exp (-(a / 2) * (x 2 - A 2) ^ 2) * exp (-(b - a / 2) * ‖x - A‖ ^ 2) := by
    simp only [← exp_add, nsq]; simp; /-> ⊢ -(b * ((x.ofLp 0 - A.ofLp 0) ^ 2 + (x.ofLp 1 - A.ofLp 1) ^ 2 + (x.ofLp 2 - A.ofLp 2) ^ 2)) = -(a / 2 * (x.ofLp 0 - A.ofLp 0) ^ 2) + -(a / 2 * (x.ofLp 1 - A.ofLp 1) ^ 2) + -(a / 2 * (x.ofLp 2 - A.ofLp 2) ^ 2) + (a / 2 - b) * ((x.ofLp 0 - A.ofLp 0) ^ 2 + (x.ofLp 1 - A.ofLp 1) ^ 2 + (x.ofLp 2 - A.ofLp 2) ^ 2) -/ ring
  simp only [gto, this, Fin.prod_univ_three, Matrix.cons_val, Pi.zero_apply]; /-> ⊢ … * ((x.ofLp 0 - A.ofLp 0) ^ 0 * (x.ofLp 1 - A.ofLp 1) ^ 0 * (x.ofLp 2 - A.ofLp 2) ^ 0 * rexp (-(b - a / 2) * ‖x - A‖ ^ 2)) = … * ((x.ofLp 0 - A.ofLp 0) ^ i * (x.ofLp 1 - A.ofLp 1) ^ j * (x.ofLp 2 - A.ofLp 2) ^ k * (rexp (-(a / 2) * (x.ofLp 0 - A.ofLp 0) ^ 2) * rexp (-(a / 2) * (x.ofLp 1 - A.ofLp 1) ^ 2) * rexp (-(a / 2) * (x.ofLp 2 - A.ofLp 2) ^ 2) * rexp (-(b - a / 2) * ‖x - A‖ ^ 2))) -/ ring
theorem gen_pot (hp : 0 < a + b) (hv : Weight v) (l m : Fin 3 → ℕ) (E : ℕ → ℕ → ℕ → ℕ → ℝ) (M : ℕ → ℕ → ℕ → ℝ)
    (hE : ∀ (d : Fin 3) t, E d (l d) (m d) t = qm_product a (A d) (l d) b (B d) (m d) t)
    (hM : ∀ t u w, t + u + w ≤ l 0 + l 1 + l 2 + (m 0 + m 1 + m 2) → M t u w = ∫ x, v x * hermiteGauss (a + b) ![t, u, w] (productCentre a A b B - x)) :
    ∑ t ∈ range (l 0 + m 0 + 1), E 0 (l 0) (m 0) t * ∑ u ∈ range (l 1 + m 1 + 1), E 1 (l 1) (m 1) u * ∑ w ∈ range (l 2 + m 2 + 1), E 2 (l 2) (m 2) w * M t u w =
      ip (fun x => v x * gto a A l x) (gto b B m) := by
  simp only [ip, mul_assoc]; rw [gto_potential hp hv]
  --> ⊢ … = hermiteSum a A l b B m fun t => ∫ (x : Space), v x * hermiteGauss (a + b) t (productCentre a A b B - x)
  exact sc fun t ht => congrArg₂ _ (hE 0 t) <| sc fun u hu => congrArg₂ _ (hE 1 u) <| sc fun w hw => congrArg₂ _ (hE 2 w) (hM _ _ _ (by omega))
theorem hfast (hp : 0 < p) (hq : 0 < q) (y Y z Z : ℝ) (t u v : ℕ) :
    hpre p q (y - Y) (z - Z) * hpo (1 / (-1 / (2 * p) + -1 / (2 * q))) y Y z Z t u v = hg p q 0 (y - Y) (z - Z) t u v := by
  have d0 (a x) : qm_gauss_derivative 0 a x = 1 := by rw [qm_gauss_derivative]; /-> ⊢ (if 0 = 0 then 1 else -2 * a * if 0 = 1 then x else x * qm_gauss_derivative (0 - 1) a x + ↑(0 - 1) * qm_gauss_derivative (0 - 2) a x) = 1 -/ simp
  have d1 (a x) : qm_gauss_derivative 1 a x = -2 * a * x := by rw [qm_gauss_derivative]; /-> ⊢ (if 1 = 0 then 1 else -2 * a * if 1 = 1 then x else x * qm_gauss_derivative (1 - 1) a x + ↑(1 - 1) * qm_gauss_derivative (1 - 2) a x) = -2 * a * x -/ simp
  have d2 (t a x) : qm_gauss_derivative (t + 2) a x = -2 * a * (x * qm_gauss_derivative (t + 1) a x + (t + 1) * qm_gauss_derivative t a x) := by rw [qm_gauss_derivative]; /-> ⊢ (if t + 2 = 0 then 1 else -2 * a * if t + 2 = 1 then x else x * qm_gauss_derivative (t + 2 - 1) a x + ↑(t + 2 - 1) * qm_gauss_derivative (t + 2 - 2) a x) = … -/ simp
  have ex (t b) : hx t b = qm_gauss_derivative t (-b / 2) 0 := by
    unfold hx; /-> ⊢ (if t = 2 then b else if t = 4 then 3 * b * b else qm_gauss_derivative t (-b / 2) 0) = qm_gauss_derivative t (-b / 2) 0 -/ split_ifs with h h <;> simp [h, d0, d1, d2] <;> ring
  have em (t b x) : hm t b x = qm_gauss_derivative t (-b / 2) x := by
    unfold hm; split_ifs with h h
    --> h : t = 1  ⊢ b * x = qm_gauss_derivative t (-b / 2) x
    · rw [h, d1]; /-> ⊢ b * x = -2 * (-b / 2) * x -/ ring
    --> h✝ : ¬t = 1;  h : 1 < t ∧ t < 6  ⊢ hmm t b (b * x) = qm_gauss_derivative t (-b / 2) x
    · obtain ⟨a, b⟩ := h; /-> h : ¬t = 1;  a : 1 < t;  b : t < 6  ⊢ hmm t b✝ (b✝ * x) = qm_gauss_derivative t (-b✝ / 2) x -/ interval_cases t <;> simp [hmm, d0, d1, d2] <;> ring
    --> h✝ : ¬t = 1;  h : ¬(1 < t ∧ t < 6)
    --> ⊢ qm_gauss_derivative t (-b / 2) x = qm_gauss_derivative t (-b / 2) x
    · rfl
  have e : -(1 / (-1 / (2 * p) + -1 / (2 * q))) / 2 = p * q / (p + q) := by
    rw [show -1 / (2 * p) + -1 / (2 * q) = -((p + q) / (2 * p * q)) by field_simp; ring]; /-> ⊢ -(1 / -((p + q) / (2 * p * q))) / 2 = p * q / (p + q) -/ field_simp
  simp only [hpo, hyz, ex, em, e, hpre, hg, mul_one_div, pow_succ _ 2]
  rw [sq_sqrt (by positivity)]; simp only [sq, mul_zero, zero_add]
  split_ifs <;> subst_vars <;> (try simp only [d0]) <;> ring

end Z
end
end

-- Module Bas_A
def Bas_A.Facts : Prop :=
  (∀ «s» : ℕ, «s» < (Numerics.«ns_A») → ((0 : ℝ) < (Numerics.«sa_A» «s»))) ∧
  (∀ «n» : ℕ, «n» < (Numerics.«N_A») → (((Numerics.«ps_A» «n») < (Numerics.«ns_A»)) ∧ ((((Numerics.«pl_A» «n» (0 : ℕ)) + (Numerics.«pl_A» «n» (1 : ℕ))) + (Numerics.«pl_A» «n» (2 : ℕ))) ≤ (Numerics.«sd_A» (Numerics.«ps_A» «n»))))) ∧
  (∀ «k» : ℕ, «k» < (Numerics.«nt_A») → ((0 : ℝ) < (Numerics.«ta_A» «k»))) ∧
  True
section
noncomputable section
open MeasureTheory Finset QM Numerics
open Real
set_option maxHeartbeats 1000000
namespace Z
def g_A (n : ℕ) : (Space → ℝ) := gto (sa_A (ps_A n)) (ctr (sA_A (ps_A n))) fun k => pl_A n k
def gq_A (n q : ℕ) : (Space → ℝ) := gto (sa_A (ps_A n)) (ctr (sA_A (ps_A n))) fun k => ll_A n q k
def L_A (n : ℕ) : (Space → ℝ) := cb 7 (lc_A n) (gq_A n)
def v_A : (Space → ℝ) := cb nt_A tc_A fun k x => exp (-ta_A k * ‖x - ctr (tA_A k)‖ ^ 2)
def E_A (n : ℕ) : (Space → ℝ) := fun x => al_A n * g_A (n % N_A) x + be_A n * L_A (n % N_A) x + ga_A n * (v_A x * g_A (n % N_A) x)
theorem gq0_A (n) : gq_A n 0 = g_A n := by simp [gq_A, g_A, ll_A]
theorem okk_A {a e i j k : ℕ} (h : ok_A a e i j k = 1) (c : ℝ) (x) :
    cb N_A (fun n => if ix_A a e i j k = n then c else 0) g_A x = c * gto (ex e) (ctr a) ![i, j, k] x := by
  simp only [ok_A, ite_eq_left_iff, zero_ne_one, imp_false, not_not] at h
  --> h : ix_A a e i j k < N_A ∧ sA_A (ps_A (ix_A a e i j k)) = a ∧ se_A (ps_A (ix_A a e i j k)) = e ∧ pl_A (ix_A a e i j k) 0 = i ∧ pl_A (ix_A a e i j k) 1 = j ∧ pl_A (ix_A a e i j k) 2 = k
  obtain ⟨h0, h1, h2, h3, h4, h5⟩ := h
  --> h0 : ix_A a e i j k < N_A;  h1 : sA_A (ps_A (ix_A a e i j k)) = a
  --> h2 : se_A (ps_A (ix_A a e i j k)) = e;  h3 : pl_A (ix_A a e i j k) 0 = i
  --> h4 : pl_A (ix_A a e i j k) 1 = j;  h5 : pl_A (ix_A a e i j k) 2 = k
  simp [cb, h0, g_A, gto, Fin.prod_univ_three, sa_A, h1, h2, h3, h4, h5]
variable (H : Bas_A.Facts) {n m s r : ℕ}
include H
theorem apos_A (h : n < N_A) : 0 < sa_A (ps_A n) := H.1 _ (H.2.1 n h).1
theorem tq_A (h : n < N_A) (q) : Trial (gq_A n q) := (lp_gto (apos_A H h) _ _).t
theorem tg_A : ∀ n < N_A, Trial (g_A n) := fun n h => (lp_gto (apos_A H h) _ _).t
theorem tv_A : Trial v_A := trial_cb (fun k hk => by have := H.2.2.1 k hk; fun_prop (disch := assumption)) _
theorem lpg_A : ∀ n < N_A, Lp (g_A n) (L_A n) := fun n h => by
  --> ⊢ Lp (g_A n) (L_A n)
  have : L_A n = lap (g_A n) := by
    ext x; rw [g_A, lap_gto]
    --> x : Space
    --> ⊢ L_A n x = (fun x => ∑ k, (↑(pl_A n ↑k) * (↑(pl_A n ↑k) - 1) * gto (sa_A (ps_A n)) (ctr (sA_A (ps_A n))) (Function.update (fun k => pl_A n ↑k) k (pl_A n ↑k - 2)) x - 2 * sa_A (ps_A n) * (2 * ↑(pl_A n ↑k) + 1) * gto (sa_A (ps_A n)) (ctr (sA_A (ps_A n))) (fun k => pl_A n ↑k) x + 4 * sa_A (ps_A n) ^ 2 * gto (sa_A (ps_A n)) (ctr (sA_A (ps_A n))) (Function.update (fun k => pl_A n ↑k) k (pl_A n ↑k + 2)) x)) x
    simp [L_A, cb, sum_range_succ, Fin.sum_univ_three, gq_A, gto, Fin.prod_univ_three, ll_A, lc_A]; ring
  rw [this]; /-> ⊢ Lp (g_A n) (lap (g_A n)) -/ exact lp_gto (apos_A H h) _ _
theorem tE_A : ∀ n < 3 * N_A, Trial (E_A n) := fun n h => by
  --> ⊢ Trial (E_A n)
  obtain ⟨a, b, -⟩ := lpg_A H (n % N_A) (Nat.mod_lt _ (by omega))
  --> a : Trial (g_A (n % N_A));  b : Trial (L_A (n % N_A))
  have := tv_A H
  --> this : Trial v_A
  unfold E_A; /-> ⊢ Trial fun x => al_A n * g_A (n % N_A) x + be_A n * L_A (n % N_A) x + ga_A n * (v_A x * g_A (n % N_A) x) -/ fun_prop
theorem llb_A (h : n < N_A) (q) : ll_A n q 0 + ll_A n q 1 + ll_A n q 2 ≤ sd_A (ps_A n) + 2 := by
  have := (H.2.1 n h).2
  --> this : pl_A n 0 + pl_A n 1 + pl_A n 2 ≤ sd_A (ps_A n)
  unfold ll_A; /-> ⊢ (((if q = 0 + 1 then pl_A n 0 + 2 else if q = 0 + 4 then pl_A n 0 - 2 else pl_A n 0) + if q = 1 + 1 then pl_A n 1 + 2 else if q = 1 + 4 then pl_A n 1 - 2 else pl_A n 1) + if q = 2 + 1 then pl_A n 2 + 2 else if q = 2 + 4 then pl_A n 2 - 2 else pl_A n 2) ≤ sd_A (ps_A n) + 2 -/ split_ifs <;> omega
theorem llb'_A (h : n < N_A) (q) (d : Fin 3) : ll_A n q d ≤ sd_A (ps_A n) + 2 := by
  have := llb_A H h q
  --> this : ll_A n q 0 + ll_A n q 1 + ll_A n q 2 ≤ sd_A (ps_A n) + 2
  fin_cases d <;> dsimp only <;> omega
theorem oo_eq_A (hn : n < N_A) (hm : m < N_A) (p q) : oo_A n p m q = ip (gq_A n p) (gq_A m q) := by
  rw [ip, gq_A, gq_A, gto_overlap (add_pos (apos_A H hn) (apos_A H hm)), oo_A, prod_range]
  --> ⊢ ∏ i, Ov_A (ps_A n) (ps_A m) (↑i) (ll_A n p ↑i) (ll_A m q ↑i) = ∏ k, qm_overlap (sa_A (ps_A n)) ((ctr (sA_A (ps_A n))).ofLp k) (ll_A n p ↑k) (sa_A (ps_A m)) ((ctr (sA_A (ps_A m))).ofLp k) (ll_A m q ↑k)
  simp [Ov_A, llb'_A H hn, llb'_A H hm, ctr_apply]
theorem Ep_eq_A (hn : n < N_A) (hm : m < N_A) (q) (d : Fin 3) (t) : Ep_A (ps_A n) (ps_A m) d (pl_A n d) (ll_A m q d) t =
    qm_product (sa_A (ps_A n)) (ctr (sA_A (ps_A n)) d) (pl_A n d) (sa_A (ps_A m)) (ctr (sA_A (ps_A m)) d) (ll_A m q d) t := by
  have := (H.2.1 n hn).2
  --> this : pl_A n 0 + pl_A n 1 + pl_A n 2 ≤ sd_A (ps_A n)
  rw [Ep_A, if_pos ⟨by fin_cases d <;> dsimp only <;> omega, llb'_A H hm q d⟩, ctr_apply, ctr_apply]
theorem v1_eq_A (hn : n < N_A) (hm : m < N_A) (q) : v1_A n m q = ip (fun x => v_A x * g_A n x) (gq_A m q) := by
  have hp := add_pos (apos_A H hn) (apos_A H hm)
  --> hp : 0 < sa_A (ps_A n) + sa_A (ps_A m)
  have tv := tv_A H
  --> tv : Trial v_A
  refine gen_pot hp (by fun_prop) (fun k => pl_A n k) (fun k => ll_A m q k) (Ep_A (ps_A n) (ps_A m)) (M1_A (ps_A n) (ps_A m)) (Ep_eq_A H hn hm q) fun t u w h => ?_
  --> t u w : ℕ
  --> h : t + u + w ≤ pl_A n ↑0 + pl_A n ↑1 + pl_A n ↑2 + (ll_A m q ↑0 + ll_A m q ↑1 + ll_A m q ↑2)
  --> ⊢ M1_A (ps_A n) (ps_A m) t u w = ∫ (x : Space), v_A x * hermiteGauss (sa_A (ps_A n) + sa_A (ps_A m)) ![t, u, w] (productCentre (sa_A (ps_A n)) (ctr (sA_A (ps_A n))) (sa_A (ps_A m)) (ctr (sA_A (ps_A m))) - x)
  have b1 := (H.2.1 n hn).2; have b2 := llb_A H hm q
  --> b1 : pl_A n 0 + pl_A n 1 + pl_A n 2 ≤ sd_A (ps_A n)
  --> b2 : ll_A m q 0 + ll_A m q 1 + ll_A m q 2 ≤ sd_A (ps_A m) + 2
  simp at h
  --> h : t + u + w ≤ pl_A n 0 + pl_A n 1 + pl_A n 2 + (ll_A m q 0 + ll_A m q 1 + ll_A m q 2)
  simp only [v_A, cb, sum_mul, mul_assoc]
  --> ⊢ M1_A (ps_A n) (ps_A m) t u w = ∫ (x : Space), ∑ x_1 ∈ range nt_A, tc_A x_1 * (rexp (-ta_A x_1 * ‖x - ctr (tA_A x_1)‖ ^ 2) * …)
  rw [isum fun k hk => by have := H.2.2.1 k hk; /-> k : ℕ;  hk : k < nt_A;  this : 0 < ta_A k  ⊢ Integrable (fun x => tc_A k * (rexp (-ta_A k * ‖x - ctr (tA_A k)‖ ^ 2) * …)) volume -/ fun_prop (disch := assumption)]
  --> ⊢ M1_A (ps_A n) (ps_A m) t u w = ∑ i ∈ range nt_A, ∫ (x : Space), tc_A i * (rexp (-ta_A i * ‖x - ctr (tA_A i)‖ ^ 2) * …)
  simp only [integral_const_mul]
  --> ⊢ M1_A (ps_A n) (ps_A m) t u w = ∑ x ∈ range nt_A, tc_A x * ∫ (a : Space), rexp (-ta_A x * ‖a - ctr (tA_A x)‖ ^ 2) * hermiteGauss (sa_A (ps_A n) + sa_A (ps_A m)) ![t, u, w] (… - a)
  rw [sc fun k hk => congrArg (tc_A k * ·) (hg_eq hp (H.2.2.1 k hk) t u w)]
  have c0 (a) : cx a 0 = 0 := by simp [cx]
  rw [M1_A]; split_ifs with o
  --> o : t % 2 = 1  ⊢ (long)
  · simp [hg, productCentre, ctr_apply, c0, odd0 _ _ o]
  --> o : ¬t % 2 = 1  ⊢ (long)
  · simp only [M1t_A, show 2 * (t / 2) = t by omega]; rw [if_neg (by omega)]
    refine sc fun k hk => ?_
    --> k : ℕ;  hk : k < nt_A  ⊢ (long)
    rw [K1_A, mul_assoc, i1_A, pp_A, hfast hp (H.2.2.1 k hk)]
    simp [productCentre, ctr_apply, c0, PC_A, Q1_A]
theorem v2_eq_A (hn : n < N_A) (hm : m < N_A) (le : ps_A m ≤ ps_A n) : v2_A n m 0 = ip (fun x => v_A x * g_A n x) (fun x => v_A x * g_A m x) := by
  have hp := add_pos (apos_A H hn) (apos_A H hm)
  --> hp : 0 < sa_A (ps_A n) + sa_A (ps_A m)
  have tv := tv_A H
  --> tv : Trial v_A
  refine Eq.trans (b := ip (fun x => v_A x * v_A x * g_A n x) (gq_A m 0)) ?_ (ic fun x => by rw [gq0_A]; /-> x : Space  ⊢ (fun x => v_A x * v_A x * g_A n x) x * g_A m x = (fun x => v_A x * g_A n x) x * (fun x => v_A x * g_A m x) x -/ ring)
  --> ⊢ v2_A n m 0 = ip (fun x => v_A x * v_A x * g_A n x) (gq_A m 0)
  refine gen_pot (v := fun x => v_A x * v_A x) hp (by fun_prop) (fun k => pl_A n k) (fun k => ll_A m 0 k) (Ep_A (ps_A n) (ps_A m)) (M2_A (ps_A n) (ps_A m)) (Ep_eq_A H hn hm 0) fun t u w h => ?_
  --> t u w : ℕ
  --> h : t + u + w ≤ pl_A n ↑0 + pl_A n ↑1 + pl_A n ↑2 + (ll_A m 0 ↑0 + ll_A m 0 ↑1 + ll_A m 0 ↑2)
  --> ⊢ M2_A (ps_A n) (ps_A m) t u w = ∫ (x : Space), v_A x * v_A x * hermiteGauss (sa_A (ps_A n) + sa_A (ps_A m)) ![t, u, w] (productCentre (sa_A (ps_A n)) (ctr (sA_A (ps_A n))) (sa_A (ps_A m)) (ctr (sA_A (ps_A m))) - x)
  have b1 := (H.2.1 n hn).2; have b2 := (H.2.1 m hm).2
  --> b1 : pl_A n 0 + pl_A n 1 + pl_A n 2 ≤ sd_A (ps_A n)
  --> b2 : pl_A m 0 + pl_A m 1 + pl_A m 2 ≤ sd_A (ps_A m)
  simp [ll_A] at h
  --> h : t + u + w ≤ pl_A n 0 + pl_A n 1 + pl_A n 2 + (pl_A m 0 + pl_A m 1 + pl_A m 2)
  have qp (k) (hk : k < nt_A) (j) (hj : j < k + 1) : 0 < q2_A k j := add_pos (H.2.2.1 k hk) (H.2.2.1 j (by omega))
  have e (x) : v_A x * v_A x = ∑ k ∈ range nt_A, ∑ j ∈ range (k + 1), c2_A k j * exp (-q2_A k j * ‖x - productCentre (ta_A k) (ctr (tA_A k)) (ta_A j) (ctr (tA_A j))‖ ^ 2) := by
    simp only [v_A, cb]; rw [sum_mul_sum, ← tri _ _ fun _ _ => mul_comm _ _]
    --> ⊢ ∑ i ∈ range nt_A, ∑ j ∈ range (i + 1), ↑(if j = i then 1 else 2) * (tc_A i * rexp (-ta_A i * ‖x - ctr (tA_A i)‖ ^ 2) * (tc_A j * rexp (-ta_A j * ‖x - ctr (tA_A j)‖ ^ 2))) = …
    refine sc fun k hk => sc fun j hj => ?_
    --> k : ℕ;  hk : k < nt_A;  j : ℕ;  hj : j < k + 1
    --> ⊢ ↑(if j = k then 1 else 2) * (tc_A k * rexp (-ta_A k * ‖x - ctr (tA_A k)‖ ^ 2) * …) = …
    rw [mul_mul_mul_comm, gg (qp k hk j hj), ctr_dist]; simp only [c2_A, q2_A]; ring
  simp only [e, sum_mul, mul_assoc]
  --> ⊢ M2_A (ps_A n) (ps_A m) t u w = ∫ (x : Space), ∑ x_1 ∈ range nt_A, ∑ x_2 ∈ range (x_1 + 1), c2_A x_1 x_2 * (rexp (-q2_A x_1 x_2 * ‖x - productCentre (ta_A x_1) (ctr (tA_A x_1)) (ta_A x_2) (ctr (tA_A x_2))‖ ^ 2) * …)
  rw [isum fun k hk => integrable_finsetSum _ fun j hj => by have := qp k hk j (mem_range.1 hj); /-> k : ℕ;  hk : k < nt_A;  j : ℕ;  hj : j ∈ range (k + 1);  this : 0 < q2_A k j  ⊢ Integrable (fun x => c2_A k j * (rexp (-q2_A k j * ‖x - productCentre (ta_A k) (ctr (tA_A k)) (ta_A j) (ctr (tA_A j))‖ ^ 2) * …)) volume -/ fun_prop (disch := assumption)]
  --> ⊢ M2_A (ps_A n) (ps_A m) t u w = ∑ i ∈ range nt_A, ∫ (x : Space), ∑ i_1 ∈ range (i + 1), c2_A i i_1 * (rexp (-q2_A i i_1 * ‖x - productCentre (ta_A i) (ctr (tA_A i)) (ta_A i_1) (ctr (tA_A i_1))‖ ^ 2) * …)
  symm; refine (sc fun k hk => (isum fun j hj => by have := qp k hk j hj; fun_prop (disch := assumption)).trans
    (sc fun j hj => (integral_const_mul _ _).trans (congrArg (c2_A k j * ·) (hg_eq hp (qp k hk j hj) t u w)))).trans ?_
  have c0 (a) : cx a 0 = 0 := by simp [cx]
  rw [M2_A]; split_ifs with o
  --> o : t % 2 = 1  ⊢ (long)
  · simp [hg, productCentre, ctr_apply, c0, odd0 _ _ o]
  --> o : ¬t % 2 = 1  ⊢ (long)
  · simp only [M2t_A, show 2 * (t / 2) = t by omega]; rw [if_neg (by omega)]
    refine sc fun k hk => sc fun j hj => ?_
    --> k : ℕ;  hk : k < nt_A;  j : ℕ;  hj : j < k + 1  ⊢ (long)
    have kg (s r x) : Kg_A s r k j x = K2_A s r k j * x := by
      unfold Kg_A; split_ifs with h; rw [Kc_A, h.1, h.2.1, h.2.2.1, h.2.2.2]; /-> h : ¬(cs_A (ci_A s r) = s ∧ cr_A (ci_A s r) = r ∧ tk_A (k * (k + 1) / 2 + j) = k ∧ tj_A (k * (k + 1) / 2 + j) = j)  ⊢ K2_A s r k j * x = K2_A s r k j * x -/ rfl
    have c1 {a} (h : a < 3) : cx a 1 = 0 := by interval_cases a <;> simp [cx]
    split_ifs with z
    --> z : u % 2 = 1 ∧ sA_A (ps_A n) < 3 ∧ sA_A (ps_A m) < 3 ∧ tA_A k < 3 ∧ tA_A j < 3  ⊢ (long)
    · simp [hg, productCentre, ctr_apply, c1 z.2.1, c1 z.2.2.1, c1 z.2.2.2.1, c1 z.2.2.2.2, odd0 _ _ z.1]
    --> z : ¬(u % 2 = 1 ∧ sA_A (ps_A n) < 3 ∧ sA_A (ps_A m) < 3 ∧ tA_A k < 3 ∧ tA_A j < 3)  ⊢ (long)
    rw [kg, K2_A, mul_assoc, i2_A, pp_A, hfast hp (qp k hk j hj)]
    simp [productCentre, ctr_apply, c0, PC_A, Q2_A, q2_A]
theorem G_eq_A {a b : ℕ} (h : 0 < N_A) : G_A a b = ip (E_A a) (E_A b) := by
  have tv := tv_A H
  --> tv : Trial v_A
  have r {m} (hm : m < N_A) {f} (hf : Trial f) : ip f (L_A m) = _ := ipr (fun q _ => tq_A H hm q) hf _
  --> r : ∀ {m : ℕ}, m < N_A → ∀ {f : Space → ℝ}, Trial f → ip f (L_A m) = ∑ i ∈ range 7, lc_A m i * ip f (gq_A m i)
  have all {n m} (hn : n < N_A) (hm : m < N_A) : mS_A n m = ip (g_A n) (g_A m) ∧ mSL_A n m = ip (g_A n) (L_A m) ∧ mLL_A n m = ip (L_A n) (L_A m) ∧
      mV_A n m = ip (fun x => v_A x * g_A n x) (g_A m) ∧ mVL_A n m = ip (fun x => v_A x * g_A n x) (L_A m) ∧ mW_A n m = ip (fun x => v_A x * g_A n x) (fun x => v_A x * g_A m x) := by
    have t := tg_A H n hn
    --> t : Trial (g_A n)
    refine ⟨?_, ?_, ?_, ?_, ?_, ?_⟩
    --> ⊢ mS_A n m = ip (g_A n) (g_A m)
    · simp only [mS_A, oo_eq_A H hn hm, gq0_A]
    --> ⊢ mSL_A n m = ip (g_A n) (L_A m)
    · simp only [mSL_A, oo_eq_A H hn hm, gq0_A, r hm t]
    --> ⊢ mLL_A n m = ip (L_A n) (L_A m)
    · rw [L_A, ipl (fun q _ => tq_A H hn q) (lpg_A H m hm).l]; /-> ⊢ mLL_A n m = ∑ i ∈ range 7, lc_A n i * ip (gq_A n i) (L_A m) -/ simp only [mLL_A, oo_eq_A H hn hm, r hm (tq_A H hn _)]
    --> ⊢ mV_A n m = ip (fun x => v_A x * g_A n x) (g_A m)
    · simp only [mV_A, v1_eq_A H hn hm, gq0_A]
    --> ⊢ mVL_A n m = ip (fun x => v_A x * g_A n x) (L_A m)
    · rw [r hm (by fun_prop)]; /-> ⊢ mVL_A n m = ∑ i ∈ range 7, lc_A m i * ip (fun x => v_A x * g_A n x) (gq_A m i) -/ simp only [mVL_A, v1_eq_A H hn hm]
    --> ⊢ mW_A n m = ip (fun x => v_A x * g_A n x) fun x => v_A x * g_A m x
    · rw [mW_A]; split_ifs with c
      --> c : ps_A m ≤ ps_A n  ⊢ v2_A n m 0 = ip (fun x => v_A x * g_A n x) fun x => v_A x * g_A m x
      exacts [v2_eq_A H hn hm c, (v2_eq_A H hm hn (by omega)).trans (ipc _ _)]
  have hn := Nat.mod_lt a h; have hm := Nat.mod_lt b h
  --> hn : a % N_A < N_A;  hm : b % N_A < N_A
  obtain ⟨a1, a2, -⟩ := lpg_A H _ hn
  --> a1 : Trial (g_A (a % N_A));  a2 : Trial (L_A (a % N_A))
  obtain ⟨b1, b2, -⟩ := lpg_A H _ hm
  --> b1 : Trial (g_A (b % N_A));  b2 : Trial (L_A (b % N_A))
  simp only [G_A, all hn hm, all hm hn, ip, E_A, ← integral_const_mul]
  simp (disch := fun_prop) only [← integral_add, ← integral_const_mul]
  exact ic fun x => by ring
omit H
theorem E0_A (h : n < N_A) : E_A n = g_A n := by ext x; /-> x : Space  ⊢ E_A n x = g_A n x -/ simp [E_A, al_A, be_A, ga_A, h, Nat.mod_eq_of_lt h]
theorem E1_A (h : n < N_A) (x) : E_A (N_A + n) x = kap_A * g_A n x - eta_A / 2 * L_A n x + v_A x * g_A n x := by
  simp [E_A, al_A, be_A, ga_A, h, Nat.mod_eq_of_lt h]; /-> ⊢ kap_A * g_A n x + -eta_A / 2 * L_A n x = kap_A * g_A n x - eta_A / 2 * L_A n x -/ ring
theorem E2_A (h : n < N_A) : E_A (N_A + N_A + n) = L_A n := by
  ext x; /-> x : Space  ⊢ E_A (N_A + N_A + n) x = L_A n x -/ simp [E_A, al_A, be_A, ga_A, h, Nat.mod_eq_of_lt h, add_assoc]
theorem cb0_A (c : ℕ → ℝ) : cb (3 * N_A) (fun n => if n < N_A then c n else 0) E_A = cb N_A c g_A := by
  ext x; unfold cb
  --> x : Space
  --> ⊢ ∑ i ∈ range (3 * N_A), (fun n => if n < N_A then c n else 0) i * E_A i x = ∑ i ∈ range N_A, c i * g_A i x
  rw [window (o := 0) (m := N_A) (by omega) _ fun i _ h => by simp [show ¬i < N_A by omega]]
  --> ⊢ ∑ i ∈ range N_A, … (0 + i) * E_A (0 + i) x = ∑ i ∈ range N_A, c i * g_A i x
  exact sc fun i hi => by simp [hi, E0_A hi]

end Z
end
end

-- Module Win_A
def Win_A.Facts : Prop :=
  (∀ «w» : ℕ, «w» < (Numerics.«nw_A») → (((Numerics.«wA_A» «w») < (5 : ℕ)) ∧ (((0 : ℝ) < (Numerics.«wa_A» «w»)) ∧ (∀ «j» : ℕ, «j» < (3 : ℕ) → ((0 : ℝ) < (Numerics.«wb_A» «w» «j»)))))) ∧
  (∀ «t» : ℕ, «t» < (Numerics.«nt_A») → ((Numerics.«tA_A» «t») < (5 : ℕ))) ∧
  (∀ «a» : … (the rest restates the numerics in Lean)
section
noncomputable section
open MeasureTheory Finset QM Numerics
open Real
set_option maxHeartbeats 1000000
namespace Z
def vr_A (a : ℕ) (r : ℝ) : ℝ := ∑ t ∈ range nt_A, if tA_A t = a then tc_A t * exp (-ta_A t * r ^ 2) else 0
def ch_A (w : ℕ) (r : ℝ) : ℝ := ∑ j ∈ range 3, wc_A w j * exp (-wb_A w j * r ^ 2)
def cl_A (w : ℕ) (r : ℝ) : ℝ := ∑ j ∈ range 3, wc_A w j * ((4 * wb_A w j ^ 2 * r ^ 2 - 6 * wb_A w j) * exp (-wb_A w j * r ^ 2))
def wv_A (w : ℕ) (r : ℝ) : ℝ := ch_A w r ^ 2 * (wa_A w * (wn_A w + 3 / 2) - wa_A w ^ 2 / 2 * r ^ 2) + ch_A w r * cl_A w r / 2
theorem mv_A (H : Bas_A.Facts) {r₀} (a g) : Minorant r₀ 4 (fun r => g * vr_A a r) (vP_A a g) :=
  mc (Minorant.sum fun t ht => mg _ 0 (H.2.2.1 t ht)) fun x => by
    --> ⊢ ∑ j ∈ range nt_A, (if tA_A j = a then g * tc_A j else 0) * ((x ^ 2) ^ 0 * rexp (-ta_A j * x ^ 2)) = g * vr_A a x
    rw [vr_A, mul_sum]; /-> ⊢ … = ∑ i ∈ range nt_A, g * if tA_A i = a then tc_A i * rexp (-ta_A i * x ^ 2) else 0 -/ exact sc fun t _ => by split_ifs <;> ring
theorem vsum_A (W : Win_A.Facts) (x) : ∑ a ∈ range 5, vr_A a ‖x - ctr a‖ = v_A x := group _ _ W.2.1 _
theorem crude_A (B : Base.Facts) (H : Bas_A.Facts) (W : Win_A.Facts) {u : (Space → ℝ)} (hu : Trial u) :
    0 ≤ eta_A * KE u + PE v_A u + kap_A * ip u u + ∑ d ∈ range nf_A, pen_A d * ip (cb N_A (wrow_A d) g_A) u ^ 2 := by
  have vs := vsum_A W
  --> vs : ∀ (x : Space), ∑ a ∈ range 5, vr_A a ‖x - ctr a‖ = v_A x
  obtain ⟨w1, -, w3, ⟨x0, x1, x2⟩, w5, w6, -⟩ := W
  --> w1 : ∀ w < nw_A, wA_A w < 5 ∧ 0 < wa_A w ∧ ∀ j < 3, 0 < wb_A w j
  --> w3 : ∀ a < 5, 0 < wh_A a ∧ (∀ i < ncm, -wk_A a ≤ wP_A a (cm i) (cm (i + 1)) 0 + ∑ k ∈ range 4, min 0 (wP_A a (cm i) (cm (i + 1)) (k + 1))) ∧ (∀ i < ncm, -(wt_A a + wX_A) ≤ tP_A a (cm i) (cm (i + 1)) 0 + ∑ k ∈ range 4, min 0 (tP_A a (cm i) (cm (i + 1)) (k + 1))) ∧ ∀ i < ndm, -wt_A a ≤ tP_A a (dm i) (dm (i + 1)) 0 + ∑ k ∈ range 4, min 0 (tP_A a (dm i) (dm (i + 1)) (k + 1))
  --> x0 : 0 ≤ wX_A;  x1 : ∑ a ∈ range 5, wt_A a + wX_A + 8 * ∑ a ∈ range 5, wh_A a ≤ eta_A
  --> x2 : ∑ a ∈ range 5, wk_A a ≤ kap_A
  --> w5 : ∀ w < nw_A, ∀ i < wn_A w, ∀ j < wn_A w - i, ∀ k < wn_A w - i - j, wi_A w i j k < nf_A ∧ fw_A (wi_A w i j k) = w ∧ fm_A (wi_A w i j k) 0 = i ∧ fm_A (wi_A w i j k) 1 = j ∧ fm_A (wi_A w i j k) 2 = k
  --> w6 : ∀ d < nf_A, ∀ t < 3, ∀ i < fm_A d 0 + 1, ∀ j < fm_A d 1 + 1, ∀ k < fm_A d 2 + 1, ok_A (wA_A (fw_A d)) (we_A (fw_A d) t) i j k = 1
  have bp (w) (h : w < nw_A) (i) (hi : i < 3) (j) (hj : j < 3) := add_pos ((w1 w h).2.2 i hi) ((w1 w h).2.2 j hj)
  --> bp : ∀ w < nw_A, ∀ i < 3, ∀ j < 3, 0 < wb_A w i + wb_A w j
  have ee (a b s : ℝ) : exp (-(a + b) * s) = exp (-a * s) * exp (-b * s) := by rw [← exp_add]; /-> ⊢ rexp (-(a + b) * s) = rexp (-a * s + -b * s) -/ ring_nf
  have mt {r₀} (a) : Minorant r₀ 4 (fun r => -∑ w ∈ range nw_A, if wA_A w = a then ch_A w r ^ 2 else 0) (tP_A a) :=
    mc (Minorant.sum fun w h => .sum fun i hi => .sum fun j hj => mg _ 0 (bp w h i hi j hj)) fun x => by
      --> r₀ : ℝ;  a : ℕ;  x : ℝ
      --> ⊢ ∑ j ∈ range nw_A, ∑ j_1 ∈ range 3, ∑ j_2 ∈ range 3, -wd_A a j j_1 j_2 * ((x ^ 2) ^ 0 * rexp (-(wb_A j j_1 + wb_A j j_2) * x ^ 2)) = -∑ w ∈ range nw_A, if wA_A w = a then ch_A w x ^ 2 else 0
      rw [← sum_neg_distrib]; refine sc fun w _ => ?_
      --> w : ℕ;  x✝ : w < nw_A
      --> ⊢ ∑ j ∈ range 3, ∑ j_1 ∈ range 3, -wd_A a w j j_1 * ((x ^ 2) ^ 0 * rexp (-(wb_A w j + wb_A w j_1) * x ^ 2)) = -…
      simp only [wd_A, ch_A, ee, sum_range_succ, sum_range_zero]; split_ifs <;> ring
  have mw (a) (ha : a < 5) : Minorant (cm 0) 4 (fun r => wh_A a * (1 / r ^ 2) + vr_A a r + ∑ w ∈ range nw_A, if wA_A w = a then wv_A w r else 0) (wP_A a) :=
    mc (((minorant_poles _ 0 (.inl (w3 a ha).1)).add (mv_A H a 1)).add (.sum fun w h => .sum fun i hi => .sum fun j hj => (mg _ 0 (bp w h i hi j hj)).add (mg _ 1 (bp w h i hi j hj)))) fun x => by
      --> a : ℕ;  ha : a < 5;  x : ℝ  ⊢ (long)
      refine congrArg₂ _ (by ring) (sc fun w _ => ?_)
      --> w : ℕ;  x✝ : w < nw_A
      --> ⊢ ∑ j ∈ range 3, ∑ j_1 ∈ range 3, (wd_A a w j j_1 * (wa_A w * (↑(wn_A w) + 3 / 2) - 3 * wb_A w j_1) * ((x ^ 2) ^ 0 * rexp (-(wb_A w j + wb_A w j_1) * x ^ 2)) + wd_A a w j j_1 * (2 * wb_A w j_1 ^ 2 - wa_A w ^ 2 / 2) * ((x ^ 2) ^ 1 * rexp (-(wb_A w j + wb_A w j_1) * x ^ 2))) = if wA_A w = a then wv_A w x else 0
      simp only [wd_A, wv_A, cl_A, ch_A, ee, sum_range_succ, sum_range_zero]; split_ifs <;> ring
  have ce (w x) : ch_A w ‖x - ctr (wA_A w)‖ = cb 3 (wc_A w) (fun j => gto (wb_A w j) (ctr (wA_A w)) 0) x := by simp [ch_A, cb, gto]
  have lp (w) (h : w < nw_A) : Lp (fun x => ch_A w ‖x - ctr (wA_A w)‖) (fun x => cl_A w ‖x - ctr (wA_A w)‖) := by
    convert lp_cb (fun j hj => lp_gto ((w1 w h).2.2 j hj) (ctr (wA_A w)) 0) (wc_A w) using 1
    --> ⊢ (fun x => ch_A w ‖x - ctr (wA_A w)‖) = cb 3 (wc_A w) fun j => gto (wb_A w j) (ctr (wA_A w)) 0
    · exact funext (ce w)
    --> ⊢ (fun x => cl_A w ‖x - ctr (wA_A w)‖) = cb 3 (wc_A w) fun j => lap (gto (wb_A w j) (ctr (wA_A w)) 0)
    · ext x; /-> x : Space  ⊢ cl_A w ‖x - ctr (wA_A w)‖ = cb 3 (wc_A w) (fun j => lap (gto (wb_A w j) (ctr (wA_A w)) 0)) x -/ simp only [cb, lap_gauss, cl_A]
  have s := sl fun w h => (lp w h).win hu (w1 w h).2.1 (ctr (wA_A w)) (wn_A w)
  have ww (w) (h : w < nw_A) : Weight fun x => wv_A w ‖x - ctr (wA_A w)‖ :=
    (fun (f g : (Space → ℝ)) (_ : Trial f) (_ : Trial g) => (by fun_prop : Weight fun x => f x ^ 2 * (wa_A w * (wn_A w + 3 / 2) - wa_A w ^ 2 / 2 * ‖x - ctr (wA_A w)‖ ^ 2) + f x * g x / 2)) _ _ (lp w h).t (lp w h).l
  have ii (f : (Space → ℝ)) (_ : Trial f) : Integrable fun x => f x ^ 2 * gradSq u x := by unfold gradSq; /-> ⊢ Integrable (fun x => f x ^ 2 * ∑ k, pd (unit k) u x ^ 2) volume -/ fun_prop
  have k : ∑ w ∈ range nw_A, ∫ x, ch_A w ‖x - ctr (wA_A w)‖ ^ 2 * gradSq u x ≤ (∑ a ∈ range 5, wt_A a + wX_A) * ∫ x, gradSq u x := by
    rw [← isum fun w h => ii _ (lp w h).t, ← integral_const_mul]
    --> ⊢ ∫ (x : Space), ∑ i ∈ range nw_A, ch_A i ‖x - ctr (wA_A i)‖ ^ 2 * gradSq u x ≤ ∫ (a : Space), (∑ a ∈ range 5, wt_A a + wX_A) * gradSq u a
    refine integral_mono_ae (integrable_finsetSum _ fun w h => ii _ (lp w (mem_range.1 h)).t) (by unfold gradSq; fun_prop) (off.mono fun x hx => ?_)
    --> x : Space;  hx : ∀ (a : ℕ), 0 < ‖x - ctr a‖  ⊢ (fun x => …) x ≤ (fun a => …) x
    dsimp only; rw [← sum_mul, ← group nw_A wA_A (fun w h => (w1 w h).1) fun a w => ch_A w ‖x - ctr a‖ ^ 2]
    --> ⊢ (∑ a ∈ range 5, ∑ t ∈ range nw_A, if wA_A t = a then ch_A t ‖x - ctr a‖ ^ 2 else 0) * gradSq u x ≤ (∑ a ∈ range 5, wt_A a + wX_A) * gradSq u x
    refine mul_le_mul_of_nonneg_right ((sl (g := fun a => wt_A a + wX_A * if ‖x - ctr a‖ < 1.5 then 1 else 0) fun a ha => ?_).trans ?_) (by unfold gradSq; /-> ⊢ 0 ≤ ∑ k, pd (unit k) u x ^ 2 -/ positivity)
    --> a : ℕ;  ha : a < 5  ⊢ (∑ t ∈ range nw_A, …) ≤ wt_A a + wX_A * if ‖x - ctr a‖ < 1.5 then 1 else 0
    · split_ifs with c
      --> c : ‖x - ctr a‖ < 1.5
      --> ⊢ (∑ t ∈ range nw_A, if wA_A t = a then ch_A t ‖x - ctr a‖ ^ 2 else 0) ≤ wt_A a + wX_A * 1
      · linarith [chk B (mt a) (w3 a ha).2.2.1 (hx a)]
      --> c : ¬‖x - ctr a‖ < 1.5
      --> ⊢ (∑ t ∈ range nw_A, if wA_A t = a then ch_A t ‖x - ctr a‖ ^ 2 else 0) ≤ wt_A a + wX_A * 0
      · obtain ⟨d0, d1, d2⟩ := B.2.2.1
        --> d0 : 0 < ndm;  d1 : dm 0 = 1.5;  d2 : dm ndm = 0
        linarith [(mt a).le (w3 a ha).2.2.2 d0 (by linarith) (hx a) (by linarith) (.inl d2)]
    --> ⊢ ∑ i ∈ range 5, (wt_A i + wX_A * if ‖x - ctr i‖ < 1.5 then 1 else 0) ≤ ∑ a ∈ range 5, wt_A a + wX_A
    · rw [sum_add_distrib, ← mul_sum]; /-> ⊢ (∑ x ∈ range 5, wt_A x + wX_A * ∑ i ∈ range 5, if ‖x - ctr i‖ < 1.5 then 1 else 0) ≤ ∑ a ∈ range 5, wt_A a + wX_A -/ nlinarith [balls x]
  have tv := tv_A H
  --> tv : Trial v_A
  have ws := w_sum ww
  --> ws : Weight fun x => ∑ i ∈ range nw_A, wv_A i ‖x - ctr (wA_A i)‖
  have p := PE_le (f := fun _ => -kap_A) (g := fun x => ∑ a ∈ range 5, wh_A a * (1 / ‖x - ctr a‖ ^ 2) + v_A x + ∑ w ∈ range nw_A, wv_A w ‖x - ctr (wA_A w)‖) (by fun_prop) (Weight.add (by fun_prop) ws) hu (off.mono fun x hx => by
    --> x : Space;  hx : ∀ (a : ℕ), 0 < ‖x - ctr a‖
    --> ⊢ -kap_A ≤ ∑ a ∈ range 5, wh_A a * (1 / ‖x - ctr a‖ ^ 2) + v_A x + ∑ w ∈ range nw_A, wv_A w ‖x - ctr (wA_A w)‖
    have := sl fun a ha => chk B (mw a ha) (w3 a ha).2.1 (hx a)
    --> this : ∑ i ∈ range 5, -wk_A i ≤ ∑ i ∈ range 5, (wh_A i * (1 / ‖x - ctr i‖ ^ 2) + vr_A i ‖x - ctr i‖ + ∑ w ∈ range nw_A, if wA_A w = i then wv_A w ‖x - ctr i‖ else 0)
    rw [sum_add_distrib, sum_add_distrib, vs, group nw_A wA_A (fun w h => (w1 w h).1), sum_neg_distrib] at this
    --> this : -∑ x ∈ range 5, wk_A x ≤ ∑ x_1 ∈ range 5, wh_A x_1 * (1 / ‖x - ctr x_1‖ ^ 2) + v_A x + ∑ t ∈ range nw_A, wv_A t ‖x - ctr (wA_A t)‖
    linarith)
  --> p : PE (fun x => -kap_A) u ≤ PE (fun x => ∑ a ∈ range 5, wh_A a * (1 / ‖x - ctr a‖ ^ 2) + v_A x + ∑ w ∈ range nw_A, wv_A w ‖x - ctr (wA_A w)‖) u
  rw [PE_add hu (by fun_prop) ws, PE_add hu (by fun_prop) (by fun_prop), PE_sum hu ww, PE_sum hu fun _ _ => by fun_prop, PE_const] at p
  --> p : -kap_A * ip u u ≤ ∑ i ∈ range 5, PE (fun x => wh_A i * (1 / ‖x - ctr i‖ ^ 2)) u + PE v_A u + ∑ i ∈ range nw_A, PE (fun x => wv_A i ‖x - ctr (wA_A i)‖) u
  simp only [PE_mul, wv_A] at p
  --> p : -kap_A * ip u u ≤ ∑ x ∈ range 5, wh_A x * PE (fun x_1 => 1 / ‖x_1 - ctr x‖ ^ 2) u + PE v_A u + ∑ i ∈ range nw_A, PE (fun x => ch_A i ‖x - ctr (wA_A i)‖ ^ 2 * (wa_A i * (↑(wn_A i) + 3 / 2) - wa_A i ^ 2 / 2 * ‖x - ctr (wA_A i)‖ ^ 2) + ch_A i ‖x - ctr (wA_A i)‖ * cl_A i ‖x - ctr (wA_A i)‖ / 2) u
  have h := sl fun a ha => mul_le_mul_of_nonneg_left (hd_le hu (ctr a)) (w3 a ha).1.le
  --> h : ∑ i ∈ range 5, wh_A i * hd (ctr i) u ≤ ∑ i ∈ range 5, wh_A i * (8 * KE u)
  rw [sum_add_distrib, ← sum_div] at s
  have s' := s.trans_eq (congrArg _ (?_ : _ = ∑ d ∈ range nf_A, pen_A d * ip (cb N_A (wrow_A d) g_A) u ^ 2))
  --> s' : ∑ i ∈ range nw_A, PE (fun x => ch_A i ‖x - ctr (wA_A i)‖ ^ 2 * (wa_A i * (↑(wn_A i) + 3 / 2) - wa_A i ^ 2 / 2 * ‖x - ctr (wA_A i)‖ ^ 2) + ch_A i ‖x - ctr (wA_A i)‖ * cl_A i ‖x - ctr (wA_A i)‖ / 2) u ≤ (∑ i ∈ range nw_A, ∫ (x : Space), ch_A i ‖x - ctr (wA_A i)‖ ^ 2 * gradSq u x) / 2 + ∑ d ∈ range nf_A, pen_A d * ip (cb N_A (wrow_A d) g_A) u ^ 2
  · have := mul_le_mul_of_nonneg_right x1 (KE_pos u)
    --> this : (∑ a ∈ range 5, wt_A a + wX_A + 8 * ∑ a ∈ range 5, wh_A a) * KE u ≤ eta_A * KE u
    simp only [← sum_mul, KE, hd] at h this ⊢; /-> this : … * ((∫ (x : Space), gradSq u x) / 2) ≤ eta_A * ((∫ (x : Space), gradSq u x) / 2);  h : ∑ i ∈ range 5, wh_A i * PE (fun x => 1 / ‖x - ctr i‖ ^ 2) u ≤ (∑ i ∈ range 5, wh_A i) * (8 * ((∫ (x : Space), gradSq u x) / 2))  ⊢ 0 ≤ eta_A * ((∫ (x : Space), gradSq u x) / 2) + PE v_A u + kap_A * ip u u + … -/ linarith
  --> ⊢ ∑ x ∈ range nw_A, ∑ i ∈ range (wn_A x), ∑ j ∈ range (wn_A x - i), ∑ k ∈ range (wn_A x - i - j), wa_A x * (↑(wn_A x) - ↑i - ↑j - ↑k) * ip (fun x_1 => oscillatorState (fun x_2 => wa_A x) (ctr (wA_A x)) ![i, j, k] x_1 * ch_A x ‖x_1 - ctr (wA_A x)‖) u ^ 2 = …
  symm; simp only [pen_A, sum_mul]
  --> ⊢ ∑ d ∈ range nf_A, ∑ x ∈ range nw_A, ∑ x_1 ∈ range (wn_A x), ∑ x_2 ∈ range (wn_A x - x_1), ∑ i ∈ range (wn_A x - x_1 - x_2), (if wi_A x x_1 x_2 i = d then wa_A x * (↑(wn_A x) - ↑x_1 - ↑x_2 - ↑i) else 0) * ip (cb N_A (wrow_A d) g_A) u ^ 2 = …
  rw [sum_comm]; refine sc fun w hw => ?_
  --> w : ℕ;  hw : w < nw_A  ⊢ (long)
  rw [sum_comm]; refine sc fun i hi => ?_
  --> i : ℕ;  hi : i < wn_A w
  --> ⊢ ∑ x ∈ range nf_A, ∑ x_1 ∈ range (wn_A w - i), ∑ i_1 ∈ range (wn_A w - i - x_1), (if wi_A w i x_1 i_1 = x then wa_A w * (↑(wn_A w) - ↑i - ↑x_1 - ↑i_1) else 0) * ip (cb N_A (wrow_A x) g_A) u ^ 2 = ∑ j ∈ range (wn_A w - i), ∑ k ∈ range (wn_A w - i - j), wa_A w * (↑(wn_A w) - ↑i - ↑j - ↑k) * ip (fun x => oscillatorState (fun x => wa_A w) (ctr (wA_A w)) ![i, j, k] x * ch_A w ‖x - ctr (wA_A w)‖) u ^ 2
  rw [sum_comm]; refine sc fun j hj => ?_
  --> j : ℕ;  hj : j < wn_A w - i
  --> ⊢ ∑ x ∈ range nf_A, ∑ i_1 ∈ range (wn_A w - i - j), (if wi_A w i j i_1 = x then wa_A w * (↑(wn_A w) - ↑i - ↑j - ↑i_1) else 0) * ip (cb N_A (wrow_A x) g_A) u ^ 2 = …
  rw [sum_comm]; refine sc fun k hk => ?_
  --> k : ℕ;  hk : k < wn_A w - i - j
  --> ⊢ ∑ x ∈ range nf_A, (if wi_A w i j k = x then wa_A w * (↑(wn_A w) - ↑i - ↑j - ↑k) else 0) * ip (cb N_A (wrow_A x) g_A) u ^ 2 = …
  obtain ⟨e0, e1, e2, e3, e4⟩ := w5 w hw i hi j hj k hk
  --> e0 : wi_A w i j k < nf_A;  e1 : fw_A (wi_A w i j k) = w;  e2 : fm_A (wi_A w i j k) 0 = i
  --> e3 : fm_A (wi_A w i j k) 1 = j;  e4 : fm_A (wi_A w i j k) 2 = k
  simp only [ite_mul, zero_mul]; rw [pick e0]; congr 3; ext x
  --> x : Space  ⊢ cb N_A (wrow_A (wi_A w i j k)) g_A x = …
  have o := w6 _ e0
  --> o : ∀ t < 3, ∀ i_1 < fm_A (wi_A w i j k) 0 + 1, ∀ j_1 < fm_A (wi_A w i j k) 1 + 1, ∀ k_1 < fm_A (wi_A w i j k) 2 + 1, ok_A (wA_A (fw_A (wi_A w i j k))) (we_A (fw_A (wi_A w i j k)) t) i_1 j_1 k_1 = 1
  unfold wrow_A; simp only [e1, e2, e3, e4, cb_sum] at o ⊢
  --> o : ∀ t < 3, ∀ i_1 < i + 1, ∀ j_1 < j + 1, ∀ k_1 < k + 1, ok_A (wA_A w) (we_A w t) i_1 j_1 k_1 = 1
  --> ⊢ ∑ x_1 ∈ range 3, ∑ x_2 ∈ range (i + 1), ∑ x_3 ∈ range (j + 1), ∑ t ∈ range (k + 1), cb N_A (fun i_1 => if ix_A (wA_A w) (we_A w x_1) x_2 x_3 t = i_1 then wc_A w x_1 * (qm_oscillator (wa_A w) i x_2 * qm_oscillator (wa_A w) j x_3 * qm_oscillator (wa_A w) k t) else 0) g_A x = …
  rw [ce, cb, mul_sum]; refine sc fun t ht => ?_
  --> t : ℕ;  ht : t < 3
  --> ⊢ ∑ x_1 ∈ range (i + 1), ∑ x_2 ∈ range (j + 1), ∑ t_1 ∈ range (k + 1), cb N_A (fun i_1 => if ix_A (wA_A w) (we_A w t) x_1 x_2 t_1 = i_1 then wc_A w t * (qm_oscillator (wa_A w) i x_1 * qm_oscillator (wa_A w) j x_2 * qm_oscillator (wa_A w) k t_1) else 0) g_A x = … * (wc_A w t * gto (wb_A w t) (ctr (wA_A w)) 0 x)
  rw [mul_left_comm, wb_A, osc_eq]; simp only [mul_sum]
  --> ⊢ … = ∑ x_1 ∈ range (![i, j, k] 0 + 1), ∑ x_2 ∈ range (![i, j, k] 1 + 1), ∑ i_1 ∈ range (![i, j, k] 2 + 1), wc_A w t * (qm_oscillator (wa_A w) (![i, j, k] 0) x_1 * qm_oscillator (wa_A w) (![i, j, k] 1) x_2 * qm_oscillator (wa_A w) (![i, j, k] 2) i_1 * gto (ex (we_A w t)) (ctr (wA_A w)) ![x_1, x_2, i_1] x)
  exact sc fun a ha => sc fun b hb => sc fun c hc => (okk_A (o t ht a ha b hb c hc) _ x).trans (mul_assoc _ _ _)

end Z
end
end

-- Module Harm
def Harm.Facts : Prop :=
  (((0 : ℕ) < (Numerics.«nln»)) ∧ (((0 : ℕ) < (Numerics.«nlm»)) ∧ (((0 : ℝ) < (Numerics.«lne»)) ∧ ((0 : ℝ) < (Numerics.«we0»))))) ∧
  (∀ «m» : ℕ, «m» < (Numerics.«nln») → (((0 : ℝ) ≤ (Numerics.«lnb» «m»)) ∧ (((0 : ℝ) ≤ (Numerics.«lm» «m» (Numerics.«nlm»))) ∧ … (the rest restates the numerics in Lean)
section
noncomputable section
open MeasureTheory Finset QM Numerics
open Real
set_option maxHeartbeats 1000000
namespace Z
def Yh (l m : ℕ) (x : Space) : ℝ := ∑ t ∈ range (hn l m), hc l m t * (x 0 ^ he0 l m t * x 1 ^ he1 l m t * x 2 ^ he2 l m t)
theorem Yh00 (x : Space) : Yh 0 0 x = 0 + (1 : ℝ) * (x 0 ^ 0 * x 1 ^ 0 * x 2 ^ 0) := by
  rw [Yh, show hn 0 0 = 1 from rfl]; simp only [sum_range_succ, sum_range_zero]; /-> ⊢ 0 + hc 0 0 0 * (x.ofLp 0 ^ he0 0 0 0 * x.ofLp 1 ^ he1 0 0 0 * x.ofLp 2 ^ he2 0 0 0) = … -/ rfl
theorem hw00 : hw 0 0 = 1 / 1 := rfl
theorem Yh10 (x : Space) : Yh 1 0 x = 0 + (1 : ℝ) * (x 0 ^ 0 * x 1 ^ 0 * x 2 ^ 1) := by
  rw [Yh, show hn 1 0 = 1 from rfl]; simp only [sum_range_succ, sum_range_zero]; rfl
theorem hw10 : hw 1 0 = 1 / 1 := rfl
theorem Yh11 (x : Space) : Yh 1 1 x = 0 + (1 : ℝ) * (x 0 ^ 1 * x 1 ^ 0 * x 2 ^ 0) := by
  rw [Yh, show hn 1 1 = 1 from rfl]; simp only [sum_range_succ, sum_range_zero]; rfl
theorem hw11 : hw 1 1 = 1 / 1 := rfl
theorem Yh12 (x : Space) : Yh 1 2 x = 0 + (1 : ℝ) * (x 0 ^ 0 * x 1 ^ 1 * x 2 ^ 0) := by
  rw [Yh, show hn 1 2 = 1 from rfl]; simp only [sum_range_succ, sum_range_zero]; rfl
theorem hw12 : hw 1 2 = 1 / 1 := rfl
theorem Yh20 (x : Space) : Yh 2 0 x = 0 + ((2 : ℕ) : ℝ) * (x 0 ^ 0 * x 1 ^ 0 * x 2 ^ 2) + (-1 : ℝ) * (x 0 ^ 0 * x 1 ^ 2 * x 2 ^ 0) + (-1 : ℝ) * (x 0 ^ 2 * x 1 ^ 0 * x 2 ^ 0) := by
  rw [Yh, show hn 2 0 = 3 from rfl]; simp only [sum_range_succ, sum_range_zero]; /-> ⊢ 0 + hc 2 0 0 * (x.ofLp 0 ^ he0 2 0 0 * x.ofLp 1 ^ he1 2 0 0 * x.ofLp 2 ^ he2 2 0 0) + hc 2 0 1 * (x.ofLp 0 ^ he0 2 0 1 * x.ofLp 1 ^ he1 2 0 1 * x.ofLp 2 ^ he2 2 0 1) + hc 2 0 2 * (x.ofLp 0 ^ he0 2 0 2 * x.ofLp 1 ^ he1 2 0 2 * x.ofLp 2 ^ he2 2 0 2) = … -/ rfl
theorem hw20 : hw 2 0 = 1 / 4 := rfl
theorem Yh21 (x : Space) : Yh 2 1 x = 0 + (1 : ℝ) * (x 0 ^ 1 * x 1 ^ 0 * x 2 ^ 1) := by
  rw [Yh, show hn 2 1 = 1 from rfl]; simp only [sum_range_succ, sum_range_zero]; rfl
theorem hw21 : hw 2 1 = 3 / 1 := rfl
theorem Yh22 (x : Space) : Yh 2 2 x = 0 + (1 : ℝ) * (x 0 ^ 0 * x 1 ^ 1 * x 2 ^ 1) := by
  rw [Yh, show hn 2 2 = 1 from rfl]; simp only [sum_range_succ, sum_range_zero]; rfl
theorem hw22 : hw 2 2 = 3 / 1 := rfl
theorem Yh23 (x : Space) : Yh 2 3 x = 0 + (-1 : ℝ) * (x 0 ^ 0 * x 1 ^ 2 * x 2 ^ 0) + (1 : ℝ) * (x 0 ^ 2 * x 1 ^ 0 * x 2 ^ 0) := by
  rw [Yh, show hn 2 3 = 2 from rfl]; simp only [sum_range_succ, sum_range_zero]; /-> ⊢ 0 + hc 2 3 0 * (x.ofLp 0 ^ he0 2 3 0 * x.ofLp 1 ^ he1 2 3 0 * x.ofLp 2 ^ he2 2 3 0) + hc 2 3 1 * (x.ofLp 0 ^ he0 2 3 1 * x.ofLp 1 ^ he1 2 3 1 * x.ofLp 2 ^ he2 2 3 1) = … -/ rfl

-- Left out here: 15 repetitive declarations (hw23, Yh24, hw24, …, hw35).
theorem Yh36 (x : Space) : Yh 3 6 x = 0 + (-1 : ℝ) * (x 0 ^ 0 * x 1 ^ 3 * x 2 ^ 0) + ((3 : ℕ) : ℝ) * (x 0 ^ 2 * x 1 ^ 1 * x 2 ^ 0) := by
  rw [Yh, show hn 3 6 = 2 from rfl]; simp only [sum_range_succ, sum_range_zero]; /-> ⊢ 0 + hc 3 6 0 * (x.ofLp 0 ^ he0 3 6 0 * x.ofLp 1 ^ he1 3 6 0 * x.ofLp 2 ^ he2 3 6 0) + hc 3 6 1 * (x.ofLp 0 ^ he0 3 6 1 * x.ofLp 1 ^ he1 3 6 1 * x.ofLp 2 ^ he2 3 6 1) = … -/ rfl

-- Left out here: 19 repetitive declarations (hw36, Yh40, hw40, …, hw48).
def cosv (x y : Space) : ℝ := inner ℝ x y / (‖x‖ * ‖y‖)
theorem cosv_eq (x y : Space) : inner ℝ x y = ‖x‖ * ‖y‖ * cosv x y := by
  by_cases h : x = 0; /-> h : x = 0 -/ simp [h]
  --> h : ¬x = 0
  by_cases h' : y = 0; /-> h' : y = 0 -/ simp [h']
  --> h' : ¬y = 0
  rw [cosv, mul_div_cancel₀]; /-> ⊢ ‖x‖ * ‖y‖ ≠ 0 -/ positivity
theorem addth {l : ℕ} (h : l < 5) (x y : Space) {c : ℝ} (e : inner ℝ x y = ‖x‖ * ‖y‖ * c) :
    ∑ m ∈ range (2 * l + 1), √(hw l m) * Yh l m x * (√(hw l m) * Yh l m y) = ‖x‖ ^ l * ‖y‖ ^ l * leg l c := by
  have hp (m) : 0 ≤ hw l m := by unfold hw; repeat' apply ite_nonneg
                                 --> ⊢ 0 ≤ 1 / 1
                                 all_goals norm_num
  simp only [mul_mul_mul_comm (√_), mul_self_sqrt (hp _)]
  --> ⊢ ∑ x_1 ∈ range (2 * l + 1), hw l x_1 * (Yh l x_1 x * Yh l x_1 y) = ‖x‖ ^ l * ‖y‖ ^ l * leg l c
  let F (t s : ℝ) := if l = 0 then 1 else if l = 1 then t else if l = 2 then (3 * t ^ 2 - s) / 2 else if l = 3 then (5 * t ^ 3 - 3 * t * s) / 2 else (35 * t ^ 4 - 30 * t ^ 2 * s + 3 * s ^ 2) / 8
  trans F (inner ℝ x y) (‖x‖ ^ 2 * ‖y‖ ^ 2)
  --> ⊢ ∑ x_1 ∈ range (2 * l + 1), hw l x_1 * (Yh l x_1 x * Yh l x_1 y) = F (inner ℝ x y) (‖x‖ ^ 2 * ‖y‖ ^ 2)
  · simp only [F, nsq, PiLp.inner_apply, Fin.sum_univ_three]; clear F hp e
    interval_cases l <;> simp only [Nat.reduceMul, Nat.reduceAdd, sum_range_succ, sum_range_zero, Yh00, hw00, Yh10, hw10, Yh11, hw11, Yh12, hw12, Yh20, hw20, Yh21, hw21, Yh22, hw22, Yh23, hw23, Yh24, hw24, Yh30, hw30, Yh31, hw31, Yh32, hw32, Yh33, hw33, Yh34, hw34, Yh35, hw35, Yh36, hw36, Yh40, hw40, Yh41, hw41, Yh42, hw42, Yh43, hw43, Yh44, hw44, Yh45, hw45, Yh46, hw46, Yh47, hw47, Yh48, hw48] <;> norm_num <;> ring
  --> ⊢ F (inner ℝ x y) (‖x‖ ^ 2 * ‖y‖ ^ 2) = ‖x‖ ^ l * ‖y‖ ^ l * leg l c
  · simp only [F, e]; clear F hp e; /-> ⊢ (if l = 0 then 1 else if l = 1 then ‖x‖ * ‖y‖ * c else if l = 2 then (3 * (‖x‖ * ‖y‖ * c) ^ 2 - ‖x‖ ^ 2 * ‖y‖ ^ 2) / 2 else if l = 3 then (5 * (‖x‖ * ‖y‖ * c) ^ 3 - 3 * (‖x‖ * ‖y‖ * c) * (‖x‖ ^ 2 * ‖y‖ ^ 2)) / 2 else (35 * (‖x‖ * ‖y‖ * c) ^ 4 - 30 * (‖x‖ * ‖y‖ * c) ^ 2 * (‖x‖ ^ 2 * ‖y‖ ^ 2) + 3 * (‖x‖ ^ 2 * ‖y‖ ^ 2) ^ 2) / 8) = ‖x‖ ^ l * ‖y‖ ^ l * leg l c -/ interval_cases l <;> simp [leg] <;> ring
theorem leg1 (l) : leg l 1 = 1 := by unfold leg; /-> ⊢ (if l = 0 then 1 else if l = 1 then 1 else if l = 2 then (3 * 1 ^ 2 - 1) / 2 else if l = 3 then (5 * 1 ^ 3 - 3 * 1) / 2 else (35 * 1 ^ 4 - 30 * 1 ^ 2 + 3) / 8) = 1 -/ split_ifs <;> norm_num
theorem leg_le (l) {c : ℝ} (h : |c| ≤ 1) : |leg l c| ≤ 1 := by
  have s := (sq_le_one_iff_abs_le_one c).2 h
  --> s : c ^ 2 ≤ 1
  rw [abs_le] at h ⊢; have := sq_nonneg c
  --> h : -1 ≤ c ∧ c ≤ 1;  this : 0 ≤ c ^ 2  ⊢ -1 ≤ leg l c ∧ leg l c ≤ 1
  unfold leg; /-> ⊢ (-1 ≤ if l = 0 then 1 else if l = 1 then c else if l = 2 then (3 * c ^ 2 - 1) / 2 else if l = 3 then (5 * c ^ 3 - 3 * c) / 2 else (35 * c ^ 4 - 30 * c ^ 2 + 3) / 8) ∧ (if l = 0 then 1 else if l = 1 then c else if l = 2 then (3 * c ^ 2 - 1) / 2 else if l = 3 then (5 * c ^ 3 - 3 * c) / 2 else (35 * c ^ 4 - 30 * c ^ 2 + 3) / 8) ≤ 1 -/ split_ifs <;> constructor <;> nlinarith [sq_nonneg (c ^ 2 - 3 / 7), mul_nonneg (sub_nonneg.2 h.1) (sq_nonneg (c - 1 / 2)), mul_nonneg (sub_nonneg.2 h.2) (sq_nonneg (c + 1 / 2)), mul_nonneg this (sub_nonneg.2 s)]
theorem chord {f f' f'' : ℝ → ℝ} {a b M x t : ℝ} (d1 : ∀ x, HasDerivAt f (f' x) x) (d2 : ∀ x, HasDerivAt f' (f'' x) x)
    (hM : ∀ x ∈ Set.Icc a b, |f'' x| ≤ M) (hx : x ∈ Set.Icc a b) (e : x = (1 - t) * a + t * b) :
    |f x - ((1 - t) * f a + t * f b)| ≤ M * (b - a) ^ 2 / 8 := by
  by_cases ab : b - a = 0
  --> ab : b - a = 0
  · obtain rfl : b = a := by linarith
    --> ⊢ |f x - ((1 - t) * f b + t * f b)| ≤ M * (b - b) ^ 2 / 8
    obtain rfl : x = b := le_antisymm hx.2 hx.1
    --> ⊢ |f x - ((1 - t) * f x + t * f x)| ≤ M * (x - x) ^ 2 / 8
    ring_nf; /-> ⊢ |0| ≤ 0 -/ simp
  --> ab : ¬b - a = 0
  obtain ⟨s, hs⟩ : ∃ s, f b = f a + s * (b - a) := ⟨(f b - f a) / (b - a), by field_simp; /-> ⊢ f b = f a + (f b - f a) -/ ring⟩
  have k (g : ℝ) (hg : |g| = 1) := min_ends_sub_le (f := fun x => g * (f x - f a - s * (x - a))) (f' := fun x => g * (f' x - s * 1)) (f'' := fun x => g * f'' x) (M := M)
    (fun x hx => ⟨(((d1 x).sub_const _).fun_sub (((hasDerivAt_id' x).sub_const a).const_mul s)).const_mul g, ((d2 x).sub_const _).const_mul g,
      (le_abs_self _).trans (by rw [abs_mul, hg, one_mul]; exact hM x hx)⟩) ((abs_nonneg _).trans (hM x hx)) hx
  --> k : ∀ (g : ℝ), |g| = 1 → min (g * (f a - f a - s * (a - a))) (g * (f b - f a - s * (b - a))) - M * (b - a) ^ 2 / 8 ≤ g * (f x - f a - s * (x - a))
  have k1 := k 1 (by simp); have k2 := k (-1) (by simp)
  --> k1 : min (1 * (f a - f a - s * (a - a))) (1 * (f b - f a - s * (b - a))) - M * (b - a) ^ 2 / 8 ≤ 1 * (f x - f a - s * (x - a))
  --> k2 : min (-1 * (f a - f a - s * (a - a))) (-1 * (f b - f a - s * (b - a))) - M * (b - a) ^ 2 / 8 ≤ -1 * (f x - f a - s * (x - a))
  simp [hs] at k1 k2
  --> k1 : s * (x - a) ≤ f x - f a + M * (b - a) ^ 2 / 8
  --> k2 : f x ≤ s * (x - a) + M * (b - a) ^ 2 / 8 + f a
  rw [abs_le, hs]; have := congrArg (s * ·) e; /-> this : s * x = s * ((1 - t) * a + t * b)  ⊢ -(M * (b - a) ^ 2 / 8) ≤ f x - ((1 - t) * f a + t * (f a + s * (b - a))) ∧ f x - ((1 - t) * f a + t * (f a + s * (b - a))) ≤ M * (b - a) ^ 2 / 8 -/ constructor <;> linarith
theorem par {a b x : ℝ} (h : x ∈ Set.Icc a b) : ∃ t, 0 ≤ t ∧ t ≤ 1 ∧ x = (1 - t) * a + t * b := …  -- left out, as it's much like another proof
theorem mix_le {t a b M : ℝ} (h0 : 0 ≤ t) (h1 : t ≤ 1) (ha : a ≤ M) (hb : b ≤ M) : (1 - t) * a + t * b ≤ M := by nlinarith
theorem mix_abs {t : ℝ} (h0 : 0 ≤ t) (h1 : t ≤ 1) (a b : ℝ) : |(1 - t) * a + t * b| ≤ max |a| |b| := by
  grw [abs_add_le]; rw [abs_mul, abs_mul, abs_of_nonneg h0, abs_of_nonneg (sub_nonneg.2 h1)]
  exact mix_le h0 h1 (le_max_left _ _) (le_max_right _ _)
theorem leg_chord (l : ℕ) {a b x t : ℝ} (ha : |a| ≤ 1) (hb : |b| ≤ 1) (hx : x ∈ Set.Icc a b) (e : x = (1 - t) * a + t * b) :
    |leg l x - ((1 - t) * leg l a + t * leg l b)| ≤ lgb l * (b - a) ^ 2 / 8 := by
  have d (p q r s t x : ℝ) : HasDerivAt (fun x => p + q * x + r * x ^ 2 + s * x ^ 3 + t * x ^ 4) (q + 2 * r * x + 3 * s * x ^ 2 + 4 * t * x ^ 3 + 0 * x ^ 4) x :=
    ((((((hasDerivAt_id' x).const_mul q).const_add p).fun_add ((hasDerivAt_pow 2 x).const_mul r)).fun_add ((hasDerivAt_pow 3 x).const_mul s)).fun_add ((hasDerivAt_pow 4 x).const_mul t)).congr_deriv (by simp; /-> hx : x✝ ∈ Set.Icc a b;  e : x✝ = (1 - t✝) * a + t✝ * b;  p q r s : ℝ  ⊢ q + r * (2 * x) + s * (3 * x ^ 2) + t * (4 * x ^ 3) = q + 2 * r * x + 3 * s * x ^ 2 + 4 * t * x ^ 3 -/ ring)
  obtain ⟨p, q, r, s, w, h, m⟩ : ∃ p q r s t : ℝ, (∀ x, leg l x = p + q * x + r * x ^ 2 + s * x ^ 3 + t * x ^ 4) ∧ ∀ x : ℝ, -1 ≤ x → x ≤ 1 → |2 * r + 2 * (3 * s) * x + 3 * (4 * t) * x ^ 2 + 4 * 0 * x ^ 3 + 0 * x ^ 4| ≤ lgb l := by
    rcases l with _ | _ | _ | _ | l
    --> ⊢ ∃ p q r s t, (∀ (x : ℝ), leg 0 x = …) ∧ ∀ (x : ℝ), -1 ≤ x → x ≤ 1 → … ≤ lgb 0
    on_goal 1 => use 1, 0, 0, 0, 0
    on_goal 2 => use 0, 1, 0, 0, 0
    on_goal 3 => use -1/2, 0, 3/2, 0, 0
    on_goal 4 => use 0, -3/2, 0, 5/2, 0
    on_goal 5 => use 3/8, 0, -30/8, 0, 35/8
    --> ⊢ (∀ (x : ℝ), leg 0 x = 1 + 0 * x + 0 * x ^ 2 + 0 * x ^ 3 + 0 * x ^ 4) ∧ ∀ (x : ℝ), -1 ≤ x → x ≤ 1 → |2 * 0 + 2 * (3 * 0) * x + 3 * (4 * 0) * x ^ 2 + 4 * 0 * x ^ 3 + 0 * x ^ 4| ≤ lgb 0
    all_goals refine ⟨fun x => by simp [leg] <;> ring, fun x _ _ => abs_le.2 ⟨?_, ?_⟩⟩ <;> simp [lgb] <;> nlinarith
  simp only [h]
  --> ⊢ |p + q * x + r * x ^ 2 + s * x ^ 3 + w * x ^ 4 - ((1 - t) * (p + q * a + r * a ^ 2 + s * a ^ 3 + w * a ^ 4) + t * (p + q * b + r * b ^ 2 + s * b ^ 3 + w * b ^ 4))| ≤ lgb l * (b - a) ^ 2 / 8
  exact chord (d p q r s w) (d _ _ _ _ _) (fun x hx => m x ((abs_le.1 ha).1.trans hx.1) (hx.2.trans (abs_le.1 hb).2)) hx e
theorem rd0 (l a r) : rd l 0 a r = r ^ l := by rw [rd]; /-> ⊢ (if 0 = 0 then r ^ l else ↑l * rd (l - 1) (0 - 1) a r - 2 * a * rd (l + 1) (0 - 1) a r) = r ^ l -/ simp
theorem rd_deriv (a s : ℝ) (k l : ℕ) : HasDerivAt (fun s => rd l k a s * exp (-a * s ^ 2)) (rd l (k + 1) a s * exp (-a * s ^ 2)) s := by
  have e (l k s) : rd l (k + 1) a s = l * rd (l - 1) k a s - 2 * a * rd (l + 1) k a s := by rw [rd]; /-> ⊢ (if k + 1 = 0 then s ^ l else ↑l * rd (l - 1) (k + 1 - 1) a s - 2 * a * rd (l + 1) (k + 1 - 1) a s) = … -/ simp
  induction k generalizing l with
  --> ⊢ HasDerivAt (fun s => rd l 0 a s * rexp (-a * s ^ 2)) (rd l (0 + 1) a s * rexp (-a * s ^ 2)) s
  | zero => simp only [e, rd0]; /-> ⊢ HasDerivAt (fun s => s ^ l * rexp (-a * s ^ 2)) ((↑l * s ^ (l - 1) - 2 * a * s ^ (l + 1)) * rexp (-a * s ^ 2)) s -/ exact ((hasDerivAt_pow l s).fun_mul ((hasDerivAt_pow 2 s).const_mul (-a)).exp).congr_deriv (by simp; /-> ⊢ ↑l * s ^ (l - 1) * rexp (-(a * s ^ 2)) + -(s ^ l * (rexp (-(a * s ^ 2)) * (a * (2 * s)))) = … * rexp (-(a * s ^ 2)) -/ ring)
  | succ k ih =>
    --> ih : ∀ (l : ℕ), HasDerivAt (fun s => rd l k a s * rexp (-a * s ^ 2)) (rd l (k + 1) a s * rexp (-a * s ^ 2)) s
    --> ⊢ HasDerivAt (fun s => rd l (k + 1) a s * rexp (-a * s ^ 2)) (rd l (k + 1 + 1) a s * rexp (-a * s ^ 2)) s
    rw [e l (k + 1)]; simp only [e l k, sub_mul, mul_assoc _ (rd _ _ _ _)]
    --> ⊢ HasDerivAt (fun s => ↑l * (rd (l - 1) k a s * rexp (-a * s ^ 2)) - 2 * a * (rd (l + 1) k a s * rexp (-a * s ^ 2))) (↑l * (rd (l - 1) (k + 1) a s * rexp (-a * s ^ 2)) - 2 * a * (rd (l + 1) (k + 1) a s * rexp (-a * s ^ 2))) s
    exact ((ih (l - 1)).const_mul (l : ℝ)).fun_sub ((ih (l + 1)).const_mul (2 * a))
theorem rd_le {a s t : ℝ} (ha : 0 < a) (hs : 0 ≤ s) (h : s ≤ t) (k l : ℕ) : |rd l k a s| ≤ rb l k a t := by
  induction k generalizing l with
  --> ⊢ |rd l 0 a s| ≤ rb l 0 a t
  | zero => rw [rd, rb]; simp only [if_true]; rw [abs_of_nonneg (by positivity)]; /-> ⊢ s ^ l ≤ t ^ l -/ gcongr
  | succ k ih =>
    --> ih : ∀ (l : ℕ), |rd l k a s| ≤ rb l k a t  ⊢ |rd l (k + 1) a s| ≤ rb l (k + 1) a t
    rw [rd, rb]; simp only [Nat.succ_ne_zero, if_false, Nat.add_sub_cancel]
    --> ⊢ |↑l * rd (l - 1) k a s - 2 * a * rd (l + 1) k a s| ≤ ↑l * rb (l - 1) k a t + 2 * a * rb (l + 1) k a t
    grw [abs_sub]; simp only [abs_mul, abs_of_pos ha, Nat.abs_cast, abs_two]
    --> ⊢ ↑l * |rd (l - 1) k a s| + 2 * a * |rd (l + 1) k a s| ≤ ↑l * rb (l - 1) k a t + 2 * a * rb (l + 1) k a t
    grw [ih, ih]
def UU (μ d : ℝ) : ℝ := 1 / d - softCoulomb μ d
theorem UU_pos (μ) {d : ℝ} (h : 0 < d) : 0 ≤ UU μ d := sub_nonneg.2 (softCoulomb_le μ h)
theorem line (H : Harm.Facts) {m : ℕ} (hm : m < nln) {d : ℝ} (h : 0 < d) : lna m - lnb m * d ^ 2 ≤ UU mu0 d := by
  obtain ⟨b, e0, z, e, c⟩ := H.2.1 m hm
  --> b : 0 ≤ lnb m;  e0 : 0 ≤ lm m nlm;  z : lm m 0 = 0;  e : lna m ≤ lnb m * lm m nlm ^ 2
  --> c : ∀ i < nlm, lna m ≤ lnP m (lm m i) (lm m (i + 1)) 0 + ∑ k ∈ range 4, min 0 (lnP m (lm m i) (lm m (i + 1)) (k + 1))
  have le := H.1.2.2.1
  --> le : 0 < lne
  rcases le_total d (lm m nlm) with l | l
  --> l : d ≤ lm m nlm
  · have := (((minorant_poles 0 1 (by simp)).add (minorant_soft (-1) mu0)).add (mg (lnb m) 1 le)).le (g := lm m) c H.1.2.1 z.ge h (by linarith) (.inr l)
    --> this : lna m ≤ 0 / d ^ 2 + 1 / d + -1 * softCoulomb mu0 d + lnb m * ((d ^ 2) ^ 1 * rexp (-lne * d ^ 2))
    have o : exp (-lne * d ^ 2) ≤ 1 := exp_le_one_iff.2 (by nlinarith [sq_nonneg d])
    grw [o] at this; simp only [zero_div] at this; unfold UU; /-> this : lna m ≤ 0 + 1 / d + -1 * softCoulomb mu0 d + lnb m * ((d ^ 2) ^ 1 * 1)  ⊢ lna m - lnb m * d ^ 2 ≤ 1 / d - softCoulomb mu0 d -/ linarith
  --> l : lm m nlm ≤ d
  · grw [l] at e; /-> e : lna m ≤ lnb m * d ^ 2 -/ linarith [UU_pos mu0 h]
theorem tau_pos (r) : 0 ≤ tau r := le_max_left _ _
theorem tau_anti {r s : ℝ} (h : r ≤ s) : tau s ≤ tau r := by unfold tau; /-> ⊢ max 0 (min 1 ((2.1 - s) / 1.1)) ≤ max 0 (min 1 ((2.1 - r) / 1.1)) -/ gcongr
theorem tau_sum (x : Space) : tau ‖x - ctr 0‖ + tau ‖x - ctr 1‖ + tau ‖x - ctr 2‖ ≤ 1 := by
  have a := far (a := 0) (b := 1) (t := 3.1) (by norm_num [sum_range_succ, cx]) x
  --> a : 3.1 ≤ ‖x - ctr 0‖ + ‖x - ctr 1‖
  have b := far (a := 2) (b := 1) (t := 3.1) (by norm_num [sum_range_succ, cx]) x
  --> b : 3.1 ≤ ‖x - ctr 2‖ + ‖x - ctr 1‖
  have c := far (a := 0) (b := 2) (t := 6) (by norm_num [sum_range_succ, cx]) x
  --> c : 6 ≤ ‖x - ctr 0‖ + ‖x - ctr 2‖
  have k (r) : tau r = 0 ∨ r ≤ 2.1 ∧ tau r ≤ 1 ∧ tau r * 1.1 ≤ 2.1 - r := by
    unfold tau; norm_num only; /-> ⊢ max 0 (min 1 ((21 / 10 - r) / (11 / 10))) = 0 ∨ r ≤ 21 / 10 ∧ max 0 (min 1 ((21 / 10 - r) / (11 / 10))) ≤ 1 ∧ max 0 (min 1 ((21 / 10 - r) / (11 / 10))) * (11 / 10) ≤ 21 / 10 - r -/ grind
  rcases k ‖x - ctr 0‖ with _ | ⟨_, _, _⟩ <;> rcases k ‖x - ctr 1‖ with _ | ⟨_, _, _⟩ <;> rcases k ‖x - ctr 2‖ with _ | ⟨_, _, _⟩ <;> linarith
theorem tril {a b c a' b' c' A B p q r : ℝ} (ha : |a - a'| ≤ p) (hb : |b - b'| ≤ q) (hc : |c - c'| ≤ r) (hA : |a'| ≤ A) (hB : |b'| ≤ B) (hC : |c| ≤ 1) :
    a * b * c ≤ a' * b' * c' + ((A + p) * q + p * B) + A * B * r := by
  have := (abs_nonneg _).trans ha; have := (abs_nonneg _).trans hb; have := (abs_nonneg _).trans hA; have := (abs_nonneg _).trans hB
  --> this✝² : 0 ≤ p;  this✝¹ : 0 ≤ q;  this✝ : 0 ≤ A;  this : 0 ≤ B
  have : |((a' + (a - a')) * (b - b') + (a - a') * b') * c + a' * b' * (c - c')| ≤ ((A + p) * q + p * B) * 1 + A * B * r := by
    grw [abs_add_le, abs_mul, abs_add_le, abs_mul, abs_add_le]; simp only [abs_mul]; /-> ⊢ ((|a'| + |a - a'|) * |b - b'| + |a - a'| * |b'|) * |c| + |a'| * |b'| * |c - c'| ≤ … -/ gcongr
  linarith [(abs_le.1 this).2]
theorem ragged (o l : ℕ → ℕ) (h0 : o 0 = 0) (f : ℕ → ℝ) (n) (h : ∀ q < n, o (q + 1) = o q + l q) :
    ∑ i ∈ range (o n), f i = ∑ q ∈ range n, ∑ m ∈ range (l q), f (o q + m) := by
  induction n with
  | zero => simp [h0]
  | succ n ih => rw [h n (by omega), sum_range_add, ih fun q hq => h q (by omega), sum_range_succ]

end Z
end
end

-- Module Sh_P
def Sh_P.Facts : Prop :=
  ((Numerics.«qo_P» (0 : ℕ)) = (0 : ℕ)) ∧
  (∀ «q» : ℕ, «q» < (Numerics.«nq_P») → (((Numerics.«ql_P» «q») < (5 : ℕ)) ∧ (((Numerics.«qA_P» «q») < (5 : ℕ)) ∧ (((Numerics.«qo_P» («q» + (1 : ℕ))) = ((Numerics.«qo_P» «q») + (((2 : ℕ) * (Numerics.«ql_P» «q»)) + (1 : ℕ)))) ∧ (∀ … (the rest restates the numerics in Lean)
section
noncomputable section
open MeasureTheory Finset QM Numerics
open Real
set_option maxHeartbeats 1000000
namespace Z
def f_P (i : ℕ) : (Space → ℝ) := cb N_A (frow_P i) g_A
def R_P (q : ℕ) (r : ℝ) : ℝ := r ^ ql_P q * ∑ e ∈ range 22, qc_P q e * exp (-ex e * r ^ 2)
def ro_P (a : ℕ) (r : ℝ) : ℝ := ∑ q ∈ range nq_P, if qA_P q = a then R_P q r ^ 2 else 0
def fs_P (q m : ℕ) (x : Space) : ℝ := √(hw (ql_P q) m) * Yh (ql_P q) m (x - ctr (qA_P q)) * ∑ e ∈ range 22, qc_P q e * exp (-ex e * ‖x - ctr (qA_P q)‖ ^ 2)
theorem tf_P (H : Bas_A.Facts) (i) : Trial (f_P i) := trial_cb (tg_A H) _
variable (S : Sh_P.Facts)
include S
theorem fsum_P (F : ℕ → (Space → ℝ) → ℝ) : ∑ i ∈ range nk_P, F (fq_P i) (f_P i) = ∑ q ∈ range nq_P, ∑ m ∈ range (2 * ql_P q + 1), F q (fs_P q m) := by
  have e (i) (h : i < nk_P) : f_P i = fs_P (fq_P i) (fM_P i) := by
    ext x; unfold f_P frow_P; simp only [cb_sum]; rw [fs_P, mul_sum]; refine sc fun e he => ?_
    --> x : Space;  e : ℕ;  he : e < 22
    --> ⊢ ∑ t ∈ range (hn (fl_P i) (fM_P i)), cb N_A (fun i_1 => if ix_A (qA_P (fq_P i)) e (he0 (fl_P i) (fM_P i) t) (he1 (fl_P i) (fM_P i) t) (he2 (fl_P i) (fM_P i) t) = i_1 then qc_P (fq_P i) e * (√(hw (fl_P i) (fM_P i)) * hc (fl_P i) (fM_P i) t) else 0) g_A x = √(hw (ql_P (fq_P i)) (fM_P i)) * Yh (ql_P (fq_P i)) (fM_P i) (x - ctr (qA_P (fq_P i))) * (qc_P (fq_P i) e * rexp (-ex e * ‖x - ctr (qA_P (fq_P i))‖ ^ 2))
    rw [Yh, mul_sum, sum_mul]; refine sc fun t ht => ?_
    --> t : ℕ;  ht : t < hn (fl_P i) (fM_P i)
    --> ⊢ … = √(hw (ql_P (fq_P i)) (fM_P i)) * (hc (ql_P (fq_P i)) (fM_P i) t * ((x - ctr (qA_P (fq_P i))).ofLp 0 ^ he0 (ql_P (fq_P i)) (fM_P i) t * (x - ctr (qA_P (fq_P i))).ofLp 1 ^ he1 (ql_P (fq_P i)) (fM_P i) t * (x - ctr (qA_P (fq_P i))).ofLp 2 ^ he2 (ql_P (fq_P i)) (fM_P i) t)) * …
    rcases S.2.2.1 i h e he t ht with z | o
    --> z : qc_P (fq_P i) e = 0
    · simp [z, cb]
    --> o : ok_A (qA_P (fq_P i)) e (he0 (fl_P i) (fM_P i) t) (he1 (fl_P i) (fM_P i) t) (he2 (fl_P i) (fM_P i) t) = 1
    · rw [okk_A o]; simp [gto, Fin.prod_univ_three, fl_P]; ring
  rw [sc fun i h => congrArg (F (fq_P i)) (e i h), nk_P, ragged qo_P _ S.1 _ _ fun q h => (S.2.1 q h).2.2.1]
  --> ⊢ ∑ q ∈ range nq_P, ∑ m ∈ range (2 * ql_P q + 1), F (fq_P (qo_P q + m)) (fs_P (fq_P (qo_P q + m)) (fM_P (qo_P q + m))) = …
  exact sc fun q h => sc fun m hm => by simp [fM_P, (S.2.1 q h).2.2.2 m hm]
theorem fker_P (x y : Space) (c : ℝ) (h : ∀ q < nq_P, inner ℝ (x - ctr (qA_P q)) (y - ctr (qA_P q)) = ‖x - ctr (qA_P q)‖ * ‖y - ctr (qA_P q)‖ * c) :
    ∑ i ∈ range nk_P, f_P i x * f_P i y = ∑ q ∈ range nq_P, R_P q ‖x - ctr (qA_P q)‖ * R_P q ‖y - ctr (qA_P q)‖ * leg (ql_P q) c := by
  rw [fsum_P S fun _ f => f x * f y]; refine sc fun q hq => ?_
  --> q : ℕ;  hq : q < nq_P  ⊢ ∑ m ∈ range (2 * ql_P q + 1), fs_P q m x * fs_P q m y = …
  simp only [fs_P, mul_mul_mul_comm (√_ * _)]; rw [← sum_mul, addth (S.2.1 q hq).1 _ _ (h q hq), R_P, R_P]; ring
theorem fdiag_P (x : Space) : ∑ i ∈ range nk_P, f_P i x * f_P i x = ∑ a ∈ range 5, ro_P a ‖x - ctr a‖ := by
  unfold ro_P; rw [fker_P S x x 1 fun _ _ => by simp [sq], group _ _ fun q h => (S.2.1 q h).2.1]; /-> ⊢ ∑ q ∈ range nq_P, R_P q ‖x - ctr (qA_P q)‖ * R_P q ‖x - ctr (qA_P q)‖ * leg (ql_P q) 1 = ∑ t ∈ range nq_P, R_P t ‖x - ctr (qA_P t)‖ ^ 2 -/ simp [leg1, sq]
theorem md_P (B : Base.Facts) {r₀} (a g) {h} (hh : ∀ e < 22, h ≤ ex e) : Minorant r₀ 4 (fun r => g * exp (h * r ^ 2) * ro_P a r) (dP_P a g h) :=
  mc (Minorant.sum fun l _ => .sum fun e he => .sum fun f hf => mg _ l (by linarith [hh e he, B.1 f hf])) fun r => by
    --> ⊢ ∑ j ∈ range 5, ∑ j_1 ∈ range 22, ∑ j_2 ∈ range 22, g * Sc_P a j j_1 j_2 * ((r ^ 2) ^ j * rexp (-(ex j_1 + ex j_2 - h) * r ^ 2)) = g * rexp (h * r ^ 2) * ro_P a r
    rw [ro_P, ← group nq_P ql_P (fun q h => (S.2.1 q h).1) fun _ q => if qA_P q = a then R_P q r ^ 2 else 0, mul_sum]
    --> ⊢ … = ∑ i ∈ range 5, g * rexp (h * r ^ 2) * ∑ t ∈ range nq_P, if ql_P t = i then if qA_P t = a then R_P t r ^ 2 else 0 else 0
    refine sc fun l _ => ?_
    --> l : ℕ;  x✝ : l < 5
    --> ⊢ ∑ j ∈ range 22, ∑ j_1 ∈ range 22, g * Sc_P a l j j_1 * ((r ^ 2) ^ l * rexp (-(ex j + ex j_1 - h) * r ^ 2)) = g * rexp (h * r ^ 2) * ∑ t ∈ range nq_P, if ql_P t = l then … else 0
    simp only [Sc_P, mul_sum, sum_mul, sum_comm (t := range nq_P)]; refine sc fun q _ => ?_
    --> q : ℕ;  x✝ : q < nq_P
    --> ⊢ ∑ x ∈ range 22, ∑ x_1 ∈ range 22, (g * if qA_P q = a ∧ ql_P q = l then qc_P q x * qc_P q x_1 else 0) * ((r ^ 2) ^ l * rexp (-(ex x + ex x_1 - h) * r ^ 2)) = g * rexp (h * r ^ 2) * if ql_P q = l then if qA_P q = a then R_P q r ^ 2 else 0 else 0
    by_cases h1 : ql_P q = l <;> by_cases h2 : qA_P q = a <;> simp only [h1, h2, and_self, and_false, false_and, if_true, if_false, mul_zero, zero_mul, sum_const_zero]
    --> h1 : ql_P q = l;  h2 : qA_P q = a
    --> ⊢ ∑ x ∈ range 22, ∑ x_1 ∈ range 22, g * (qc_P q x * qc_P q x_1) * … = g * rexp (h * r ^ 2) * R_P q r ^ 2
    rw [R_P, mul_pow, sq (∑ _ ∈ _, _), sum_mul_sum]; simp only [mul_sum]; refine sc fun e _ => sc fun f _ => ?_
    --> e : ℕ;  x✝¹ : e < 22;  f : ℕ;  x✝ : f < 22
    --> ⊢ g * (qc_P q e * qc_P q f) * ((r ^ 2) ^ l * rexp (-(ex e + ex f - h) * r ^ 2)) = g * rexp (h * r ^ 2) * ((r ^ ql_P q) ^ 2 * (qc_P q e * rexp (-ex e * r ^ 2) * (qc_P q f * rexp (-ex f * r ^ 2))))
    rw [show -(ex e + ex f - h) * r ^ 2 = -ex e * r ^ 2 + -ex f * r ^ 2 + h * r ^ 2 by ring, exp_add, exp_add, h1]; /-> ⊢ g * (qc_P q e * qc_P q f) * ((r ^ 2) ^ l * (rexp (-ex e * r ^ 2) * rexp (-ex f * r ^ 2) * rexp (h * r ^ 2))) = g * rexp (h * r ^ 2) * ((r ^ l) ^ 2 * …) -/ ring

end Z
end
end

-- Module Usr_A
section

end

-- Module Cmp
section
noncomputable section
open MeasureTheory Finset QM Numerics
open Real
set_option maxHeartbeats 1000000
namespace Z
theorem compact (n : ℕ) (c f : ℕ → ℝ) (z r p : ℕ → ℕ) (hz : ∀ v, z v = if c v = 0 then 0 else 1) (hr : ∀ v, r v = ∑ w ∈ range v, z w)
    (hp : ∀ t < r n, p t = ∑ v ∈ range n, if r v = t ∧ z v = 1 then v else 0) :
    ∑ t ∈ range (r n), c (p t) * f (p t) = ∑ v ∈ range n, c v * f v := by
  have s (v) : r (v + 1) = r v + z v := by rw [hr, hr, sum_range_succ]
  have m : Monotone r := monotone_nat_of_le_succ fun v => by rw [s]; /-> v : ℕ  ⊢ r v ≤ r v + z v -/ omega
  have lt {a b} (h : a < b) : r a + z a ≤ r b := s a ▸ m h
  rw [ragged r z (by simp [hr]) _ n fun q _ => s q]; refine sc fun q hq => ?_
  --> q : ℕ;  hq : q < n  ⊢ ∑ m ∈ range (z q), c (p (r q + m)) * f (p (r q + m)) = c q * f q
  by_cases e : c q = 0
  --> e : c q = 0
  · simp [hz, e]
  --> e : ¬c q = 0
  have z1 : z q = 1 := by simp [hz, e]
  have : p (r q) = q := by
    rw [hp _ (by have := lt hq; omega), sum_eq_single_of_mem q (mem_range.2 hq) fun b _ ne => if_neg (by have := @lt b q; have := @lt q b; omega)]; /-> ⊢ (if r q = r q ∧ z q = 1 then q else 0) = q -/ simp [z1]
  simp [z1, this]

end Z
end
end

-- Module Goe_A
def Goe_A.Facts : Prop :=
  ((0 : ℝ) < (Numerics.«om_A»)) ∧
  True
section
noncomputable section
open MeasureTheory Finset QM Numerics
open Real
set_option maxHeartbeats 1000000
namespace Z
def D_A (d : ℕ) : (Space → ℝ) := cb (3 * N_A) (Dc_A d) E_A
def mf_A (i : ℕ) : (Space → ℝ) := cb nd_A (Mr_A i) D_A
theorem fast_A (d) (f : ℕ → ℝ) : (if out_A d = 0 ∧ dlo_A d + dln_A d ≤ 3 * N_A then ∑ m ∈ range (dln_A d), (if Dc_A d (dlo_A d + m) = 0 then 0 else Dc_A d (dlo_A d + m) * f (dlo_A d + m)) else ∑ m ∈ range (3 * N_A), Dc_A d m * f m) = ∑ m ∈ range (3 * N_A), Dc_A d m * f m := by
  refine ite_eq_right_iff.2 fun h => ?_
  --> h : out_A d = 0 ∧ dlo_A d + dln_A d ≤ 3 * N_A  ⊢ (∑ m ∈ range (dln_A d), …) = …
  simp only [skip0]; refine (window h.2 (fun m => Dc_A d m * f m) fun i hi z => ?_).symm
  --> i : ℕ;  hi : i < 3 * N_A;  z : ¬(dlo_A d ≤ i ∧ i < dlo_A d + dln_A d)  ⊢ Dc_A d i * f i = 0
  have := sum_eq_zero_iff.1 h.1 i (mem_range.2 hi)
  --> this : (if dlo_A d ≤ i ∧ i < dlo_A d + dln_A d ∨ Dc_A d i = 0 then 0 else 1) = 0
  by_cases e : Dc_A d i = 0
  --> e : Dc_A d i = 0
  · rw [e, zero_mul]
  --> e : ¬Dc_A d i = 0
  · rw [if_neg (not_or.2 ⟨z, e⟩)] at this; /-> this : 1 = 0 -/ omega
theorem cX_A (d) (f : ℕ → ℝ) : ∑ t ∈ range (rXg_A d N_A), X_A d (pX_A d t) * f (pX_A d t) = ∑ v ∈ range N_A, X_A d v * f v :=
  compact _ _ _ (zX_A d) _ _ (fun _ => rfl) (fun _ => rfl) fun _ _ => rfl
theorem cY_A (d) (f : ℕ → ℝ) : ∑ t ∈ range (rYg_A d nd_A), Y_A d (pY_A d t) * f (pY_A d t) = ∑ v ∈ range nd_A, Y_A d v * f v :=
  compact _ _ _ (zY_A d) _ _ (fun _ => rfl) (fun _ => rfl) fun _ _ => rfl
variable (H : Bas_A.Facts)
include H
theorem tD_A (d) : Trial (D_A d) := trial_cb (tE_A H) _
theorem tm_A (d) : Trial (mf_A d) := trial_cb (fun d _ => tD_A H d) _
theorem GD_eq_A {n} (h : n < 3 * N_A) (d) : GD_A n d = ip (E_A n) (D_A d) := by
  rw [GD_A, fast_A d (G_A n)]; /-> ⊢ ∑ m ∈ range (3 * N_A), Dc_A d m * G_A n m = ip (E_A n) (D_A d) -/ simp only [G_eq_A H (by omega), D_A, ipr (tE_A H) (tE_A H n h)]
theorem SD_eq_A (e d) : SD_A e d = ip (D_A e) (D_A d) := by
  rw [ipc, D_A, ipl (tE_A H) (tD_A H e)]; /-> ⊢ SD_A e d = ∑ i ∈ range (3 * N_A), Dc_A d i * ip (E_A i) (D_A e) -/ exact (fast_A d (DG_A e)).trans <| sc fun m h => by rw [DG_A, GD_eq_A H h]
theorem tr_eq_A : tr_A = ∑ i ∈ range nM_A, ip (mf_A i) (mf_A i) := sc fun i _ => by
  --> ⊢ ∑ d ∈ range nd_A, Mr_A i d * ∑ e ∈ range nd_A, Mr_A i e * SD_A d e = ip (mf_A i) (mf_A i)
  rw [mf_A, ipl (fun d _ => tD_A H d) (trial_cb (fun d _ => tD_A H d) _)]; /-> ⊢ … = ∑ i_1 ∈ range nd_A, Mr_A i i_1 * ip (D_A i_1) (cb nd_A (Mr_A i) D_A) -/ simp only [SD_eq_A H, ipr (fun d _ => tD_A H d) (tD_A H _)]
theorem goe_A (B : Base.Facts) (W : Win_A.Facts) (G : Goe_A.Facts) {u : (Space → ℝ)} (hu : Trial u) :
    quad nd_A Bm_A (fun d => ip (D_A d) u) ≤ eta_A * KE u + PE v_A u + (kap_A + om_A) * ip u u + ∑ i ∈ range nM_A, ip (mf_A i) u ^ 2 := by
  set z := fun d => ip (D_A d) u
  --> ⊢ quad nd_A Bm_A z ≤ eta_A * KE u + PE v_A u + (kap_A + om_A) * ip u u + ∑ i ∈ range nM_A, ip (mf_A i) u ^ 2
  have td : ∀ d < nd_A, Trial (D_A d) := fun d _ => tD_A H d
  have th : ∀ n < N_A, Trial (E_A (N_A + n)) := fun n h => tE_A H _ (by omega)
  let xs d := cb N_A (X_A d) g_A
  let hs d := cb N_A (X_A d) fun n => E_A (N_A + n)
  let ys d := cb nd_A (Y_A d) D_A
  have tx : ∀ d < nd_A, Trial (xs d) := fun _ _ => trial_cb (tg_A H) _
  have t2 : ∀ d < nd_A, Trial (hs d) := fun _ _ => trial_cb th _
  have ty : ∀ d < nd_A, Trial (ys d) := fun _ _ => trial_cb td _
  have o := G.1
  --> o : 0 < om_A
  have be := qc (n := nd_A) (A := Bm_A) (B := fun d e => 2 * Y_A d e - ip (hs d) (xs e) - 1 / om_A * (ip (ys d) (ys e) - 2 * ip (hs d) (ys e) + ip (hs d) (hs e))
      - ∑ f ∈ range nf_A, pen_A f * (LW_A d f * LW_A e f) + ∑ i ∈ range nM_A, Mr_A i d * Mr_A i e) (fun d hd e he => by
    --> d : ℕ;  hd : d < nd_A;  e : ℕ;  he : e < nd_A
    --> ⊢ Bm_A d e = 2 * Y_A d e - ip (hs d) (xs e) - 1 / om_A * (ip (ys d) (ys e) - 2 * ip (hs d) (ys e) + ip (hs d) (hs e)) - ∑ f ∈ range nf_A, pen_A f * (LW_A d f * LW_A e f) + ∑ i ∈ range nM_A, Mr_A i d * Mr_A i e
    have a : ∑ f ∈ range nd_A, Y_A d f * YS_A e f = ip (ys d) (ys e) := by
      rw [ipl td (ty e he)]; simp only [YS_A, cY_A _ (SD_A _)]; /-> ⊢ ∑ x ∈ range nd_A, Y_A d x * ∑ v ∈ range nd_A, Y_A e v * SD_A x v = ∑ i ∈ range nd_A, Y_A d i * ip (D_A i) (ys e) -/ simp only [SD_eq_A H, ys, ipr td (tD_A H _)]
    have b : ∑ n ∈ range N_A, X_A d n * HX_A e n = ip (hs d) (xs e) * om_A + ip (hs d) (hs e) - 2 * ip (hs d) (ys e) := by
      rw [ipl th (tx e he), ipl th (t2 e he), ipl th (ty e he), sum_mul, mul_sum, ← sum_add_distrib, ← sum_sub_distrib]
      --> ⊢ ∑ n ∈ range N_A, X_A d n * HX_A e n = ∑ x ∈ range N_A, (X_A d x * ip (E_A (N_A + x)) (xs e) * om_A + X_A d x * ip (E_A (N_A + x)) (hs e) - 2 * (X_A d x * ip (E_A (N_A + x)) (ys e)))
      refine sc fun n hn => ?_
      --> n : ℕ;  hn : n < N_A
      --> ⊢ X_A d n * HX_A e n = X_A d n * ip (E_A (N_A + n)) (xs e) * om_A + X_A d n * ip (E_A (N_A + n)) (hs e) - 2 * (X_A d n * ip (E_A (N_A + n)) (ys e))
      rw [ipr (tg_A H) (th n hn), ipr th (th n hn), ipr td (th n hn), HX_A, cX_A e (G_A (N_A + n)), cX_A e fun m => G_A (N_A + n) (N_A + m), cY_A e (GD_A (N_A + n))]
      --> ⊢ X_A d n * ((∑ v ∈ range N_A, X_A e v * G_A (N_A + n) v) * om_A + ∑ v ∈ range N_A, X_A e v * G_A (N_A + n) (N_A + v) - 2 * ∑ v ∈ range nd_A, Y_A e v * GD_A (N_A + n) v) = (X_A d n * ∑ i ∈ range N_A, X_A e i * ip (E_A (N_A + n)) (g_A i)) * om_A + X_A d n * ∑ i ∈ range N_A, X_A e i * ip (E_A (N_A + n)) (E_A (N_A + i)) - 2 * (X_A d n * ∑ i ∈ range nd_A, Y_A e i * ip (E_A (N_A + n)) (D_A i))
      simp only [G_eq_A H (by omega), GD_eq_A H (show N_A + n < _ by omega)]
      --> ⊢ X_A d n * ((∑ x ∈ range N_A, X_A e x * ip (E_A (N_A + n)) (E_A x)) * om_A + ∑ x ∈ range N_A, X_A e x * ip (E_A (N_A + n)) (E_A (N_A + x)) - 2 * ∑ x ∈ range nd_A, Y_A e x * ip (E_A (N_A + n)) (D_A x)) = … + X_A d n * ∑ x ∈ range N_A, X_A e x * ip (E_A (N_A + n)) (E_A (N_A + x)) - 2 * (X_A d n * ∑ x ∈ range nd_A, Y_A e x * ip (E_A (N_A + n)) (D_A x))
      rw [sc (f := fun m => X_A e m * ip (E_A (N_A + n)) (E_A m)) fun m hm => by rw [E0_A hm]]; /-> ⊢ X_A d n * ((∑ i ∈ range N_A, …) * om_A + … - 2 * …) = (X_A d n * ∑ i ∈ range N_A, X_A e i * ip (E_A (N_A + n)) (g_A i)) * om_A + X_A d n * ∑ x ∈ range N_A, X_A e x * ip (E_A (N_A + n)) (E_A (N_A + x)) - 2 * (X_A d n * ∑ x ∈ range nd_A, Y_A e x * ip (E_A (N_A + n)) (D_A x)) -/ ring
    rw [Bm_A, cX_A d (HX_A e), cY_A d (YS_A e), a, b]; field_simp; ring) z
  --> be : quad nd_A Bm_A z = quad nd_A (fun d e => 2 * Y_A d e - ip (hs d) (xs e) - 1 / om_A * (ip (ys d) (ys e) - 2 * ip (hs d) (ys e) + ip (hs d) (hs e)) - ∑ f ∈ range nf_A, pen_A f * (LW_A d f * LW_A e f) + ∑ i ∈ range nM_A, Mr_A i d * Mr_A i e) z
  simp only [quad_add, quad_sub, quad_mul, quad_sum, ← ipp t2 tx, ← ipp t2 t2, ← ipp t2 ty, ← ipp ty ty] at be
  --> be : quad nd_A Bm_A z = 2 * quad nd_A Y_A z - ip (cb nd_A z hs) (cb nd_A z xs) - 1 / om_A * (ip (cb nd_A z ys) (cb nd_A z ys) - 2 * ip (cb nd_A z hs) (cb nd_A z ys) + ip (cb nd_A z hs) (cb nd_A z hs)) - ∑ x ∈ range nf_A, pen_A x * quad nd_A (fun i j => LW_A i x * LW_A j x) z + ∑ a ∈ range nM_A, quad nd_A (fun i j => Mr_A a i * Mr_A a j) z
  have qo (c : ℕ → ℝ) : quad nd_A (fun d e => c d * c e) z = (∑ d ∈ range nd_A, c d * z d) ^ 2 := by
    rw [sq, sum_mul_sum]; /-> ⊢ quad nd_A (fun d e => c d * c e) z = ∑ i ∈ range nd_A, ∑ j ∈ range nd_A, c i * z i * (c j * z j) -/ exact sc fun _ _ => sc fun _ _ => by ring
  simp only [qo] at be
  --> be : quad nd_A Bm_A z = … - ∑ x ∈ range nf_A, pen_A x * (∑ d ∈ range nd_A, LW_A d x * z d) ^ 2 + ∑ x ∈ range nM_A, (∑ d ∈ range nd_A, Mr_A x d * z d) ^ 2
  have lp : Lp (cb nd_A z xs) _ := lp_cb (fun d _ => lp_cb (lpg_A H) (X_A d)) z
  --> lp : Lp (cb nd_A z xs) (cb nd_A z fun d => cb N_A (X_A d) L_A)
  have he (p) : cb nd_A z hs p = kap_A * cb nd_A z xs p - eta_A / 2 * cb nd_A z (fun d => cb N_A (X_A d) L_A) p + v_A p * cb nd_A z xs p := by
    simp only [cb, hs, xs, mul_sum, ← sum_add_distrib, ← sum_sub_distrib]
    --> ⊢ ∑ x ∈ range nd_A, ∑ i ∈ range N_A, z x * (X_A x i * E_A (N_A + i) p) = ∑ x ∈ range nd_A, ∑ x_1 ∈ range N_A, (kap_A * (z x * (X_A x x_1 * g_A x_1 p)) - eta_A / 2 * (z x * (X_A x x_1 * L_A x_1 p)) + v_A p * (z x * (X_A x x_1 * g_A x_1 p)))
    exact sc fun _ _ => sc fun n hn => by rw [E1_A hn]; /-> x✝¹ : ℕ;  x✝ : x✝¹ < nd_A;  n : ℕ;  hn : n < N_A  ⊢ z x✝¹ * (X_A x✝¹ n * (kap_A * g_A n p - eta_A / 2 * L_A n p + v_A p * g_A n p)) = kap_A * (z x✝¹ * (X_A x✝¹ n * g_A n p)) - eta_A / 2 * (z x✝¹ * (X_A x✝¹ n * L_A n p)) + v_A p * (z x✝¹ * (X_A x✝¹ n * g_A n p)) -/ ring
  have yu : quad nd_A Y_A z = ip (cb nd_A z ys) u := by
    simp only [ipl ty hu, ys, ipl td hu, mul_sum, quad, mul_assoc, z]
  have lw (f) (hf : f < nf_A) : ip (cb N_A (wrow_A f) g_A) (fun p => u p - cb nd_A z xs p) = ∑ d ∈ range nd_A, LW_A d f * z d := by
    have : cb N_A (wrow_A f) g_A = D_A (nu_A + f) := by rw [← cb0_A, D_A]; congr 1; ext n; /-> n : ℕ  ⊢ (if n < N_A then wrow_A f n else 0) = Dc_A (nu_A + f) n -/ simp [Dc_A]
    rw [this, ip_sub hu lp.t (tD_A H _), ipr tx (tD_A H _)]; simp only [LW_A, cX_A _ (DG_A _), sub_mul, sum_sub_distrib]
    --> ⊢ ip (D_A (nu_A + f)) u - ∑ i ∈ range nd_A, z i * ip (D_A (nu_A + f)) (xs i) = ∑ x ∈ range nd_A, ↑(if x = nu_A + f then 1 else 0) * z x - ∑ x ∈ range nd_A, (∑ v ∈ range N_A, X_A x v * DG_A (nu_A + f) v) * z x
    congr 1
    --> ⊢ ip (D_A (nu_A + f)) u = ∑ x ∈ range nd_A, ↑(if x = nu_A + f then 1 else 0) * z x
    · simp [nd_A, hf, z]
    --> ⊢ ∑ i ∈ range nd_A, z i * ip (D_A (nu_A + f)) (xs i) = ∑ x ∈ range nd_A, (∑ v ∈ range N_A, X_A x v * DG_A (nu_A + f) v) * z x
    · refine sc fun d _ => ?_
      --> d : ℕ;  x✝ : d < nd_A
      --> ⊢ z d * ip (D_A (nu_A + f)) (xs d) = (∑ v ∈ range N_A, X_A d v * DG_A (nu_A + f) v) * z d
      rw [mul_comm, ipr (tg_A H) (tD_A H _)]; congr 1
      --> ⊢ ∑ i ∈ range N_A, X_A d i * ip (D_A (nu_A + f)) (g_A i) = ∑ v ∈ range N_A, X_A d v * DG_A (nu_A + f) v
      exact sc fun n hn => by rw [DG_A, GD_eq_A H (by omega), E0_A hn, ipc]
  have T2 := trial_cb t2 z; have Ty := trial_cb ty z
  --> T2 : Trial (cb nd_A z hs);  Ty : Trial (cb nd_A z ys)
  generalize cb nd_A z xs = x, cb nd_A z hs = h, cb nd_A z ys = y, cb nd_A z (fun d => cb N_A (X_A d) L_A) = l at *
  --> x h y l : Space → ℝ
  --> be : quad nd_A Bm_A z = 2 * quad nd_A Y_A z - ip h x - 1 / om_A * (ip y y - 2 * ip h y + ip h h) - … + …
  --> lp : Lp x l;  he : ∀ (p : Space), h p = kap_A * x p - eta_A / 2 * l p + v_A p * x p
  --> yu : quad nd_A Y_A z = ip y u
  --> lw : ∀ f < nf_A, (ip (cb N_A (wrow_A f) g_A) fun p => u p - x p) = ∑ d ∈ range nd_A, LW_A d f * z d
  --> T2 : Trial h;  Ty : Trial y
  have t := lp.t; have tl := lp.l; have tv := tv_A H
  --> t : Trial x;  tl : Trial l;  tv : Trial v_A
  have c := crude_A B H W (u := fun p => u p - x p) (by fun_prop)
  --> c : 0 ≤ (((eta_A * KE fun p => u p - x p) + PE v_A fun p => u p - x p) + kap_A * ip (fun p => u p - x p) fun p => u p - x p) + ∑ d ∈ range nf_A, pen_A d * (ip (cb N_A (wrow_A d) g_A) fun p => u p - x p) ^ 2
  rw [lp.ke hu, PE_sq (by fun_prop) hu t, ip_sq1 hu t, sc fun f hf => congrArg (pen_A f * · ^ 2) (lw f hf), ipc u x] at c
  --> c : 0 ≤ eta_A * (KE u + ip l u - ip l x / 2) + (PE v_A u - 2 * ip (fun x_1 => v_A x_1 * x x_1) u + PE v_A x) + kap_A * (ip u u - 2 * ip x u + ip x x) + ∑ i ∈ range nf_A, pen_A i * (∑ d ∈ range nd_A, LW_A d i * z d) ^ 2
  have am := ip_am (f := fun p => y p - h p) (by fun_prop) hu o
  --> am : 2 * ip (fun p => y p - h p) u ≤ (1 / om_A * ip (fun p => y p - h p) fun p => y p - h p) + om_A * ip u u
  rw [ip_sq1 Ty T2, ipc _ u, ip_sub Ty T2 hu, ipc u y, ipc u h, ipc y h] at am
  --> am : 2 * (ip y u - ip h u) ≤ 1 / om_A * (ip y y - 2 * ip h y + ip h h) + om_A * ip u u
  have hh {f} (hf : Trial f) : ip h f = kap_A * ip x f - eta_A / 2 * ip l f + ip (fun p => v_A p * x p) f := by
    simp only [ip, he, add_mul, sub_mul, mul_assoc]; /-> ⊢ ∫ (x_1 : Space), kap_A * (x x_1 * f x_1) - eta_A / 2 * (l x_1 * f x_1) + v_A x_1 * (x x_1 * f x_1) = ((kap_A * ∫ (x_1 : Space), x x_1 * f x_1) - eta_A / 2 * ∫ (x : Space), l x * f x) + ∫ (x_1 : Space), v_A x_1 * (x x_1 * f x_1) -/ splt
  have pe : PE v_A x = ip (fun p => v_A p * x p) x := ic fun _ => by ring
  simp only [mf_A, ipl td hu]
  --> ⊢ quad nd_A Bm_A z ≤ … + ∑ x ∈ range nM_A, (∑ i ∈ range nd_A, Mr_A x i * ip (D_A i) u) ^ 2
  linarith [hh hu, hh t]

end Z
end
end

-- Module Sh_L
def Sh_L.Facts : Prop :=
  ((Numerics.«qo_L» (0 : ℕ)) = (0 : ℕ)) ∧
  (∀ «q» : ℕ, «q» < (Numerics.«nq_L») → (((Numerics.«ql_L» «q») < (5 : ℕ)) ∧ (((Numerics.«qA_L» «q») < (5 : ℕ)) ∧ (((Numerics.«qo_L» («q» + (1 : ℕ))) = ((Numerics.«qo_L» «q») + (((2 : ℕ) * (Numerics.«ql_L» «q»)) + (1 : ℕ)))) ∧ (∀ … (the rest restates the numerics in Lean)
section
noncomputable section
open MeasureTheory Finset QM Numerics
open Real
set_option maxHeartbeats 1000000
namespace Z
def f_L (i : ℕ) : (Space → ℝ) := cb N_A (frow_L i) g_A
def R_L (q : ℕ) (r : ℝ) : ℝ := r ^ ql_L q * ∑ e ∈ range 22, qc_L q e * exp (-ex e * r ^ 2)
def ro_L (a : ℕ) (r : ℝ) : ℝ := ∑ q ∈ range nq_L, if qA_L q = a then R_L q r ^ 2 else 0
def fs_L (q m : ℕ) (x : Space) : ℝ := √(hw (ql_L q) m) * Yh (ql_L q) m (x - ctr (qA_L q)) * ∑ e ∈ range 22, qc_L q e * exp (-ex e * ‖x - ctr (qA_L q)‖ ^ 2)
theorem tf_L (H : Bas_A.Facts) (i) : Trial (f_L i) := trial_cb (tg_A H) _
variable (S : Sh_L.Facts)
include S
theorem fsum_L (F : ℕ → (Space → ℝ) → ℝ) : ∑ i ∈ range nk_L, F (fq_L i) (f_L i) = ∑ q ∈ range nq_L, ∑ m ∈ range (2 * ql_L q + 1), F q (fs_L q m) := by
  have e (i) (h : i < nk_L) : f_L i = fs_L (fq_L i) (fM_L i) := by
    ext x; unfold f_L frow_L; simp only [cb_sum]; rw [fs_L, mul_sum]; refine sc fun e he => ?_
    --> x : Space;  e : ℕ;  he : e < 22
    --> ⊢ ∑ t ∈ range (hn (fl_L i) (fM_L i)), cb N_A (fun i_1 => if ix_A (qA_L (fq_L i)) e (he0 (fl_L i) (fM_L i) t) (he1 (fl_L i) (fM_L i) t) (he2 (fl_L i) (fM_L i) t) = i_1 then qc_L (fq_L i) e * (√(hw (fl_L i) (fM_L i)) * hc (fl_L i) (fM_L i) t) else 0) g_A x = √(hw (ql_L (fq_L i)) (fM_L i)) * Yh (ql_L (fq_L i)) (fM_L i) (x - ctr (qA_L (fq_L i))) * (qc_L (fq_L i) e * rexp (-ex e * ‖x - ctr (qA_L (fq_L i))‖ ^ 2))
    rw [Yh, mul_sum, sum_mul]; refine sc fun t ht => ?_
    --> t : ℕ;  ht : t < hn (fl_L i) (fM_L i)
    --> ⊢ … = √(hw (ql_L (fq_L i)) (fM_L i)) * (hc (ql_L (fq_L i)) (fM_L i) t * ((x - ctr (qA_L (fq_L i))).ofLp 0 ^ he0 (ql_L (fq_L i)) (fM_L i) t * (x - ctr (qA_L (fq_L i))).ofLp 1 ^ he1 (ql_L (fq_L i)) (fM_L i) t * (x - ctr (qA_L (fq_L i))).ofLp 2 ^ he2 (ql_L (fq_L i)) (fM_L i) t)) * …
    rcases S.2.2.1 i h e he t ht with z | o
    --> z : qc_L (fq_L i) e = 0
    · simp [z, cb]
    --> o : ok_A (qA_L (fq_L i)) e (he0 (fl_L i) (fM_L i) t) (he1 (fl_L i) (fM_L i) t) (he2 (fl_L i) (fM_L i) t) = 1
    · rw [okk_A o]; simp [gto, Fin.prod_univ_three, fl_L]; ring
  rw [sc fun i h => congrArg (F (fq_L i)) (e i h), nk_L, ragged qo_L _ S.1 _ _ fun q h => (S.2.1 q h).2.2.1]
  --> ⊢ ∑ q ∈ range nq_L, ∑ m ∈ range (2 * ql_L q + 1), F (fq_L (qo_L q + m)) (fs_L (fq_L (qo_L q + m)) (fM_L (qo_L q + m))) = …
  exact sc fun q h => sc fun m hm => by simp [fM_L, (S.2.1 q h).2.2.2 m hm]
theorem fker_L (x y : Space) (c : ℝ) (h : ∀ q < nq_L, inner ℝ (x - ctr (qA_L q)) (y - ctr (qA_L q)) = ‖x - ctr (qA_L q)‖ * ‖y - ctr (qA_L q)‖ * c) :
    ∑ i ∈ range nk_L, f_L i x * f_L i y = ∑ q ∈ range nq_L, R_L q ‖x - ctr (qA_L q)‖ * R_L q ‖y - ctr (qA_L q)‖ * leg (ql_L q) c := by
  rw [fsum_L S fun _ f => f x * f y]; refine sc fun q hq => ?_
  --> q : ℕ;  hq : q < nq_L  ⊢ ∑ m ∈ range (2 * ql_L q + 1), fs_L q m x * fs_L q m y = …
  simp only [fs_L, mul_mul_mul_comm (√_ * _)]; rw [← sum_mul, addth (S.2.1 q hq).1 _ _ (h q hq), R_L, R_L]; ring
theorem fdiag_L (x : Space) : ∑ i ∈ range nk_L, f_L i x * f_L i x = ∑ a ∈ range 5, ro_L a ‖x - ctr a‖ := by
  unfold ro_L; rw [fker_L S x x 1 fun _ _ => by simp [sq], group _ _ fun q h => (S.2.1 q h).2.1]; /-> ⊢ ∑ q ∈ range nq_L, R_L q ‖x - ctr (qA_L q)‖ * R_L q ‖x - ctr (qA_L q)‖ * leg (ql_L q) 1 = ∑ t ∈ range nq_L, R_L t ‖x - ctr (qA_L t)‖ ^ 2 -/ simp [leg1, sq]
theorem md_L (B : Base.Facts) {r₀} (a g) {h} (hh : ∀ e < 22, h ≤ ex e) : Minorant r₀ 4 (fun r => g * exp (h * r ^ 2) * ro_L a r) (dP_L a g h) :=
  mc (Minorant.sum fun l _ => .sum fun e he => .sum fun f hf => mg _ l (by linarith [hh e he, B.1 f hf])) fun r => by
    --> ⊢ ∑ j ∈ range 5, ∑ j_1 ∈ range 22, ∑ j_2 ∈ range 22, g * Sc_L a j j_1 j_2 * ((r ^ 2) ^ j * rexp (-(ex j_1 + ex j_2 - h) * r ^ 2)) = g * rexp (h * r ^ 2) * ro_L a r
    rw [ro_L, ← group nq_L ql_L (fun q h => (S.2.1 q h).1) fun _ q => if qA_L q = a then R_L q r ^ 2 else 0, mul_sum]
    --> ⊢ … = ∑ i ∈ range 5, g * rexp (h * r ^ 2) * ∑ t ∈ range nq_L, if ql_L t = i then if qA_L t = a then R_L t r ^ 2 else 0 else 0
    refine sc fun l _ => ?_
    --> l : ℕ;  x✝ : l < 5
    --> ⊢ ∑ j ∈ range 22, ∑ j_1 ∈ range 22, g * Sc_L a l j j_1 * ((r ^ 2) ^ l * rexp (-(ex j + ex j_1 - h) * r ^ 2)) = g * rexp (h * r ^ 2) * ∑ t ∈ range nq_L, if ql_L t = l then … else 0
    simp only [Sc_L, mul_sum, sum_mul, sum_comm (t := range nq_L)]; refine sc fun q _ => ?_
    --> q : ℕ;  x✝ : q < nq_L
    --> ⊢ ∑ x ∈ range 22, ∑ x_1 ∈ range 22, (g * if qA_L q = a ∧ ql_L q = l then qc_L q x * qc_L q x_1 else 0) * ((r ^ 2) ^ l * rexp (-(ex x + ex x_1 - h) * r ^ 2)) = g * rexp (h * r ^ 2) * if ql_L q = l then if qA_L q = a then R_L q r ^ 2 else 0 else 0
    by_cases h1 : ql_L q = l <;> by_cases h2 : qA_L q = a <;> simp only [h1, h2, and_self, and_false, false_and, if_true, if_false, mul_zero, zero_mul, sum_const_zero]
    --> h1 : ql_L q = l;  h2 : qA_L q = a
    --> ⊢ ∑ x ∈ range 22, ∑ x_1 ∈ range 22, g * (qc_L q x * qc_L q x_1) * … = g * rexp (h * r ^ 2) * R_L q r ^ 2
    rw [R_L, mul_pow, sq (∑ _ ∈ _, _), sum_mul_sum]; simp only [mul_sum]; refine sc fun e _ => sc fun f _ => ?_
    --> e : ℕ;  x✝¹ : e < 22;  f : ℕ;  x✝ : f < 22
    --> ⊢ g * (qc_L q e * qc_L q f) * ((r ^ 2) ^ l * rexp (-(ex e + ex f - h) * r ^ 2)) = g * rexp (h * r ^ 2) * ((r ^ ql_L q) ^ 2 * (qc_L q e * rexp (-ex e * r ^ 2) * (qc_L q f * rexp (-ex f * r ^ 2))))
    rw [show -(ex e + ex f - h) * r ^ 2 = -ex e * r ^ 2 + -ex f * r ^ 2 + h * r ^ 2 by ring, exp_add, exp_add, h1]; /-> ⊢ g * (qc_L q e * qc_L q f) * ((r ^ 2) ^ l * (rexp (-ex e * r ^ 2) * rexp (-ex f * r ^ 2) * rexp (h * r ^ 2))) = g * rexp (h * r ^ 2) * ((r ^ l) ^ 2 * …) -/ ring

end Z
end
end

-- Module Ker_L
def Ker_L.Facts : Prop :=
  (((0 : ℕ) < (Numerics.«ng_L»)) ∧ (((Numerics.«rg_L» (0 : ℕ)) = (0 : ℝ)) ∧ (((1 : ℝ) ≤ (Numerics.«rg_L» (Numerics.«ng_L»))) ∧ (∀ «i» : ℕ, «i» < (Numerics.«ng_L») → ((0 : ℝ) ≤ (Numerics.«rg_L» «i»)))))) ∧
  (∀ «i» : ℕ, «i» < (Numerics.«ng_L») → (∀ «j» : ℕ, «j» < (Numerics.«ng_L») → ((«i» < «j») ∨ ((Numerics.«cell_L» «i» «j») = (0 : ℕ))))) ∧
  ((∑ «q» ∈ Finset.range (Numerics.«nq_L»), ((Numerics.«Rt_L» «q») * (Numerics.«Ra_L» «q»))) ≤ (Numerics.«eps_L»)) ∧
  True
section
noncomputable section
open MeasureTheory Finset QM Numerics
open Real
set_option maxHeartbeats 1000000
namespace Z
def Rk_L (q k : ℕ) (r : ℝ) : ℝ := ∑ e ∈ range 22, qc_L q e * (rd (ql_L q) k (ex e) r * exp (-ex e * r ^ 2))
theorem Rk0_L (q r) : Rk_L q 0 r = R_L q r := by rw [R_L, mul_sum]; /-> ⊢ Rk_L q 0 r = ∑ i ∈ range 22, r ^ ql_L q * (qc_L q i * rexp (-ex i * r ^ 2)) -/ exact sc fun _ _ => by rw [rd0]; /-> x✝ : x✝¹ < 22  ⊢ qc_L q x✝¹ * (r ^ ql_L q * rexp (-ex x✝¹ * r ^ 2)) = r ^ ql_L q * (qc_L q x✝¹ * rexp (-ex x✝¹ * r ^ 2)) -/ ring
variable (B : Base.Facts) (H : Harm.Facts) (S : Sh_L.Facts) (K : Ker_L.Facts)
include B K
theorem Rch_L {i} (hi : i < ng_L) {r t : ℝ} (h : r ∈ Set.Icc (rg_L i) (rg_L (i + 1))) (e : r = (1 - t) * rg_L i + t * rg_L (i + 1)) (q) :
    |R_L q r - ((1 - t) * Rv_L q 0 i + t * Rv_L q 0 (i + 1))| ≤ Rd_L q i := by
  have d (k x) : HasDerivAt (Rk_L q k) (Rk_L q (k + 1) x) x := HasDerivAt.fun_sum fun e _ => (rd_deriv _ _ _ _).const_mul _
  rw [← Rk0_L]; refine chord (d 0) (d 1) (fun x hx => ?_) h e
  --> x : ℝ;  hx : x ∈ Set.Icc (rg_L i) (rg_L (i + 1))
  --> ⊢ |Rk_L q (1 + 1) x| ≤ max |Rv_L q 2 i| |Rv_L q 2 (i + 1)| + (∑ e ∈ range 22, |qc_L q e| * (rb (ql_L q) 4 (ex e) (rg_L (i + 1)) * rexp (-ex e * rg_L i ^ 2))) * (rg_L (i + 1) - rg_L i) ^ 2 / 8
  obtain ⟨s, s0, s1, e⟩ := par hx
  --> s : ℝ;  s0 : 0 ≤ s;  s1 : s ≤ 1;  e : x = (1 - s) * rg_L i + s * rg_L (i + 1)
  refine (norm_le_insert' (Rk_L q 2 x) _).trans (add_le_add (mix_abs s0 s1 (Rk_L q 2 (rg_L i)) (Rk_L q 2 (rg_L (i + 1)))) (chord (d 2) (d 3) (fun y hy => ?_) hx e))
  --> y : ℝ;  hy : y ∈ Set.Icc (rg_L i) (rg_L (i + 1))  ⊢ |Rk_L q (3 + 1) y| ≤ ∑ e ∈ range 22, …
  refine (abs_sum_le_sum_abs _ _).trans (sl fun e he => ?_)
  --> e : ℕ;  he : e < 22  ⊢ |qc_L q e * (rd (ql_L q) (3 + 1) (ex e) y * rexp (-ex e * y ^ 2))| ≤ …
  have p := K.1.2.2.2 i hi; have a := B.1 e he; have y1 := hy.1
  --> p : 0 ≤ rg_L i;  a : 0 < ex e;  y1 : rg_L i ≤ y
  have b := rd_le a (p.trans hy.1) hy.2 4 (ql_L q); have := (abs_nonneg _).trans b
  --> b : |rd (ql_L q) 4 (ex e) y| ≤ rb (ql_L q) 4 (ex e) (rg_L (i + 1))
  --> this : 0 ≤ rb (ql_L q) 4 (ex e) (rg_L (i + 1))
  simp only [abs_mul, abs_exp, neg_mul]; /-> ⊢ |qc_L q e| * (|rd (ql_L q) (3 + 1) (ex e) y| * rexp (-(ex e * y ^ 2))) ≤ |qc_L q e| * (rb (ql_L q) 4 (ex e) (rg_L (i + 1)) * rexp (-(ex e * rg_L i ^ 2))) -/ gcongr
theorem tail_L {r s c : ℝ} (h : rg_L ng_L ≤ r) (hs : 0 ≤ s) (hc : |c| ≤ 1) : ∑ q ∈ range nq_L, R_L q r * R_L q s * leg (ql_L q) c ≤ eps_L := by
  have r1 := K.1.2.2.1
  --> r1 : 1 ≤ rg_L ng_L
  have g {a s t : ℝ} (ha : 0 < a) (hs : 0 ≤ s) (h : s ≤ t ^ 2) (t1 : 1 ≤ t) (l) : |t ^ l * exp (-a * t ^ 2)| ≤ gb l 0 a s * exp (-a * s) := by
    refine le_trans ?_ (gd_le ha hs h 0 l)
    --> ⊢ |t ^ l * rexp (-a * t ^ 2)| ≤ |gd l 0 a (t ^ 2)| * rexp (-a * t ^ 2)
    rw [gd, if_pos rfl, abs_of_nonneg (by positivity), abs_of_nonneg (by positivity)]; gcongr; /-> ⊢ t ≤ t ^ 2 -/ nlinarith
  refine (sl fun q _ => (le_abs_self _).trans ?_).trans K.2.2.1
  --> q : ℕ;  x✝ : q < nq_L  ⊢ |R_L q r * R_L q s * leg (ql_L q) c| ≤ Rt_L q * Ra_L q
  rw [abs_mul]; grw [leg_le _ hc]; rw [mul_one, abs_mul, ← Rk0_L, ← Rk0_L]
  --> ⊢ |Rk_L q 0 r| * |Rk_L q 0 s| ≤ Rt_L q * Ra_L q
  have a : |Rk_L q 0 r| ≤ Rt_L q := (abs_sum_le_sum_abs _ _).trans (sl fun e he => by
    --> e : ℕ;  he : e < 22
    --> ⊢ |qc_L q e * (rd (ql_L q) 0 (ex e) r * rexp (-ex e * r ^ 2))| ≤ |qc_L q e| * (gb (ql_L q) 0 (ex e) (rg_L ng_L ^ 2) * rexp (-ex e * rg_L ng_L ^ 2))
    rw [abs_mul, rd0]; /-> ⊢ |qc_L q e| * |r ^ ql_L q * rexp (-ex e * r ^ 2)| ≤ … -/ exact mul_le_mul_of_nonneg_left (g (B.1 e he) (sq_nonneg _) (by gcongr) (by linarith) _) (abs_nonneg _))
  refine mul_le_mul a ((abs_sum_le_sum_abs _ _).trans (sl fun e he => ?_)) (abs_nonneg _) ((abs_nonneg _).trans a)
  --> e : ℕ;  he : e < 22
  --> ⊢ |qc_L q e * (rd (ql_L q) 0 (ex e) s * rexp (-ex e * s ^ 2))| ≤ |qc_L q e| * (1 + gb (ql_L q) 0 (ex e) 0)
  rw [abs_mul, rd0]; gcongr
  --> ⊢ |s ^ ql_L q * rexp (-ex e * s ^ 2)| ≤ 1 + gb (ql_L q) 0 (ex e) 0
  have p := B.1 e he
  --> p : 0 < ex e
  rcases le_total 1 s with l | l
  --> l : 1 ≤ s
  · exact (g p le_rfl (sq_nonneg _) l _).trans (by simp)
  --> l : s ≤ 1
  · rw [abs_of_nonneg (by positivity), gb, if_pos rfl]
    --> ⊢ s ^ ql_L q * rexp (-ex e * s ^ 2) ≤ 1 + (0 + ↑(ql_L q) / ex e) ^ ql_L q
    exact le_add_of_le_of_nonneg (mul_le_one₀ (pow_le_one₀ hs l) (by positivity) (exp_le_one_iff.2 (by nlinarith [sq_nonneg s]))) (by positivity)
include H S
theorem kcell_L {i j} (hi : i < ng_L) (hj : j < ng_L) (le : j ≤ i) {r s c d : ℝ} (hr : r ∈ Set.Icc (rg_L i) (rg_L (i + 1))) (hs : s ∈ Set.Icc (rg_L j) (rg_L (j + 1)))
    (hc : |c| ≤ 1) (hd : 0 < d) (e : d ^ 2 = r ^ 2 + s ^ 2 - 2 * r * s * c) :
    ∑ q ∈ range nq_L, R_L q r * R_L q s * leg (ql_L q) c ≤ tau r * UU mu0 d + eps_L := by
  obtain ⟨c0, c1, c2, c3⟩ := H.2.2.1
  --> c0 : 0 < ncg;  c1 : cg 0 = -1;  c2 : cg ncg = 1;  c3 : ∀ k < ncg + 1, |cg k| ≤ 1
  obtain ⟨k, hk, hc'⟩ := exists_mesh_cell cg c0 (x := c) (by rw [c1, c2]; /-> ⊢ c ∈ Set.Icc (-1) 1 -/ exact abs_le.1 hc)
  --> k : ℕ;  hk : k < ncg;  hc' : c ∈ Set.Icc (cg k) (cg (k + 1))
  obtain ⟨t, t0, t1, te⟩ := par hr
  --> t : ℝ;  t0 : 0 ≤ t;  t1 : t ≤ 1;  te : r = (1 - t) * rg_L i + t * rg_L (i + 1)
  obtain ⟨u, u0, u1, ue⟩ := par hs
  --> u : ℝ;  u0 : 0 ≤ u;  u1 : u ≤ 1;  ue : s = (1 - u) * rg_L j + u * rg_L (j + 1)
  obtain ⟨w, w0, w1, we⟩ := par hc'
  --> w : ℝ;  w0 : 0 ≤ w;  w1 : w ≤ 1;  we : c = (1 - w) * cg k + w * cg (k + 1)
  have z := (K.2.1 i hi j hj).resolve_left (by omega)
  --> z : cell_L i j = 0
  simp only [cell_L, sum_eq_zero_iff, mem_range, ite_eq_left_iff, one_ne_zero, imp_false, not_not] at z
  replace z := z k hk
  generalize bis _ _ _ _ = m' at z
  --> m' : ℕ
  have hm := Nat.mod_lt m' H.1.1
  --> hm : m' % nln < nln
  generalize m' % nln = m at z hm
  --> m : ℕ;  hm : m < nln
  simp only [sum_mul, ite_mul, zero_mul, group nq_L ql_L fun q h => (S.2.1 q h).1] at z
  --> z : ∀ i_1 < 2, ∀ i_2 < 2, ∀ i_3 < 2, ∑ t ∈ range nq_L, Rv_L t 0 (i + i_1) * Rv_L t 0 (j + i_2) * legt (ql_L t) (k + i_3) + tt_L i * lnb m * (rg_L (i + i_1) ^ 2 + rg_L (j + i_2) ^ 2 - 2 * rg_L (i + i_1) * rg_L (j + i_2) * cg (k + i_3)) ≤ tt_L i * lna m + (eps_L - ∑ q ∈ range nq_L, ((Rm_L q i + Rd_L q i) * Rd_L q j + Rd_L q i * Rm_L q j)) - ∑ t ∈ range nq_L, Rm_L t i * Rm_L t j * lege (ql_L t) k
  have z1 (a ha b hb) := mix_le w0 w1 (z a ha b hb 0 two_pos) (z a ha b hb 1 one_lt_two)
  have z2 (a ha) := mix_le u0 u1 (z1 a ha 0 two_pos) (z1 a ha 1 one_lt_two)
  have z3 := mix_le t0 t1 (z2 0 two_pos) (z2 1 one_lt_two)
  let C (a b c : ℕ) (q) := Rv_L q 0 (i + a) * Rv_L q 0 (j + b) * legt (ql_L q) (k + c)
  have T := sl (n := nq_L) (f := fun q => R_L q r * R_L q s * leg (ql_L q) c) (g := fun q => (1 - t) * ((1 - u) * ((1 - w) * C 0 0 0 q + w * C 0 0 1 q) + u * ((1 - w) * C 0 1 0 q + w * C 0 1 1 q)) + t * ((1 - u) * ((1 - w) * C 1 0 0 q + w * C 1 0 1 q) + u * ((1 - w) * C 1 1 0 q + w * C 1 1 1 q)) + ((Rm_L q i + Rd_L q i) * Rd_L q j + Rd_L q i * Rm_L q j) + Rm_L q i * Rm_L q j * lege (ql_L q) k) fun q _ =>
    (tril (Rch_L B K hi hr te q) (Rch_L B K hj hs ue q) (leg_chord (ql_L q) (c3 k (by omega)) (c3 (k + 1) (by omega)) hc' we) (mix_abs t0 t1 _ _) (mix_abs u0 u1 _ _) (leg_le _ hc)).trans_eq (by simp only [C, legt, lege, Rm_L, add_zero]; /-> q : ℕ;  x✝ : q < nq_L  ⊢ (long) -/ ring)
  --> T : ∑ i ∈ range nq_L, R_L i r * R_L i s * leg (ql_L i) c ≤ ∑ i_1 ∈ range nq_L, ((1 - t) * ((1 - u) * ((1 - w) * C 0 0 0 i_1 + w * C 0 0 1 i_1) + u * ((1 - w) * C 0 1 0 i_1 + w * C 0 1 1 i_1)) + t * ((1 - u) * ((1 - w) * C 1 0 0 i_1 + w * C 1 0 1 i_1) + u * ((1 - w) * C 1 1 0 i_1 + w * C 1 1 1 i_1)) + ((Rm_L i_1 i + Rd_L i_1 i) * Rd_L i_1 j + Rd_L i_1 i * Rm_L i_1 j) + Rm_L i_1 i * Rm_L i_1 j * lege (ql_L i_1) k)
  simp only [sum_add_distrib, ← mul_sum] at T z3; simp only [C, add_zero] at T z3
  have tp : 0 ≤ tt_L i := tau_pos _
  have L : tt_L i * (lna m - lnb m * d ^ 2) ≤ tau r * UU mu0 d :=
    (mul_le_mul_of_nonneg_left (line H hm hd) tp).trans (mul_le_mul_of_nonneg_right (tau_anti hr.2) (UU_pos _ hd))
  rw [te, ue, we] at e; rw [e] at L
  --> e : d ^ 2 = ((1 - t) * rg_L i + t * rg_L (i + 1)) ^ 2 + ((1 - u) * rg_L j + u * rg_L (j + 1)) ^ 2 - 2 * ((1 - t) * rg_L i + t * rg_L (i + 1)) * ((1 - u) * rg_L j + u * rg_L (j + 1)) * ((1 - w) * cg k + w * cg (k + 1))
  --> L : tt_L i * (lna m - lnb m * (((1 - t) * rg_L i + t * rg_L (i + 1)) ^ 2 + ((1 - u) * rg_L j + u * rg_L (j + 1)) ^ 2 - 2 * ((1 - t) * rg_L i + t * rg_L (i + 1)) * ((1 - u) * rg_L j + u * rg_L (j + 1)) * ((1 - w) * cg k + w * cg (k + 1)))) ≤ tau r * UU mu0 d
  have P : 0 ≤ tt_L i * lnb m * (t * (1 - t) * (rg_L (i + 1) - rg_L i) ^ 2 + u * (1 - u) * (rg_L (j + 1) - rg_L j) ^ 2) := by
    have := sub_nonneg.2 t1; have := sub_nonneg.2 u1; have := (H.2.1 m hm).1; /-> this✝¹ : 0 ≤ 1 - t;  this✝ : 0 ≤ 1 - u;  this : 0 ≤ lnb m -/ positivity
  linear_combination T + z3 + L + P
theorem krad_L {r s c d : ℝ} (hr : 0 ≤ r) (hs : 0 ≤ s) (hc : |c| ≤ 1) (hd : 0 < d) (e : d ^ 2 = r ^ 2 + s ^ 2 - 2 * r * s * c) :
    ∑ q ∈ range nq_L, R_L q r * R_L q s * leg (ql_L q) c ≤ tau r * UU mu0 d + eps_L := by
  have up := UU_pos mu0 hd
  --> up : 0 ≤ UU mu0 d
  wlog l : s ≤ r
  --> this : Base.Facts → Harm.Facts → Sh_L.Facts → Ker_L.Facts → ∀ {r s c d : ℝ}, 0 ≤ r → 0 ≤ s → |c| ≤ 1 → 0 < d → d ^ 2 = r ^ 2 + s ^ 2 - 2 * r * s * c → 0 ≤ UU mu0 d → s ≤ r → ∑ q ∈ range nq_L, R_L q r * R_L q s * leg (ql_L q) c ≤ tau r * UU mu0 d + eps_L
  --> l : ¬s ≤ r
  · have l := (not_le.1 l).le
    --> l : r ≤ s
    grw [← tau_anti l]; /-> ⊢ ∑ q ∈ range nq_L, R_L q r * R_L q s * leg (ql_L q) c ≤ tau s * UU mu0 d + eps_L -/ simpa only [mul_comm (R_L _ r)] using this B H S K hs hr hc hd (by linarith) up l
  --> l : s ≤ r
  rcases le_total (rg_L ng_L) r with t | t
  --> t : rg_L ng_L ≤ r
  · linarith [tail_L B K t hs hc, mul_nonneg (tau_pos r) up]
  --> t : r ≤ rg_L ng_L
  obtain ⟨i, hi, a⟩ := exists_mesh_cell rg_L K.1.1 ⟨K.1.2.1.trans_le hr, t⟩
  --> i : ℕ;  hi : i < ng_L;  a : r ∈ Set.Icc (rg_L i) (rg_L (i + 1))
  obtain ⟨j, hj, b⟩ := exists_mesh_cell rg_L i.succ_pos ⟨K.1.2.1.trans_le hs, l.trans a.2⟩
  --> j : ℕ;  hj : j < i.succ;  b : s ∈ Set.Icc (rg_L j) (rg_L (j + 1))
  exact kcell_L B H S K hi (by omega) (by omega) a b hc hd e
theorem ker_L {a} (h : ∀ q < nq_L, qA_L q = a) {x y : Space} (ne : x ≠ y) :
    ∑ i ∈ range nk_L, f_L i x * f_L i y ≤ tau ‖x - ctr a‖ * UU mu0 ‖x - y‖ + eps_L := by
  rw [fker_L S x y (cosv (x - ctr a) (y - ctr a)) fun q hq => by rw [h q hq, cosv_eq]]
  --> ⊢ ∑ q ∈ range nq_L, R_L q ‖x - ctr (qA_L q)‖ * R_L q ‖y - ctr (qA_L q)‖ * leg (ql_L q) (cosv (x - ctr a) (y - ctr a)) ≤ …
  refine le_of_eq_of_le (sc fun q hq => by rw [h q hq, cosv]) (krad_L B H S K (norm_nonneg _) (norm_nonneg (y - ctr a)) (abs_real_inner_div_norm_mul_norm_le_one (x - ctr a) (y - ctr a) : |cosv _ _| ≤ 1) (norm_sub_pos_iff.2 ne) ?_)
  --> ⊢ ‖x - y‖ ^ 2 = ‖x - ctr a‖ ^ 2 + ‖y - ctr a‖ ^ 2 - 2 * ‖x - ctr a‖ * ‖y - ctr a‖ * (inner ℝ (x - ctr a) (y - ctr a) / (‖x - ctr a‖ * ‖y - ctr a‖))
  rw [← sub_sub_sub_cancel_right x y (ctr a), norm_sub_sq_real, ← cosv]; rw [cosv_eq]; /-> ⊢ ‖x - ctr a‖ ^ 2 - 2 * (‖x - ctr a‖ * ‖y - ctr a‖ * cosv (x - ctr a) (y - ctr a)) + ‖y - ctr a‖ ^ 2 = ‖x - ctr a‖ ^ 2 + ‖y - ctr a‖ ^ 2 - 2 * ‖x - ctr a‖ * ‖y - ctr a‖ * cosv (x - ctr a) (y - ctr a) -/ ring

end Z
end
end

-- Module Rpa_L
def Rpa_L.Facts : Prop :=
  (((Numerics.«no_L») ≤ (Numerics.«nb_L»)) ∧ ((((Numerics.«ob_L») + (Numerics.«nb_L»)) ≤ Numerics.«nu_A») ∧ ((((Numerics.«op_L») + (Numerics.«np_L»)) ≤ (Numerics.«N_A»)) ∧ ((Numerics.«At_L») = (0 : ℕ))))) ∧
  (∀ «q» : ℕ, «q» < (Numerics.«nq_L») → (((Numerics.«qA_L» «q») = … (the rest restates the numerics in Lean)
section
noncomputable section
open MeasureTheory Finset QM Numerics
open Real
set_option maxHeartbeats 1000000
namespace Z
def xf_L (a : ℕ) : (Space → ℝ) := D_A (ob_L + a)
def ef_L (a : ℕ) : (Space → ℝ) := fun x => (cb nk_L (fun _ => 1) (fun k => cb no_L (fun i => rp_L k i a) fun i x => f_L k x * xf_L i x) x -
  cb nk_L (fun _ => if a < no_L then 1 else 0) (fun k => cb nb_L (rp_L k a) fun i x => f_L k x * xf_L i x) x) - cb nb_L (rK_L a) xf_L x
def va_L (a : ℕ) (r : ℝ) : ℝ := -ro_L a r / 2 + ∑ q ∈ range nq_L, if qA_L q = a then rc_L q * ∑ e ∈ range 22, qc_L q e * exp (-ex e * r ^ 2) else 0
def V_L (x : Space) : ℝ := ∑ k ∈ range nk_L, (rc_L (fq_L k) * f_L k x - f_L k x * f_L k x / 2)
theorem ma_L (B : Base.Facts) (S : Sh_L.Facts) {r₀} (a) : Minorant r₀ 4 (va_L a) (aP_L a) :=
  mc ((md_L S B a (-1 / 2) fun e h => (B.1 e h).le).add (.sum fun q _ => .sum fun e h => mg _ 0 (B.1 e h))) fun r =>
    congrArg₂ _ (by simp; ring) (sc fun q _ => by split_ifs <;> simp [mul_sum, mul_assoc])
theorem vas_L (S : Sh_L.Facts) (R : Rpa_L.Facts) (x) : ∑ a ∈ range 5, va_L a ‖x - ctr a‖ = V_L x := by
  simp only [va_L, V_L, sum_add_distrib, sum_sub_distrib, ← sum_div, sum_neg_distrib, fdiag_L S, group nq_L qA_L fun q h => (S.2.1 q h).2.1]
  --> ⊢ (-∑ x_1 ∈ range 5, ro_L x_1 ‖x - ctr x_1‖) / 2 + ∑ t ∈ range nq_L, rc_L t * ∑ e ∈ range 22, qc_L t e * rexp (-ex e * ‖x - ctr (qA_L t)‖ ^ 2) = ∑ x_1 ∈ range nk_L, rc_L (fq_L x_1) * f_L x_1 x - (∑ x_1 ∈ range 5, ro_L x_1 ‖x - ctr x_1‖) / 2
  rw [fsum_L S fun q f => rc_L q * f x, neg_div, neg_add_eq_sub]; congr 1
  --> ⊢ … = ∑ q ∈ range nq_L, ∑ m ∈ range (2 * ql_L q + 1), rc_L q * fs_L q m x
  refine sc fun q h => ?_
  --> q : ℕ;  h : q < nq_L  ⊢ rc_L q * ∑ e ∈ range 22, qc_L q e * rexp (-ex e * ‖x - ctr (qA_L q)‖ ^ 2) = …
  rcases (R.2.1 q h).2 with z | z <;> simp [z, fs_L, Yh00, hw00]
variable (H : Bas_A.Facts) (R : Rpa_L.Facts)
include H R
theorem en_eq_L (a) : et_L a = ip (ef_L a) (ef_L a) := by
  obtain ⟨⟨r0, -, r1, -⟩, -, r2, ⟨r3, r4⟩, r5, r6, -⟩ := R
  --> r0 : no_L ≤ nb_L;  r1 : op_L + np_L ≤ N_A
  --> r2 : ∀ n < np_L, sA_A (ps_A (op_L + n)) = At_L ∧ lx_L (le_L n) = sa_A (ps_A (op_L + n)) ∧ ∀ k < 3, lp_L n k = pl_A (op_L + n) k
  --> r3 : lx_L (le_L np_L) = 0;  r4 : ∀ k < 3, lp_L np_L k = 0
  --> r5 : ∀ a < nb_L, ∀ n < 3 * N_A, op_L ≤ n ∧ n < op_L + np_L ∨ Dc_A (ob_L + a) n = 0
  --> r6 : ∀ k < nk_L, ∀ n < N_A, op_L ≤ n ∧ n < op_L + np_L ∨ frow_L k n = 0
  let g (n) := gto (lx_L (le_L n)) (ctr At_L) fun k => lp_L n k
  have ge (n) (h : n < np_L) : g_A (op_L + n) = g n := by
    obtain ⟨a, b, c⟩ := r2 n h
    --> a : sA_A (ps_A (op_L + n)) = At_L;  b : lx_L (le_L n) = sa_A (ps_A (op_L + n))
    --> c : ∀ k < 3, lp_L n k = pl_A (op_L + n) k
    simp [g, g_A, a, b, c]
  have g1 (x) : g np_L x = 1 := by simp [g, gto, r3, r4]
  have p1 (n) (h : n < np_L) : 0 < lx_L (le_L n) := by rw [(r2 n h).2.1]; /-> ⊢ 0 < sa_A (ps_A (op_L + n)) -/ exact apos_A H (by omega)
  have p2 {n m} (h : n < np_L) (h' : m < np_L + 1) : 0 < lx_L (le_L n) + lx_L (le_L m) := by
    rcases Nat.lt_succ_iff_lt_or_eq.1 h' with h' | rfl
    --> h' : m < np_L
    exacts [add_pos (p1 n h) (p1 m h'), by linarith [p1 n h]]
  have xe {n} (h : n ≤ nb_L) (c : ℕ → ℝ) (x) : cb n c xf_L x = ∑ m ∈ range np_L, (∑ b ∈ range n, c b * Dc_A (ob_L + b) (op_L + m)) * g m x := by
    simp only [sum_mul]; rw [sum_comm]; refine sc fun b hb => ?_
    --> b : ℕ;  hb : b < n
    --> ⊢ c b * xf_L b x = ∑ x_1 ∈ range np_L, c b * Dc_A (ob_L + b) (op_L + x_1) * g x_1 x
    rw [xf_L, D_A, cb, window (o := op_L) (m := np_L) (by omega) _ fun i hi z => by rw [(r5 b (by omega) i hi).resolve_left z, zero_mul], mul_sum]
    --> ⊢ ∑ i ∈ range np_L, c b * (Dc_A (ob_L + b) (op_L + i) * E_A (op_L + i) x) = …
    exact sc fun m hm => by rw [E0_A (by omega), ge m hm, mul_assoc]
  let C (n m) := if m < np_L then ∑ k ∈ range nk_L, PX_L a k n * frow_L k (op_L + m) else -∑ b ∈ range nb_L, rK_L a b * Dc_A (ob_L + b) (op_L + n)
  let G (n m) := gto (lx_L (le_L n) + lx_L (le_L m)) (ctr At_L) ((fun k : Fin 3 => lp_L n k) + fun k : Fin 3 => lp_L m k)
  have e : ef_L a = cb np_L (fun _ => 1) fun n => cb (np_L + 1) (C n) (G n) := by
    ext x
    --> x : Space  ⊢ ef_L a x = cb np_L (fun x => 1) (fun n => cb (np_L + 1) (C n) (G n)) x
    have Ge (n m) : G n m x = g n x * g m x := (gto_mul' ..).symm
    rw [ef_L, xe le_rfl]; simp only [cb, sum_range_succ, one_mul, sum_add_distrib, Ge, g1]
    --> ⊢ ∑ x_1 ∈ range nk_L, ∑ x_2 ∈ range no_L, rp_L x_1 x_2 a * (f_L x_1 x * xf_L x_2 x) - ∑ x_1 ∈ range nk_L, (if a < no_L then 1 else 0) * ∑ x_2 ∈ range nb_L, rp_L x_1 a x_2 * (f_L x_1 x * xf_L x_2 x) - ∑ m ∈ range np_L, (∑ b ∈ range nb_L, rK_L a b * Dc_A (ob_L + b) (op_L + m)) * g m x = ∑ x_1 ∈ range np_L, ∑ x_2 ∈ range np_L, C x_1 x_2 * (g x_1 x * g x_2 x) + ∑ x_1 ∈ range np_L, C x_1 np_L * (g x_1 x * 1)
    rw [sub_eq_add_neg]; congr 1; swap
    --> ⊢ -∑ m ∈ range np_L, (∑ b ∈ range nb_L, rK_L a b * Dc_A (ob_L + b) (op_L + m)) * g m x = ∑ x_1 ∈ range np_L, C x_1 np_L * (g x_1 x * 1)
    · simp [C]
    --> ⊢ ∑ x_1 ∈ range nk_L, ∑ x_2 ∈ range no_L, rp_L x_1 x_2 a * (f_L x_1 x * xf_L x_2 x) - ∑ x_1 ∈ range nk_L, (if a < no_L then 1 else 0) * ∑ x_2 ∈ range nb_L, rp_L x_1 a x_2 * (f_L x_1 x * xf_L x_2 x) = ∑ x_1 ∈ range np_L, ∑ x_2 ∈ range np_L, C x_1 x_2 * (g x_1 x * g x_2 x)
    trans ∑ k ∈ range nk_L, (∑ n ∈ range np_L, PX_L a k n * g n x) * f_L k x
    --> ⊢ … = ∑ k ∈ range nk_L, (∑ n ∈ range np_L, PX_L a k n * g n x) * f_L k x
    · rw [← sum_sub_distrib]; refine sc fun k _ => ?_
      --> k : ℕ;  x✝ : k < nk_L
      --> ⊢ ∑ x_1 ∈ range no_L, rp_L k x_1 a * (f_L k x * xf_L x_1 x) - (if a < no_L then 1 else 0) * ∑ x_1 ∈ range nb_L, rp_L k a x_1 * (f_L k x * xf_L x_1 x) = …
      simp only [PX_L, sub_mul, sum_sub_distrib, mul_left_comm _ (f_L k x), ← mul_sum]
      --> ⊢ f_L k x * ∑ i ∈ range no_L, rp_L k i a * xf_L i x - f_L k x * ((if a < no_L then 1 else 0) * ∑ i ∈ range nb_L, rp_L k a i * xf_L i x) = (∑ x_1 ∈ range np_L, (∑ i ∈ range no_L, rp_L k i a * Dc_A (ob_L + i) (op_L + x_1)) * g x_1 x) * f_L k x - (∑ x_1 ∈ range np_L, (if a < no_L then ∑ b ∈ range nb_L, rp_L k a b * Dc_A (ob_L + b) (op_L + x_1) else 0) * g x_1 x) * f_L k x
      split_ifs <;> simp only [← xe r0, ← xe le_rfl, cb, zero_mul, sum_const_zero] <;> ring
    --> ⊢ ∑ k ∈ range nk_L, (∑ n ∈ range np_L, PX_L a k n * g n x) * f_L k x = …
    · simp only [sum_mul]; rw [sum_comm]; refine sc fun n _ => ?_
      --> n : ℕ;  x✝ : n < np_L
      --> ⊢ ∑ x_1 ∈ range nk_L, PX_L a x_1 n * g n x * f_L x_1 x = ∑ x_1 ∈ range np_L, C n x_1 * (g n x * g x_1 x)
      rw [sc (n := np_L) fun m hm => by simp only [C]; rw [if_pos hm, sum_mul], sum_comm]; refine sc fun k hk => ?_
      --> k : ℕ;  hk : k < nk_L
      --> ⊢ PX_L a k n * g n x * f_L k x = ∑ x_1 ∈ range np_L, PX_L a k n * frow_L k (op_L + x_1) * (g n x * g x_1 x)
      rw [f_L, cb, window r1 _ fun i hi z => by rw [(r6 k hk i hi).resolve_left z, zero_mul], mul_sum]
      --> ⊢ ∑ i ∈ range np_L, PX_L a k n * g n x * (frow_L k (op_L + i) * g_A (op_L + i) x) = …
      exact sc fun m hm => by rw [ge m hm]; /-> m : ℕ;  hm : m < np_L  ⊢ PX_L a k n * g n x * (frow_L k (op_L + m) * g m x) = PX_L a k n * frow_L k (op_L + m) * (g n x * g m x) -/ ring
  --> e : ef_L a = cb np_L (fun x => 1) fun n => cb (np_L + 1) (C n) (G n)
  have t {n} (h : n < np_L) : ∀ m < np_L + 1, Trial (G n m) := fun m h' => (lp_gto (p2 h h') _ _).t
  have t1 : ∀ n < np_L, Trial (cb (np_L + 1) (C n) (G n)) := fun n h => trial_cb (t h) _
  simp only [et_L, en_L, skip0]
  rw [e, ipl t1 (trial_cb t1 _)]; refine sc fun n hn => ?_
  --> n : ℕ;  hn : n < np_L  ⊢ (long)
  rw [one_mul, ipl (t hn) (trial_cb t1 _)]; refine sc fun m hm => congrArg (C n m * ·) ?_
  --> m : ℕ;  hm : m < np_L + 1  ⊢ (long)
  rw [ipr t1 (t hn m hm)]; refine sc fun u hu => ?_
  --> u : ℕ;  hu : u < np_L  ⊢ (long)
  let z (v) : ℕ := if C u v = 0 then 0 else 1
  let r (v) := ∑ w ∈ range v, z w
  let l (v k) := lp_L n k + lp_L m k + (lp_L u k + lp_L v k)
  refine (compact (np_L + 1) (C u) (fun v => mo3 (l v 0) (l v 1) (l v 2) * rad_L (le_L n) (le_L m) (le_L u) (le_L v) (l v 0 + l v 1 + l v 2)) z r
    (fun t => if t < r (np_L + 1) then ∑ v ∈ range (np_L + 1), if r v = t ∧ z v = 1 then v else 0 else 0) (fun _ => rfl) (fun _ => rfl) fun _ h => if_pos h).trans ?_
  --> ⊢ ∑ v ∈ range (np_L + 1), C u v * (mo3 (l v 0) (l v 1) (l v 2) * rad_L (le_L n) (le_L m) (le_L u) (le_L v) (l v 0 + l v 1 + l v 2)) = 1 * ip (G n m) (cb (np_L + 1) (C u) (G u))
  rw [one_mul, ipr (t hu) (t hn m hm)]; refine sc fun v hv => congrArg (C u v * ·) ?_
  --> v : ℕ;  hv : v < np_L + 1  ⊢ mo3 (l v 0) (l v 1) (l v 2) * … = ip (G n m) (G u v)
  simp only [ip, G, gto_mul']; rw [gscale (add_pos (p2 hn hm) (p2 hu hv))]; rfl
theorem rpa_L {Ψ : Fock} (h1 : inner ℝ Ψ Ψ = 1) : -err_L ≤ (∑ k ∈ range nk_L, inner ℝ (NN Ψ (f_L k) (rc_L (fq_L k))) (NN Ψ (f_L k) (rc_L (fq_L k)))) / 2 +
    ∑ a ∈ range nb_L, ∑ b ∈ range nb_L, Mx_L a b * Gm Ψ (xf_L a) (xf_L b) := by
  have en := en_eq_L H R
  --> en : ∀ (a : ℕ), et_L a = ip (ef_L a) (ef_L a)
  obtain ⟨⟨r0, -⟩, -, -, -, -, -, r1, r2, r3, -⟩ := R
  --> r0 : no_L ≤ nb_L;  r1 : ∀ a < nb_L, 0 < re_L a;  r2 : ∀ i < no_L, psd nb_L fun a b => rN_L i a b
  --> r3 : psd (2 * (no_L * nb_L)) fun x y => rB_L (x / (no_L * nb_L)) (x % (no_L * nb_L)) (y / (no_L * nb_L)) (y % (no_L * nb_L))
  have tx (a) : Trial (xf_L a) := tD_A H _
  have tf := tf_L H
  --> tf : ∀ (i : ℕ), Trial (f_L i)
  have se (a b) : ip (xf_L a) (xf_L b) = rS_L a b := (SD_eq_A H _ _).symm
  let e (i a) := EE Ψ (xf_L i) (xf_L a)
  let γ (a b) := Gm Ψ (xf_L a) (xf_L b)
  have s := sos (fun k => NN Ψ (f_L k) (rc_L (fq_L k))) (fun x => e (x / nb_L) (x % nb_L) - e (x % nb_L) (x / nb_L)) (fun k x => rp_L k (x / nb_L) (x % nb_L)) nk_L (no_L * nb_L)
  let w (s x : ℕ) := if s = 0 then e (x / nb_L) (x % nb_L) else e (x % nb_L) (x / nb_L)
  have p := (Fock.sum_inner_nonneg r3 fun x => w (x / (no_L * nb_L)) (x % (no_L * nb_L))).trans_eq (divmod 2 _ fun s x t y => rB_L s x t y * inner ℝ (w s x) (w t y))
  --> p : 0 ≤ ∑ i ∈ range 2, ∑ a ∈ range (no_L * nb_L), ∑ j ∈ range 2, ∑ b ∈ range (no_L * nb_L), rB_L i a j b * inner ℝ (w i a) (w j b)
  have cut (f : ℕ → ℝ) : ∑ a ∈ range nb_L, (if a < no_L then f a else 0) = ∑ a ∈ range no_L, f a := by
    rw [← sum_filter]; congr 1; ext; simp; /-> a✝ : ℕ  ⊢ a✝ < no_L → a✝ < nb_L -/ omega
  let T (i a j b) := (if i = j then rN_L i a b * inner ℝ (e i a) (e j b) else 0) + rY_L i a j b * rS_L a b * γ i j - rY_L i a j b * rS_L i j * γ b a
  have p' : ∑ x ∈ range (no_L * nb_L), ∑ y ∈ range (no_L * nb_L), rG_L x y * inner ℝ (w 0 x - w 1 x) (w 0 y - w 1 y) ≤ ∑ i ∈ range no_L, ∑ a ∈ range nb_L, ∑ j ∈ range no_L, ∑ b ∈ range nb_L, T i a j b := by
    rw [← divmod, ← sub_nonneg]; refine p.trans_eq ?_
    --> ⊢ ∑ i ∈ range 2, ∑ a ∈ range (no_L * nb_L), ∑ j ∈ range 2, ∑ b ∈ range (no_L * nb_L), rB_L i a j b * inner ℝ (w i a) (w j b) = ∑ x ∈ range (no_L * nb_L), ∑ y ∈ range (no_L * nb_L), T (x / nb_L) (x % nb_L) (y / nb_L) (y % nb_L) - …
    simp only [sum_range_succ, sum_range_zero, zero_add, ← sum_add_distrib, ← sum_sub_distrib]
    --> ⊢ ∑ x ∈ range (no_L * nb_L), ∑ x_1 ∈ range (no_L * nb_L), (rB_L 0 x 0 x_1 * inner ℝ (w 0 x) (w 0 x_1) + rB_L 0 x 1 x_1 * inner ℝ (w 0 x) (w 1 x_1) + (rB_L 1 x 0 x_1 * inner ℝ (w 1 x) (w 0 x_1) + rB_L 1 x 1 x_1 * inner ℝ (w 1 x) (w 1 x_1))) = ∑ x ∈ range (no_L * nb_L), ∑ x_1 ∈ range (no_L * nb_L), (T (x / nb_L) (x % nb_L) (x_1 / nb_L) (x_1 % nb_L) - rG_L x x_1 * inner ℝ (w 0 x - w 1 x) (w 0 x_1 - w 1 x_1))
    refine sc fun x _ => sc fun y _ => ?_
    --> x : ℕ;  x✝¹ : x < no_L * nb_L;  y : ℕ;  x✝ : y < no_L * nb_L
    --> ⊢ rB_L 0 x 0 y * inner ℝ (w 0 x) (w 0 y) + rB_L 0 x 1 y * inner ℝ (w 0 x) (w 1 y) + (rB_L 1 x 0 y * inner ℝ (w 1 x) (w 0 y) + rB_L 1 x 1 y * inner ℝ (w 1 x) (w 1 y)) = T (x / nb_L) (x % nb_L) (y / nb_L) (y % nb_L) - rG_L x y * inner ℝ (w 0 x - w 1 x) (w 0 y - w 1 y)
    simp [rB_L, sg, w, T, e, γ, inner_sub_left, inner_sub_right, comm1 (tx (x % nb_L)) (tx (y % nb_L)) (tx (x / nb_L)) (tx (y / nb_L)), se]
    split_ifs <;> ring
  simp only [T, sum_add_distrib, sum_sub_distrib, sum_ite_irrel, sum_const_zero, rG_L, w, if_true, one_ne_zero, if_false] at p'
  have n1 : ∑ i ∈ range no_L, ∑ a ∈ range nb_L, ∑ j ∈ range no_L, (if i = j then ∑ b ∈ range nb_L, rN_L i a b * inner ℝ (e i a) (e j b) else 0) ≤
      ∑ a ∈ range nb_L, ∑ b ∈ range nb_L, ∑ i ∈ range no_L, 2 * rS_L i i * rN_L i a b * γ a b := by
    conv_rhs => simp only [sum_comm (s := range nb_L) (t := range no_L)]
    --> ⊢ … ≤ ∑ y ∈ range no_L, ∑ x ∈ range nb_L, ∑ x_1 ∈ range nb_L, 2 * rS_L y y * rN_L y x x_1 * γ x x_1
    refine sl fun i hi => ?_
    --> i : ℕ;  hi : i < no_L
    --> ⊢ (∑ a ∈ range nb_L, …) ≤ ∑ x ∈ range nb_L, ∑ x_1 ∈ range nb_L, 2 * rS_L i i * rN_L i x x_1 * γ x x_1
    simp only [pick hi, ← se]; /-> ⊢ ∑ x ∈ range nb_L, ∑ b ∈ range nb_L, rN_L i x b * inner ℝ (e i x) (e i b) ≤ ∑ x ∈ range nb_L, ∑ x_1 ∈ range nb_L, 2 * ip (xf_L i) (xf_L i) * rN_L i x x_1 * γ x x_1 -/ exact nbound (tx i) (r2 i hi)
  have n2 : ∑ i ∈ range no_L, ∑ a ∈ range nb_L, ∑ j ∈ range no_L, ∑ b ∈ range nb_L, rY_L i a j b * rS_L a b * γ i j = ∑ i ∈ range no_L, ∑ j ∈ range no_L, ∑ a ∈ range nb_L, ∑ b ∈ range nb_L, rY_L i a j b * rS_L a b * γ i j := sc fun _ _ => sum_comm
  have n3 : ∑ i ∈ range no_L, ∑ a ∈ range nb_L, ∑ j ∈ range no_L, ∑ b ∈ range nb_L, rY_L i a j b * rS_L i j * γ b a = ∑ a ∈ range nb_L, ∑ b ∈ range nb_L, ∑ i ∈ range no_L, ∑ j ∈ range no_L, rY_L i b j a * rS_L i j * γ a b := by
    conv_rhs => rw [sum_comm]
    --> ⊢ … = ∑ y ∈ range nb_L, ∑ x ∈ range nb_L, ∑ i ∈ range no_L, ∑ j ∈ range no_L, rY_L i y j x * rS_L i j * γ x y
    rw [sum_comm]; /-> ⊢ ∑ y ∈ range nb_L, ∑ x ∈ range no_L, ∑ j ∈ range no_L, ∑ b ∈ range nb_L, rY_L x y j b * rS_L x j * γ b y = … -/ exact sc fun _ _ => (sc fun _ _ => sum_comm).trans sum_comm
  have t1 (k n) : ∀ i < n, Trial fun x => f_L k x * xf_L i x := fun i _ => by have := tf k; have := tx i; /-> k n i : ℕ;  x✝ : i < n;  this✝ : Trial (f_L k);  this : Trial (xf_L i)  ⊢ Trial fun x => f_L k x * xf_L i x -/ fun_prop
  have t2 (n) (c : ℕ → ℕ → ℝ) : ∀ k < nk_L, Trial (cb n (c k) fun i x => f_L k x * xf_L i x) := fun k _ => trial_cb (t1 k n) _
  have ts {f g : (Space → ℝ)} (_ : Trial f) (_ : Trial g) : Trial fun x => f x - g x := by fun_prop
  have n4 : ∑ a ∈ range nb_L, Gm Ψ (ef_L a) (xf_L a) + ∑ a ∈ range nb_L, ∑ b ∈ range nb_L, rK_L a b * γ a b = ∑ k ∈ range nk_L, ∑ x ∈ range (no_L * nb_L), rp_L k (x / nb_L) (x % nb_L) * inner ℝ (NN Ψ (f_L k) (rc_L (fq_L k))) (e (x / nb_L) (x % nb_L) - e (x % nb_L) (x / nb_L)) := by
    rw [← sum_add_distrib, sc (n := nk_L) fun k _ => sum_range_div_mod no_L nb_L fun i a => rp_L k i a * inner ℝ (NN Ψ (f_L k) (rc_L (fq_L k))) (e i a - e a i)]
    --> ⊢ ∑ x ∈ range nb_L, (Gm Ψ (ef_L x) (xf_L x) + ∑ b ∈ range nb_L, rK_L x b * γ x b) = ∑ i ∈ range nk_L, ∑ i_1 ∈ range no_L, ∑ j ∈ range nb_L, rp_L i i_1 j * inner ℝ (NN Ψ (f_L i) (rc_L (fq_L i))) (e i_1 j - e j i_1)
    trans ∑ a ∈ range nb_L, ∑ k ∈ range nk_L, (∑ i ∈ range no_L, rp_L k i a * Gm Ψ (fun x => f_L k x * xf_L i x) (xf_L a) - if a < no_L then ∑ i ∈ range nb_L, rp_L k a i * Gm Ψ (fun x => f_L k x * xf_L i x) (xf_L a) else 0)
    --> ⊢ … = ∑ a ∈ range nb_L, ∑ k ∈ range nk_L, (∑ i ∈ range no_L, rp_L k i a * Gm Ψ (fun x => f_L k x * xf_L i x) (xf_L a) - if a < no_L then ∑ i ∈ range nb_L, rp_L k a i * Gm Ψ (fun x => f_L k x * xf_L i x) (xf_L a) else 0)
    · refine sc fun a _ => ?_
      --> a : ℕ;  x✝ : a < nb_L  ⊢ Gm Ψ (ef_L a) (xf_L a) + ∑ b ∈ range nb_L, rK_L a b * γ a b = …
      unfold ef_L
      --> ⊢ Gm Ψ (fun x => cb nk_L (fun x => 1) (fun k => cb no_L (fun i => rp_L k i a) fun i x => f_L k x * xf_L i x) x - cb nk_L (fun x => if a < no_L then 1 else 0) (fun k => cb nb_L (rp_L k a) fun i x => f_L k x * xf_L i x) x - cb nb_L (rK_L a) xf_L x) (xf_L a) + ∑ b ∈ range nb_L, rK_L a b * γ a b = …
      rw [Gsub (ts (trial_cb (t2 _ _) _) (trial_cb (t2 _ _) _)) (trial_cb (fun i _ => tx i) _), Gsub (trial_cb (t2 _ _) _) (trial_cb (t2 _ _) _), Gl (t2 _ _), Gl (t2 _ _), Gl fun i _ => tx i]
      --> ⊢ ∑ i ∈ range nk_L, 1 * Gm Ψ (cb no_L (fun i_1 => rp_L i i_1 a) fun i_1 x => f_L i x * xf_L i_1 x) (xf_L a) - ∑ i ∈ range nk_L, (if a < no_L then 1 else 0) * Gm Ψ (cb nb_L (rp_L i a) fun i_1 x => f_L i x * xf_L i_1 x) (xf_L a) - ∑ i ∈ range nb_L, rK_L a i * Gm Ψ (xf_L i) (xf_L a) + ∑ b ∈ range nb_L, rK_L a b * γ a b = …
      simp [Gl (t1 _ _), γ, Gc (xf_L a)]
    --> ⊢ ∑ a ∈ range nb_L, ∑ k ∈ range nk_L, (∑ i ∈ range no_L, rp_L k i a * Gm Ψ (fun x => f_L k x * xf_L i x) (xf_L a) - if a < no_L then ∑ i ∈ range nb_L, rp_L k a i * Gm Ψ (fun x => f_L k x * xf_L i x) (xf_L a) else 0) = …
    rw [sum_comm]; refine sc fun k _ => ?_
    --> k : ℕ;  x✝ : k < nk_L
    --> ⊢ ∑ x ∈ range nb_L, (∑ i ∈ range no_L, rp_L k i x * Gm Ψ (fun x => f_L k x * xf_L i x) (xf_L x) - if x < no_L then ∑ i ∈ range nb_L, rp_L k x i * Gm Ψ (fun x => f_L k x * xf_L i x) (xf_L x) else 0) = ∑ i ∈ range no_L, ∑ j ∈ range nb_L, rp_L k i j * inner ℝ (NN Ψ (f_L k) (rc_L (fq_L k))) (e i j - e j i)
    simp only [e, comm2 (tf k) (tx _) (tx _), mul_sub, sum_sub_distrib, cut]; /-> ⊢ ∑ x ∈ range nb_L, … - ∑ a ∈ range no_L, ∑ i ∈ range nb_L, rp_L k a i * Gm Ψ (fun x => f_L k x * xf_L i x) (xf_L a) = ∑ x ∈ range no_L, ∑ x_1 ∈ range nb_L, rp_L k x x_1 * Gm Ψ (fun x_2 => f_L k x_2 * xf_L x x_2) (xf_L x_1) - ∑ x ∈ range no_L, ∑ x_1 ∈ range nb_L, rp_L k x x_1 * Gm Ψ (fun x => f_L k x * xf_L x_1 x) (xf_L x) -/ rw [sum_comm]
  have n5 : ∑ a ∈ range nb_L, Gm Ψ (ef_L a) (xf_L a) ≤ ∑ a ∈ range nb_L, ∑ b ∈ range nb_L, (if a = b then re_L a * γ a b else 0) + err_L := by
    rw [err_L, ← sum_add_distrib]; refine sl fun a ha => ?_
    --> a : ℕ;  ha : a < nb_L
    --> ⊢ Gm Ψ (ef_L a) (xf_L a) ≤ (∑ b ∈ range nb_L, if a = b then re_L a * γ a b else 0) + et_L a / (2 * re_L a)
    have o := r1 a ha
    --> o : 0 < re_L a
    have te : Trial (ef_L a) := ts (ts (trial_cb (t2 _ _) _) (trial_cb (t2 _ _) _)) (trial_cb (fun i _ => tx i) _)
    rw [pick ha, en]; refine (Gam _ _ o).trans ?_
    --> ⊢ re_L a * Gm Ψ (xf_L a) (xf_L a) + Gm Ψ (ef_L a) (ef_L a) / (4 * re_L a) ≤ re_L a * γ a a + ip (ef_L a) (ef_L a) / (2 * re_L a)
    grw [Gle h1 te]; /-> ⊢ re_L a * Gm Ψ (xf_L a) (xf_L a) + 2 * ip (ef_L a) (ef_L a) / (4 * re_L a) ≤ … -/ exact le_of_eq (by simp only [γ]; /-> ⊢ … = re_L a * Gm Ψ (xf_L a) (xf_L a) + ip (ef_L a) (ef_L a) / (2 * re_L a) -/ ring)
  simp only [Mx_L, add_mul, sub_mul, sum_add_distrib, sum_sub_distrib, ite_mul, zero_mul, sum_mul, sum_ite_irrel, sum_const_zero, cut]
  simp only [γ] at p' n1 n2 n3 n4 n5
  --> n1 : … ≤ ∑ x ∈ range nb_L, ∑ x_1 ∈ range nb_L, ∑ x_2 ∈ range no_L, 2 * rS_L x_2 x_2 * rN_L x_2 x x_1 * Gm Ψ (xf_L x) (xf_L x_1)
  --> n2 : ∑ x ∈ range no_L, ∑ x_1 ∈ range nb_L, ∑ x_2 ∈ range no_L, ∑ x_3 ∈ range nb_L, rY_L x x_1 x_2 x_3 * rS_L x_1 x_3 * Gm Ψ (xf_L x) (xf_L x_2) = ∑ x ∈ range no_L, ∑ x_1 ∈ range no_L, ∑ x_2 ∈ range nb_L, ∑ x_3 ∈ range nb_L, rY_L x x_2 x_1 x_3 * rS_L x_2 x_3 * Gm Ψ (xf_L x) (xf_L x_1)
  --> n3 : ∑ x ∈ range no_L, ∑ x_1 ∈ range nb_L, ∑ x_2 ∈ range no_L, ∑ x_3 ∈ range nb_L, rY_L x x_1 x_2 x_3 * rS_L x x_2 * Gm Ψ (xf_L x_3) (xf_L x_1) = ∑ x ∈ range nb_L, ∑ x_1 ∈ range nb_L, ∑ x_2 ∈ range no_L, ∑ x_3 ∈ range no_L, rY_L x_2 x_1 x_3 x * rS_L x_2 x_3 * Gm Ψ (xf_L x) (xf_L x_1)
  --> n4 : … + ∑ x ∈ range nb_L, ∑ x_1 ∈ range nb_L, rK_L x x_1 * Gm Ψ (xf_L x) (xf_L x_1) = …
  --> n5 : … ≤ (∑ x ∈ range nb_L, ∑ x_1 ∈ range nb_L, if x = x_1 then re_L x * Gm Ψ (xf_L x) (xf_L x_1) else 0) + err_L
  --> ⊢ (long)
  linarith only [s, p', n1, n2, n3, n4, n5]

end Z
end
end

-- Module Sh_O
def Sh_O.Facts : Prop :=
  ((Numerics.«qo_O» (0 : ℕ)) = (0 : ℕ)) ∧
  (∀ «q» : ℕ, «q» < (Numerics.«nq_O») → (((Numerics.«ql_O» «q») < (5 : ℕ)) ∧ (((Numerics.«qA_O» «q») < (5 : ℕ)) ∧ (((Numerics.«qo_O» («q» + (1 : ℕ))) = ((Numerics.«qo_O» «q») + (((2 : ℕ) * (Numerics.«ql_O» «q»)) + (1 : ℕ)))) ∧ (∀ … (the rest restates the numerics in Lean)
section
noncomputable section
open MeasureTheory Finset QM Numerics
open Real
set_option maxHeartbeats 1000000
namespace Z
def f_O (i : ℕ) : (Space → ℝ) := cb N_A (frow_O i) g_A
def R_O (q : ℕ) (r : ℝ) : ℝ := r ^ ql_O q * ∑ e ∈ range 22, qc_O q e * exp (-ex e * r ^ 2)
def ro_O (a : ℕ) (r : ℝ) : ℝ := ∑ q ∈ range nq_O, if qA_O q = a then R_O q r ^ 2 else 0
def fs_O (q m : ℕ) (x : Space) : ℝ := √(hw (ql_O q) m) * Yh (ql_O q) m (x - ctr (qA_O q)) * ∑ e ∈ range 22, qc_O q e * exp (-ex e * ‖x - ctr (qA_O q)‖ ^ 2)
theorem tf_O (H : Bas_A.Facts) (i) : Trial (f_O i) := trial_cb (tg_A H) _
variable (S : Sh_O.Facts)
include S
theorem fsum_O (F : ℕ → (Space → ℝ) → ℝ) : ∑ i ∈ range nk_O, F (fq_O i) (f_O i) = ∑ q ∈ range nq_O, ∑ m ∈ range (2 * ql_O q + 1), F q (fs_O q m) := by
  have e (i) (h : i < nk_O) : f_O i = fs_O (fq_O i) (fM_O i) := by
    ext x; unfold f_O frow_O; simp only [cb_sum]; rw [fs_O, mul_sum]; refine sc fun e he => ?_
    --> x : Space;  e : ℕ;  he : e < 22
    --> ⊢ ∑ t ∈ range (hn (fl_O i) (fM_O i)), cb N_A (fun i_1 => if ix_A (qA_O (fq_O i)) e (he0 (fl_O i) (fM_O i) t) (he1 (fl_O i) (fM_O i) t) (he2 (fl_O i) (fM_O i) t) = i_1 then qc_O (fq_O i) e * (√(hw (fl_O i) (fM_O i)) * hc (fl_O i) (fM_O i) t) else 0) g_A x = √(hw (ql_O (fq_O i)) (fM_O i)) * Yh (ql_O (fq_O i)) (fM_O i) (x - ctr (qA_O (fq_O i))) * (qc_O (fq_O i) e * rexp (-ex e * ‖x - ctr (qA_O (fq_O i))‖ ^ 2))
    rw [Yh, mul_sum, sum_mul]; refine sc fun t ht => ?_
    --> t : ℕ;  ht : t < hn (fl_O i) (fM_O i)
    --> ⊢ … = √(hw (ql_O (fq_O i)) (fM_O i)) * (hc (ql_O (fq_O i)) (fM_O i) t * ((x - ctr (qA_O (fq_O i))).ofLp 0 ^ he0 (ql_O (fq_O i)) (fM_O i) t * (x - ctr (qA_O (fq_O i))).ofLp 1 ^ he1 (ql_O (fq_O i)) (fM_O i) t * (x - ctr (qA_O (fq_O i))).ofLp 2 ^ he2 (ql_O (fq_O i)) (fM_O i) t)) * …
    rcases S.2.2.1 i h e he t ht with z | o
    --> z : qc_O (fq_O i) e = 0
    · simp [z, cb]
    --> o : ok_A (qA_O (fq_O i)) e (he0 (fl_O i) (fM_O i) t) (he1 (fl_O i) (fM_O i) t) (he2 (fl_O i) (fM_O i) t) = 1
    · rw [okk_A o]; simp [gto, Fin.prod_univ_three, fl_O]; ring
  rw [sc fun i h => congrArg (F (fq_O i)) (e i h), nk_O, ragged qo_O _ S.1 _ _ fun q h => (S.2.1 q h).2.2.1]
  --> ⊢ ∑ q ∈ range nq_O, ∑ m ∈ range (2 * ql_O q + 1), F (fq_O (qo_O q + m)) (fs_O (fq_O (qo_O q + m)) (fM_O (qo_O q + m))) = …
  exact sc fun q h => sc fun m hm => by simp [fM_O, (S.2.1 q h).2.2.2 m hm]
theorem fker_O (x y : Space) (c : ℝ) (h : ∀ q < nq_O, inner ℝ (x - ctr (qA_O q)) (y - ctr (qA_O q)) = ‖x - ctr (qA_O q)‖ * ‖y - ctr (qA_O q)‖ * c) :
    ∑ i ∈ range nk_O, f_O i x * f_O i y = ∑ q ∈ range nq_O, R_O q ‖x - ctr (qA_O q)‖ * R_O q ‖y - ctr (qA_O q)‖ * leg (ql_O q) c := by
  rw [fsum_O S fun _ f => f x * f y]; refine sc fun q hq => ?_
  --> q : ℕ;  hq : q < nq_O  ⊢ ∑ m ∈ range (2 * ql_O q + 1), fs_O q m x * fs_O q m y = …
  simp only [fs_O, mul_mul_mul_comm (√_ * _)]; rw [← sum_mul, addth (S.2.1 q hq).1 _ _ (h q hq), R_O, R_O]; ring
theorem fdiag_O (x : Space) : ∑ i ∈ range nk_O, f_O i x * f_O i x = ∑ a ∈ range 5, ro_O a ‖x - ctr a‖ := by
  unfold ro_O; rw [fker_O S x x 1 fun _ _ => by simp [sq], group _ _ fun q h => (S.2.1 q h).2.1]; /-> ⊢ ∑ q ∈ range nq_O, R_O q ‖x - ctr (qA_O q)‖ * R_O q ‖x - ctr (qA_O q)‖ * leg (ql_O q) 1 = ∑ t ∈ range nq_O, R_O t ‖x - ctr (qA_O t)‖ ^ 2 -/ simp [leg1, sq]
theorem md_O (B : Base.Facts) {r₀} (a g) {h} (hh : ∀ e < 22, h ≤ ex e) : Minorant r₀ 4 (fun r => g * exp (h * r ^ 2) * ro_O a r) (dP_O a g h) :=
  mc (Minorant.sum fun l _ => .sum fun e he => .sum fun f hf => mg _ l (by linarith [hh e he, B.1 f hf])) fun r => by
    --> ⊢ ∑ j ∈ range 5, ∑ j_1 ∈ range 22, ∑ j_2 ∈ range 22, g * Sc_O a j j_1 j_2 * ((r ^ 2) ^ j * rexp (-(ex j_1 + ex j_2 - h) * r ^ 2)) = g * rexp (h * r ^ 2) * ro_O a r
    rw [ro_O, ← group nq_O ql_O (fun q h => (S.2.1 q h).1) fun _ q => if qA_O q = a then R_O q r ^ 2 else 0, mul_sum]
    --> ⊢ … = ∑ i ∈ range 5, g * rexp (h * r ^ 2) * ∑ t ∈ range nq_O, if ql_O t = i then if qA_O t = a then R_O t r ^ 2 else 0 else 0
    refine sc fun l _ => ?_
    --> l : ℕ;  x✝ : l < 5
    --> ⊢ ∑ j ∈ range 22, ∑ j_1 ∈ range 22, g * Sc_O a l j j_1 * ((r ^ 2) ^ l * rexp (-(ex j + ex j_1 - h) * r ^ 2)) = g * rexp (h * r ^ 2) * ∑ t ∈ range nq_O, if ql_O t = l then … else 0
    simp only [Sc_O, mul_sum, sum_mul, sum_comm (t := range nq_O)]; refine sc fun q _ => ?_
    --> q : ℕ;  x✝ : q < nq_O
    --> ⊢ ∑ x ∈ range 22, ∑ x_1 ∈ range 22, (g * if qA_O q = a ∧ ql_O q = l then qc_O q x * qc_O q x_1 else 0) * ((r ^ 2) ^ l * rexp (-(ex x + ex x_1 - h) * r ^ 2)) = g * rexp (h * r ^ 2) * if ql_O q = l then if qA_O q = a then R_O q r ^ 2 else 0 else 0
    by_cases h1 : ql_O q = l <;> by_cases h2 : qA_O q = a <;> simp only [h1, h2, and_self, and_false, false_and, if_true, if_false, mul_zero, zero_mul, sum_const_zero]
    --> h1 : ql_O q = l;  h2 : qA_O q = a
    --> ⊢ ∑ x ∈ range 22, ∑ x_1 ∈ range 22, g * (qc_O q x * qc_O q x_1) * … = g * rexp (h * r ^ 2) * R_O q r ^ 2
    rw [R_O, mul_pow, sq (∑ _ ∈ _, _), sum_mul_sum]; simp only [mul_sum]; refine sc fun e _ => sc fun f _ => ?_
    --> e : ℕ;  x✝¹ : e < 22;  f : ℕ;  x✝ : f < 22
    --> ⊢ g * (qc_O q e * qc_O q f) * ((r ^ 2) ^ l * rexp (-(ex e + ex f - h) * r ^ 2)) = g * rexp (h * r ^ 2) * ((r ^ ql_O q) ^ 2 * (qc_O q e * rexp (-ex e * r ^ 2) * (qc_O q f * rexp (-ex f * r ^ 2))))
    rw [show -(ex e + ex f - h) * r ^ 2 = -ex e * r ^ 2 + -ex f * r ^ 2 + h * r ^ 2 by ring, exp_add, exp_add, h1]; /-> ⊢ g * (qc_O q e * qc_O q f) * ((r ^ 2) ^ l * (rexp (-ex e * r ^ 2) * rexp (-ex f * r ^ 2) * rexp (h * r ^ 2))) = g * rexp (h * r ^ 2) * ((r ^ l) ^ 2 * …) -/ ring

end Z
end
end

-- Module Ker_O
def Ker_O.Facts : Prop :=
  (((0 : ℕ) < (Numerics.«ng_O»)) ∧ (((Numerics.«rg_O» (0 : ℕ)) = (0 : ℝ)) ∧ (((1 : ℝ) ≤ (Numerics.«rg_O» (Numerics.«ng_O»))) ∧ (∀ «i» : ℕ, «i» < (Numerics.«ng_O») → ((0 : ℝ) ≤ (Numerics.«rg_O» «i»)))))) ∧
  (∀ «i» : ℕ, «i» < (Numerics.«ng_O») → (∀ «j» : ℕ, «j» < (Numerics.«ng_O») → ((«i» < «j») ∨ ((Numerics.«cell_O» «i» «j») = (0 : ℕ))))) ∧
  ((∑ «q» ∈ Finset.range (Numerics.«nq_O»), ((Numerics.«Rt_O» «q») * (Numerics.«Ra_O» «q»))) ≤ (Numerics.«eps_O»)) ∧
  True
section
noncomputable section
open MeasureTheory Finset QM Numerics
open Real
set_option maxHeartbeats 1000000
namespace Z
def Rk_O (q k : ℕ) (r : ℝ) : ℝ := ∑ e ∈ range 22, qc_O q e * (rd (ql_O q) k (ex e) r * exp (-ex e * r ^ 2))
theorem Rk0_O (q r) : Rk_O q 0 r = R_O q r := by rw [R_O, mul_sum]; /-> ⊢ Rk_O q 0 r = ∑ i ∈ range 22, r ^ ql_O q * (qc_O q i * rexp (-ex i * r ^ 2)) -/ exact sc fun _ _ => by rw [rd0]; /-> x✝ : x✝¹ < 22  ⊢ qc_O q x✝¹ * (r ^ ql_O q * rexp (-ex x✝¹ * r ^ 2)) = r ^ ql_O q * (qc_O q x✝¹ * rexp (-ex x✝¹ * r ^ 2)) -/ ring
variable (B : Base.Facts) (H : Harm.Facts) (S : Sh_O.Facts) (K : Ker_O.Facts)
include B K
theorem Rch_O {i} (hi : i < ng_O) {r t : ℝ} (h : r ∈ Set.Icc (rg_O i) (rg_O (i + 1))) (e : r = (1 - t) * rg_O i + t * rg_O (i + 1)) (q) :
    |R_O q r - ((1 - t) * Rv_O q 0 i + t * Rv_O q 0 (i + 1))| ≤ Rd_O q i := by
  have d (k x) : HasDerivAt (Rk_O q k) (Rk_O q (k + 1) x) x := HasDerivAt.fun_sum fun e _ => (rd_deriv _ _ _ _).const_mul _
  rw [← Rk0_O]; refine chord (d 0) (d 1) (fun x hx => ?_) h e
  --> x : ℝ;  hx : x ∈ Set.Icc (rg_O i) (rg_O (i + 1))
  --> ⊢ |Rk_O q (1 + 1) x| ≤ max |Rv_O q 2 i| |Rv_O q 2 (i + 1)| + (∑ e ∈ range 22, |qc_O q e| * (rb (ql_O q) 4 (ex e) (rg_O (i + 1)) * rexp (-ex e * rg_O i ^ 2))) * (rg_O (i + 1) - rg_O i) ^ 2 / 8
  obtain ⟨s, s0, s1, e⟩ := par hx
  --> s : ℝ;  s0 : 0 ≤ s;  s1 : s ≤ 1;  e : x = (1 - s) * rg_O i + s * rg_O (i + 1)
  refine (norm_le_insert' (Rk_O q 2 x) _).trans (add_le_add (mix_abs s0 s1 (Rk_O q 2 (rg_O i)) (Rk_O q 2 (rg_O (i + 1)))) (chord (d 2) (d 3) (fun y hy => ?_) hx e))
  --> y : ℝ;  hy : y ∈ Set.Icc (rg_O i) (rg_O (i + 1))  ⊢ |Rk_O q (3 + 1) y| ≤ ∑ e ∈ range 22, …
  refine (abs_sum_le_sum_abs _ _).trans (sl fun e he => ?_)
  --> e : ℕ;  he : e < 22  ⊢ |qc_O q e * (rd (ql_O q) (3 + 1) (ex e) y * rexp (-ex e * y ^ 2))| ≤ …
  have p := K.1.2.2.2 i hi; have a := B.1 e he; have y1 := hy.1
  --> p : 0 ≤ rg_O i;  a : 0 < ex e;  y1 : rg_O i ≤ y
  have b := rd_le a (p.trans hy.1) hy.2 4 (ql_O q); have := (abs_nonneg _).trans b
  --> b : |rd (ql_O q) 4 (ex e) y| ≤ rb (ql_O q) 4 (ex e) (rg_O (i + 1))
  --> this : 0 ≤ rb (ql_O q) 4 (ex e) (rg_O (i + 1))
  simp only [abs_mul, abs_exp, neg_mul]; /-> ⊢ |qc_O q e| * (|rd (ql_O q) (3 + 1) (ex e) y| * rexp (-(ex e * y ^ 2))) ≤ |qc_O q e| * (rb (ql_O q) 4 (ex e) (rg_O (i + 1)) * rexp (-(ex e * rg_O i ^ 2))) -/ gcongr
theorem tail_O {r s c : ℝ} (h : rg_O ng_O ≤ r) (hs : 0 ≤ s) (hc : |c| ≤ 1) : ∑ q ∈ range nq_O, R_O q r * R_O q s * leg (ql_O q) c ≤ eps_O := …  -- left out, as it's much like another proof
include H S
theorem kcell_O {i j} (hi : i < ng_O) (hj : j < ng_O) (le : j ≤ i) {r s c d : ℝ} (hr : r ∈ Set.Icc (rg_O i) (rg_O (i + 1))) (hs : s ∈ Set.Icc (rg_O j) (rg_O (j + 1)))
    (hc : |c| ≤ 1) (hd : 0 < d) (e : d ^ 2 = r ^ 2 + s ^ 2 - 2 * r * s * c) :
    ∑ q ∈ range nq_O, R_O q r * R_O q s * leg (ql_O q) c ≤ tau r * UU mu0 d + eps_O := by
  obtain ⟨c0, c1, c2, c3⟩ := H.2.2.1
  --> c0 : 0 < ncg;  c1 : cg 0 = -1;  c2 : cg ncg = 1;  c3 : ∀ k < ncg + 1, |cg k| ≤ 1
  obtain ⟨k, hk, hc'⟩ := exists_mesh_cell cg c0 (x := c) (by rw [c1, c2]; exact abs_le.1 hc)
  --> k : ℕ;  hk : k < ncg;  hc' : c ∈ Set.Icc (cg k) (cg (k + 1))
  obtain ⟨t, t0, t1, te⟩ := par hr
  --> t : ℝ;  t0 : 0 ≤ t;  t1 : t ≤ 1;  te : r = (1 - t) * rg_O i + t * rg_O (i + 1)
  obtain ⟨u, u0, u1, ue⟩ := par hs
  --> u : ℝ;  u0 : 0 ≤ u;  u1 : u ≤ 1;  ue : s = (1 - u) * rg_O j + u * rg_O (j + 1)
  obtain ⟨w, w0, w1, we⟩ := par hc'
  --> w : ℝ;  w0 : 0 ≤ w;  w1 : w ≤ 1;  we : c = (1 - w) * cg k + w * cg (k + 1)
  have z := (K.2.1 i hi j hj).resolve_left (by omega)
  --> z : cell_O i j = 0
  simp only [cell_O, sum_eq_zero_iff, mem_range, ite_eq_left_iff, one_ne_zero, imp_false, not_not] at z
  replace z := z k hk
  generalize bis _ _ _ _ = m' at z
  --> m' : ℕ
  have hm := Nat.mod_lt m' H.1.1
  --> hm : m' % nln < nln
  generalize m' % nln = m at z hm
  --> m : ℕ;  hm : m < nln
  simp only [sum_mul, ite_mul, zero_mul, group nq_O ql_O fun q h => (S.2.1 q h).1] at z
  --> z : ∀ i_1 < 2, ∀ i_2 < 2, ∀ i_3 < 2, ∑ t ∈ range nq_O, Rv_O t 0 (i + i_1) * Rv_O t 0 (j + i_2) * legt (ql_O t) (k + i_3) + tt_O i * lnb m * (rg_O (i + i_1) ^ 2 + rg_O (j + i_2) ^ 2 - 2 * rg_O (i + i_1) * rg_O (j + i_2) * cg (k + i_3)) ≤ tt_O i * lna m + (eps_O - ∑ q ∈ range nq_O, ((Rm_O q i + Rd_O q i) * Rd_O q j + Rd_O q i * Rm_O q j)) - ∑ t ∈ range nq_O, Rm_O t i * Rm_O t j * lege (ql_O t) k
  have z1 (a ha b hb) := mix_le w0 w1 (z a ha b hb 0 two_pos) (z a ha b hb 1 one_lt_two)
  have z2 (a ha) := mix_le u0 u1 (z1 a ha 0 two_pos) (z1 a ha 1 one_lt_two)
  have z3 := mix_le t0 t1 (z2 0 two_pos) (z2 1 one_lt_two)
  let C (a b c : ℕ) (q) := Rv_O q 0 (i + a) * Rv_O q 0 (j + b) * legt (ql_O q) (k + c)
  have T := sl (n := nq_O) (f := fun q => R_O q r * R_O q s * leg (ql_O q) c) (g := fun q => (1 - t) * ((1 - u) * ((1 - w) * C 0 0 0 q + w * C 0 0 1 q) + u * ((1 - w) * C 0 1 0 q + w * C 0 1 1 q)) + t * ((1 - u) * ((1 - w) * C 1 0 0 q + w * C 1 0 1 q) + u * ((1 - w) * C 1 1 0 q + w * C 1 1 1 q)) + ((Rm_O q i + Rd_O q i) * Rd_O q j + Rd_O q i * Rm_O q j) + Rm_O q i * Rm_O q j * lege (ql_O q) k) fun q _ =>
    (tril (Rch_O B K hi hr te q) (Rch_O B K hj hs ue q) (leg_chord (ql_O q) (c3 k (by omega)) (c3 (k + 1) (by omega)) hc' we) (mix_abs t0 t1 _ _) (mix_abs u0 u1 _ _) (leg_le _ hc)).trans_eq (by simp only [C, legt, lege, Rm_O, add_zero]; /-> q : ℕ;  x✝ : q < nq_O  ⊢ (long) -/ ring)
  --> T : ∑ i ∈ range nq_O, R_O i r * R_O i s * leg (ql_O i) c ≤ ∑ i_1 ∈ range nq_O, ((1 - t) * ((1 - u) * ((1 - w) * C 0 0 0 i_1 + w * C 0 0 1 i_1) + u * ((1 - w) * C 0 1 0 i_1 + w * C 0 1 1 i_1)) + t * ((1 - u) * ((1 - w) * C 1 0 0 i_1 + w * C 1 0 1 i_1) + u * ((1 - w) * C 1 1 0 i_1 + w * C 1 1 1 i_1)) + ((Rm_O i_1 i + Rd_O i_1 i) * Rd_O i_1 j + Rd_O i_1 i * Rm_O i_1 j) + Rm_O i_1 i * Rm_O i_1 j * lege (ql_O i_1) k)
  simp only [sum_add_distrib, ← mul_sum] at T z3; simp only [C, add_zero] at T z3
  have tp : 0 ≤ tt_O i := tau_pos _
  have L : tt_O i * (lna m - lnb m * d ^ 2) ≤ tau r * UU mu0 d :=
    (mul_le_mul_of_nonneg_left (line H hm hd) tp).trans (mul_le_mul_of_nonneg_right (tau_anti hr.2) (UU_pos _ hd))
  rw [te, ue, we] at e; rw [e] at L
  --> e : d ^ 2 = ((1 - t) * rg_O i + t * rg_O (i + 1)) ^ 2 + ((1 - u) * rg_O j + u * rg_O (j + 1)) ^ 2 - 2 * ((1 - t) * rg_O i + t * rg_O (i + 1)) * ((1 - u) * rg_O j + u * rg_O (j + 1)) * ((1 - w) * cg k + w * cg (k + 1))
  --> L : tt_O i * (lna m - lnb m * (((1 - t) * rg_O i + t * rg_O (i + 1)) ^ 2 + ((1 - u) * rg_O j + u * rg_O (j + 1)) ^ 2 - 2 * ((1 - t) * rg_O i + t * rg_O (i + 1)) * ((1 - u) * rg_O j + u * rg_O (j + 1)) * ((1 - w) * cg k + w * cg (k + 1)))) ≤ tau r * UU mu0 d
  have P : 0 ≤ tt_O i * lnb m * (t * (1 - t) * (rg_O (i + 1) - rg_O i) ^ 2 + u * (1 - u) * (rg_O (j + 1) - rg_O j) ^ 2) := by
    have := sub_nonneg.2 t1; have := sub_nonneg.2 u1; have := (H.2.1 m hm).1; positivity
  linear_combination T + z3 + L + P
theorem krad_O {r s c d : ℝ} (hr : 0 ≤ r) (hs : 0 ≤ s) (hc : |c| ≤ 1) (hd : 0 < d) (e : d ^ 2 = r ^ 2 + s ^ 2 - 2 * r * s * c) :
    ∑ q ∈ range nq_O, R_O q r * R_O q s * leg (ql_O q) c ≤ tau r * UU mu0 d + eps_O := by
  have up := UU_pos mu0 hd
  --> up : 0 ≤ UU mu0 d
  wlog l : s ≤ r
  --> this : Base.Facts → Harm.Facts → Sh_O.Facts → Ker_O.Facts → ∀ {r s c d : ℝ}, 0 ≤ r → 0 ≤ s → |c| ≤ 1 → 0 < d → d ^ 2 = r ^ 2 + s ^ 2 - 2 * r * s * c → 0 ≤ UU mu0 d → s ≤ r → ∑ q ∈ range nq_O, R_O q r * R_O q s * leg (ql_O q) c ≤ tau r * UU mu0 d + eps_O
  --> l : ¬s ≤ r
  · have l := (not_le.1 l).le
    --> l : r ≤ s
    grw [← tau_anti l]; /-> ⊢ ∑ q ∈ range nq_O, R_O q r * R_O q s * leg (ql_O q) c ≤ tau s * UU mu0 d + eps_O -/ simpa only [mul_comm (R_O _ r)] using this B H S K hs hr hc hd (by linarith) up l
  --> l : s ≤ r
  rcases le_total (rg_O ng_O) r with t | t
  --> t : rg_O ng_O ≤ r
  · linarith [tail_O B K t hs hc, mul_nonneg (tau_pos r) up]
  --> t : r ≤ rg_O ng_O
  obtain ⟨i, hi, a⟩ := exists_mesh_cell rg_O K.1.1 ⟨K.1.2.1.trans_le hr, t⟩
  --> i : ℕ;  hi : i < ng_O;  a : r ∈ Set.Icc (rg_O i) (rg_O (i + 1))
  obtain ⟨j, hj, b⟩ := exists_mesh_cell rg_O i.succ_pos ⟨K.1.2.1.trans_le hs, l.trans a.2⟩
  --> j : ℕ;  hj : j < i.succ;  b : s ∈ Set.Icc (rg_O j) (rg_O (j + 1))
  exact kcell_O B H S K hi (by omega) (by omega) a b hc hd e
theorem ker_O {a} (h : ∀ q < nq_O, qA_O q = a) {x y : Space} (ne : x ≠ y) :
    ∑ i ∈ range nk_O, f_O i x * f_O i y ≤ tau ‖x - ctr a‖ * UU mu0 ‖x - y‖ + eps_O := by
  rw [fker_O S x y (cosv (x - ctr a) (y - ctr a)) fun q hq => by rw [h q hq, cosv_eq]]
  --> ⊢ ∑ q ∈ range nq_O, R_O q ‖x - ctr (qA_O q)‖ * R_O q ‖y - ctr (qA_O q)‖ * leg (ql_O q) (cosv (x - ctr a) (y - ctr a)) ≤ …
  refine le_of_eq_of_le (sc fun q hq => by rw [h q hq, cosv]) (krad_O B H S K (norm_nonneg _) (norm_nonneg (y - ctr a)) (abs_real_inner_div_norm_mul_norm_le_one (x - ctr a) (y - ctr a) : |cosv _ _| ≤ 1) (norm_sub_pos_iff.2 ne) ?_)
  --> ⊢ ‖x - y‖ ^ 2 = ‖x - ctr a‖ ^ 2 + ‖y - ctr a‖ ^ 2 - 2 * ‖x - ctr a‖ * ‖y - ctr a‖ * (inner ℝ (x - ctr a) (y - ctr a) / (‖x - ctr a‖ * ‖y - ctr a‖))
  rw [← sub_sub_sub_cancel_right x y (ctr a), norm_sub_sq_real, ← cosv]; rw [cosv_eq]; ring

end Z
end
end

-- Module Rpa_O
def Rpa_O.Facts : Prop :=
  (((Numerics.«no_O») ≤ (Numerics.«nb_O»)) ∧ ((((Numerics.«ob_O») + (Numerics.«nb_O»)) ≤ Numerics.«nu_A») ∧ ((((Numerics.«op_O») + (Numerics.«np_O»)) ≤ (Numerics.«N_A»)) ∧ ((Numerics.«At_O») = (1 : ℕ))))) ∧
  (∀ «q» : ℕ, «q» < (Numerics.«nq_O») → (((Numerics.«qA_O» «q») = … (the rest restates the numerics in Lean)
section
noncomputable section
open MeasureTheory Finset QM Numerics
open Real
set_option maxHeartbeats 1000000
namespace Z
def xf_O (a : ℕ) : (Space → ℝ) := D_A (ob_O + a)
def ef_O (a : ℕ) : (Space → ℝ) := fun x => (cb nk_O (fun _ => 1) (fun k => cb no_O (fun i => rp_O k i a) fun i x => f_O k x * xf_O i x) x -
  cb nk_O (fun _ => if a < no_O then 1 else 0) (fun k => cb nb_O (rp_O k a) fun i x => f_O k x * xf_O i x) x) - cb nb_O (rK_O a) xf_O x
def va_O (a : ℕ) (r : ℝ) : ℝ := -ro_O a r / 2 + ∑ q ∈ range nq_O, if qA_O q = a then rc_O q * ∑ e ∈ range 22, qc_O q e * exp (-ex e * r ^ 2) else 0
def V_O (x : Space) : ℝ := ∑ k ∈ range nk_O, (rc_O (fq_O k) * f_O k x - f_O k x * f_O k x / 2)
theorem ma_O (B : Base.Facts) (S : Sh_O.Facts) {r₀} (a) : Minorant r₀ 4 (va_O a) (aP_O a) :=
  mc ((md_O S B a (-1 / 2) fun e h => (B.1 e h).le).add (.sum fun q _ => .sum fun e h => mg _ 0 (B.1 e h))) fun r =>
    congrArg₂ _ (by simp; ring) (sc fun q _ => by split_ifs <;> simp [mul_sum, mul_assoc])
theorem vas_O (S : Sh_O.Facts) (R : Rpa_O.Facts) (x) : ∑ a ∈ range 5, va_O a ‖x - ctr a‖ = V_O x := by
  simp only [va_O, V_O, sum_add_distrib, sum_sub_distrib, ← sum_div, sum_neg_distrib, fdiag_O S, group nq_O qA_O fun q h => (S.2.1 q h).2.1]
  --> ⊢ (-∑ x_1 ∈ range 5, ro_O x_1 ‖x - ctr x_1‖) / 2 + ∑ t ∈ range nq_O, rc_O t * ∑ e ∈ range 22, qc_O t e * rexp (-ex e * ‖x - ctr (qA_O t)‖ ^ 2) = ∑ x_1 ∈ range nk_O, rc_O (fq_O x_1) * f_O x_1 x - (∑ x_1 ∈ range 5, ro_O x_1 ‖x - ctr x_1‖) / 2
  rw [fsum_O S fun q f => rc_O q * f x, neg_div, neg_add_eq_sub]; congr 1
  --> ⊢ … = ∑ q ∈ range nq_O, ∑ m ∈ range (2 * ql_O q + 1), rc_O q * fs_O q m x
  refine sc fun q h => ?_
  --> q : ℕ;  h : q < nq_O  ⊢ rc_O q * ∑ e ∈ range 22, qc_O q e * rexp (-ex e * ‖x - ctr (qA_O q)‖ ^ 2) = …
  rcases (R.2.1 q h).2 with z | z <;> simp [z, fs_O, Yh00, hw00]
variable (H : Bas_A.Facts) (R : Rpa_O.Facts)
include H R
theorem en_eq_O (a) : et_O a = ip (ef_O a) (ef_O a) := by
  obtain ⟨⟨r0, -, r1, -⟩, -, r2, ⟨r3, r4⟩, r5, r6, -⟩ := R
  --> r0 : no_O ≤ nb_O;  r1 : op_O + np_O ≤ N_A
  --> r2 : ∀ n < np_O, sA_A (ps_A (op_O + n)) = At_O ∧ lx_O (le_O n) = sa_A (ps_A (op_O + n)) ∧ ∀ k < 3, lp_O n k = pl_A (op_O + n) k
  --> r3 : lx_O (le_O np_O) = 0;  r4 : ∀ k < 3, lp_O np_O k = 0
  --> r5 : ∀ a < nb_O, ∀ n < 3 * N_A, op_O ≤ n ∧ n < op_O + np_O ∨ Dc_A (ob_O + a) n = 0
  --> r6 : ∀ k < nk_O, ∀ n < N_A, op_O ≤ n ∧ n < op_O + np_O ∨ frow_O k n = 0
  let g (n) := gto (lx_O (le_O n)) (ctr At_O) fun k => lp_O n k
  have ge (n) (h : n < np_O) : g_A (op_O + n) = g n := by
    obtain ⟨a, b, c⟩ := r2 n h
    --> a : sA_A (ps_A (op_O + n)) = At_O;  b : lx_O (le_O n) = sa_A (ps_A (op_O + n))
    --> c : ∀ k < 3, lp_O n k = pl_A (op_O + n) k
    simp [g, g_A, a, b, c]
  have g1 (x) : g np_O x = 1 := by simp [g, gto, r3, r4]
  have p1 (n) (h : n < np_O) : 0 < lx_O (le_O n) := by rw [(r2 n h).2.1]; /-> ⊢ 0 < sa_A (ps_A (op_O + n)) -/ exact apos_A H (by omega)
  have p2 {n m} (h : n < np_O) (h' : m < np_O + 1) : 0 < lx_O (le_O n) + lx_O (le_O m) := by
    rcases Nat.lt_succ_iff_lt_or_eq.1 h' with h' | rfl
    --> h' : m < np_O
    exacts [add_pos (p1 n h) (p1 m h'), by linarith [p1 n h]]
  have xe {n} (h : n ≤ nb_O) (c : ℕ → ℝ) (x) : cb n c xf_O x = ∑ m ∈ range np_O, (∑ b ∈ range n, c b * Dc_A (ob_O + b) (op_O + m)) * g m x := by
    simp only [sum_mul]; rw [sum_comm]; refine sc fun b hb => ?_
    --> b : ℕ;  hb : b < n
    --> ⊢ c b * xf_O b x = ∑ x_1 ∈ range np_O, c b * Dc_A (ob_O + b) (op_O + x_1) * g x_1 x
    rw [xf_O, D_A, cb, window (o := op_O) (m := np_O) (by omega) _ fun i hi z => by rw [(r5 b (by omega) i hi).resolve_left z, zero_mul], mul_sum]
    --> ⊢ ∑ i ∈ range np_O, c b * (Dc_A (ob_O + b) (op_O + i) * E_A (op_O + i) x) = …
    exact sc fun m hm => by rw [E0_A (by omega), ge m hm, mul_assoc]
  let C (n m) := if m < np_O then ∑ k ∈ range nk_O, PX_O a k n * frow_O k (op_O + m) else -∑ b ∈ range nb_O, rK_O a b * Dc_A (ob_O + b) (op_O + n)
  let G (n m) := gto (lx_O (le_O n) + lx_O (le_O m)) (ctr At_O) ((fun k : Fin 3 => lp_O n k) + fun k : Fin 3 => lp_O m k)
  have e : ef_O a = cb np_O (fun _ => 1) fun n => cb (np_O + 1) (C n) (G n) := by
    ext x
    --> x : Space  ⊢ ef_O a x = cb np_O (fun x => 1) (fun n => cb (np_O + 1) (C n) (G n)) x
    have Ge (n m) : G n m x = g n x * g m x := (gto_mul' ..).symm
    rw [ef_O, xe le_rfl]; simp only [cb, sum_range_succ, one_mul, sum_add_distrib, Ge, g1]
    --> ⊢ ∑ x_1 ∈ range nk_O, ∑ x_2 ∈ range no_O, rp_O x_1 x_2 a * (f_O x_1 x * xf_O x_2 x) - ∑ x_1 ∈ range nk_O, (if a < no_O then 1 else 0) * ∑ x_2 ∈ range nb_O, rp_O x_1 a x_2 * (f_O x_1 x * xf_O x_2 x) - ∑ m ∈ range np_O, (∑ b ∈ range nb_O, rK_O a b * Dc_A (ob_O + b) (op_O + m)) * g m x = ∑ x_1 ∈ range np_O, ∑ x_2 ∈ range np_O, C x_1 x_2 * (g x_1 x * g x_2 x) + ∑ x_1 ∈ range np_O, C x_1 np_O * (g x_1 x * 1)
    rw [sub_eq_add_neg]; congr 1; swap
    --> ⊢ -∑ m ∈ range np_O, (∑ b ∈ range nb_O, rK_O a b * Dc_A (ob_O + b) (op_O + m)) * g m x = ∑ x_1 ∈ range np_O, C x_1 np_O * (g x_1 x * 1)
    · simp [C]
    --> ⊢ ∑ x_1 ∈ range nk_O, ∑ x_2 ∈ range no_O, rp_O x_1 x_2 a * (f_O x_1 x * xf_O x_2 x) - ∑ x_1 ∈ range nk_O, (if a < no_O then 1 else 0) * ∑ x_2 ∈ range nb_O, rp_O x_1 a x_2 * (f_O x_1 x * xf_O x_2 x) = ∑ x_1 ∈ range np_O, ∑ x_2 ∈ range np_O, C x_1 x_2 * (g x_1 x * g x_2 x)
    trans ∑ k ∈ range nk_O, (∑ n ∈ range np_O, PX_O a k n * g n x) * f_O k x
    --> ⊢ … = ∑ k ∈ range nk_O, (∑ n ∈ range np_O, PX_O a k n * g n x) * f_O k x
    · rw [← sum_sub_distrib]; refine sc fun k _ => ?_
      --> k : ℕ;  x✝ : k < nk_O
      --> ⊢ ∑ x_1 ∈ range no_O, rp_O k x_1 a * (f_O k x * xf_O x_1 x) - (if a < no_O then 1 else 0) * ∑ x_1 ∈ range nb_O, rp_O k a x_1 * (f_O k x * xf_O x_1 x) = …
      simp only [PX_O, sub_mul, sum_sub_distrib, mul_left_comm _ (f_O k x), ← mul_sum]
      --> ⊢ f_O k x * ∑ i ∈ range no_O, rp_O k i a * xf_O i x - f_O k x * ((if a < no_O then 1 else 0) * ∑ i ∈ range nb_O, rp_O k a i * xf_O i x) = (∑ x_1 ∈ range np_O, (∑ i ∈ range no_O, rp_O k i a * Dc_A (ob_O + i) (op_O + x_1)) * g x_1 x) * f_O k x - (∑ x_1 ∈ range np_O, (if a < no_O then ∑ b ∈ range nb_O, rp_O k a b * Dc_A (ob_O + b) (op_O + x_1) else 0) * g x_1 x) * f_O k x
      split_ifs <;> simp only [← xe r0, ← xe le_rfl, cb, zero_mul, sum_const_zero] <;> ring
    --> ⊢ ∑ k ∈ range nk_O, (∑ n ∈ range np_O, PX_O a k n * g n x) * f_O k x = …
    · simp only [sum_mul]; rw [sum_comm]; refine sc fun n _ => ?_
      --> n : ℕ;  x✝ : n < np_O
      --> ⊢ ∑ x_1 ∈ range nk_O, PX_O a x_1 n * g n x * f_O x_1 x = ∑ x_1 ∈ range np_O, C n x_1 * (g n x * g x_1 x)
      rw [sc (n := np_O) fun m hm => by simp only [C]; rw [if_pos hm, sum_mul], sum_comm]; refine sc fun k hk => ?_
      --> k : ℕ;  hk : k < nk_O
      --> ⊢ PX_O a k n * g n x * f_O k x = ∑ x_1 ∈ range np_O, PX_O a k n * frow_O k (op_O + x_1) * (g n x * g x_1 x)
      rw [f_O, cb, window r1 _ fun i hi z => by rw [(r6 k hk i hi).resolve_left z, zero_mul], mul_sum]
      --> ⊢ ∑ i ∈ range np_O, PX_O a k n * g n x * (frow_O k (op_O + i) * g_A (op_O + i) x) = …
      exact sc fun m hm => by rw [ge m hm]; /-> m : ℕ;  hm : m < np_O  ⊢ PX_O a k n * g n x * (frow_O k (op_O + m) * g m x) = PX_O a k n * frow_O k (op_O + m) * (g n x * g m x) -/ ring
  --> e : ef_O a = cb np_O (fun x => 1) fun n => cb (np_O + 1) (C n) (G n)
  have t {n} (h : n < np_O) : ∀ m < np_O + 1, Trial (G n m) := fun m h' => (lp_gto (p2 h h') _ _).t
  have t1 : ∀ n < np_O, Trial (cb (np_O + 1) (C n) (G n)) := fun n h => trial_cb (t h) _
  simp only [et_O, en_O, skip0]
  rw [e, ipl t1 (trial_cb t1 _)]; refine sc fun n hn => ?_
  --> n : ℕ;  hn : n < np_O  ⊢ (long)
  rw [one_mul, ipl (t hn) (trial_cb t1 _)]; refine sc fun m hm => congrArg (C n m * ·) ?_
  --> m : ℕ;  hm : m < np_O + 1  ⊢ (long)
  rw [ipr t1 (t hn m hm)]; refine sc fun u hu => ?_
  --> u : ℕ;  hu : u < np_O  ⊢ (long)
  let z (v) : ℕ := if C u v = 0 then 0 else 1
  let r (v) := ∑ w ∈ range v, z w
  let l (v k) := lp_O n k + lp_O m k + (lp_O u k + lp_O v k)
  refine (compact (np_O + 1) (C u) (fun v => mo3 (l v 0) (l v 1) (l v 2) * rad_O (le_O n) (le_O m) (le_O u) (le_O v) (l v 0 + l v 1 + l v 2)) z r
    (fun t => if t < r (np_O + 1) then ∑ v ∈ range (np_O + 1), if r v = t ∧ z v = 1 then v else 0 else 0) (fun _ => rfl) (fun _ => rfl) fun _ h => if_pos h).trans ?_
  --> ⊢ ∑ v ∈ range (np_O + 1), C u v * (mo3 (l v 0) (l v 1) (l v 2) * rad_O (le_O n) (le_O m) (le_O u) (le_O v) (l v 0 + l v 1 + l v 2)) = 1 * ip (G n m) (cb (np_O + 1) (C u) (G u))
  rw [one_mul, ipr (t hu) (t hn m hm)]; refine sc fun v hv => congrArg (C u v * ·) ?_
  --> v : ℕ;  hv : v < np_O + 1  ⊢ mo3 (l v 0) (l v 1) (l v 2) * … = ip (G n m) (G u v)
  simp only [ip, G, gto_mul']; rw [gscale (add_pos (p2 hn hm) (p2 hu hv))]; rfl
theorem rpa_O {Ψ : Fock} (h1 : inner ℝ Ψ Ψ = 1) : -err_O ≤ (∑ k ∈ range nk_O, inner ℝ (NN Ψ (f_O k) (rc_O (fq_O k))) (NN Ψ (f_O k) (rc_O (fq_O k)))) / 2 +
    ∑ a ∈ range nb_O, ∑ b ∈ range nb_O, Mx_O a b * Gm Ψ (xf_O a) (xf_O b) := by
  have en := en_eq_O H R
  --> en : ∀ (a : ℕ), et_O a = ip (ef_O a) (ef_O a)
  obtain ⟨⟨r0, -⟩, -, -, -, -, -, r1, r2, r3, -⟩ := R
  --> r0 : no_O ≤ nb_O;  r1 : ∀ a < nb_O, 0 < re_O a;  r2 : ∀ i < no_O, psd nb_O fun a b => rN_O i a b
  --> r3 : psd (2 * (no_O * nb_O)) fun x y => rB_O (x / (no_O * nb_O)) (x % (no_O * nb_O)) (y / (no_O * nb_O)) (y % (no_O * nb_O))
  have tx (a) : Trial (xf_O a) := tD_A H _
  have tf := tf_O H
  --> tf : ∀ (i : ℕ), Trial (f_O i)
  have se (a b) : ip (xf_O a) (xf_O b) = rS_O a b := (SD_eq_A H _ _).symm
  let e (i a) := EE Ψ (xf_O i) (xf_O a)
  let γ (a b) := Gm Ψ (xf_O a) (xf_O b)
  have s := sos (fun k => NN Ψ (f_O k) (rc_O (fq_O k))) (fun x => e (x / nb_O) (x % nb_O) - e (x % nb_O) (x / nb_O)) (fun k x => rp_O k (x / nb_O) (x % nb_O)) nk_O (no_O * nb_O)
  let w (s x : ℕ) := if s = 0 then e (x / nb_O) (x % nb_O) else e (x % nb_O) (x / nb_O)
  have p := (Fock.sum_inner_nonneg r3 fun x => w (x / (no_O * nb_O)) (x % (no_O * nb_O))).trans_eq (divmod 2 _ fun s x t y => rB_O s x t y * inner ℝ (w s x) (w t y))
  --> p : 0 ≤ ∑ i ∈ range 2, ∑ a ∈ range (no_O * nb_O), ∑ j ∈ range 2, ∑ b ∈ range (no_O * nb_O), rB_O i a j b * inner ℝ (w i a) (w j b)
  have cut (f : ℕ → ℝ) : ∑ a ∈ range nb_O, (if a < no_O then f a else 0) = ∑ a ∈ range no_O, f a := by
    rw [← sum_filter]; congr 1; ext; simp; /-> a✝ : ℕ  ⊢ a✝ < no_O → a✝ < nb_O -/ omega
  let T (i a j b) := (if i = j then rN_O i a b * inner ℝ (e i a) (e j b) else 0) + rY_O i a j b * rS_O a b * γ i j - rY_O i a j b * rS_O i j * γ b a
  have p' : ∑ x ∈ range (no_O * nb_O), ∑ y ∈ range (no_O * nb_O), rG_O x y * inner ℝ (w 0 x - w 1 x) (w 0 y - w 1 y) ≤ ∑ i ∈ range no_O, ∑ a ∈ range nb_O, ∑ j ∈ range no_O, ∑ b ∈ range nb_O, T i a j b := by
    rw [← divmod, ← sub_nonneg]; refine p.trans_eq ?_
    --> ⊢ ∑ i ∈ range 2, ∑ a ∈ range (no_O * nb_O), ∑ j ∈ range 2, ∑ b ∈ range (no_O * nb_O), rB_O i a j b * inner ℝ (w i a) (w j b) = ∑ x ∈ range (no_O * nb_O), ∑ y ∈ range (no_O * nb_O), T (x / nb_O) (x % nb_O) (y / nb_O) (y % nb_O) - …
    simp only [sum_range_succ, sum_range_zero, zero_add, ← sum_add_distrib, ← sum_sub_distrib]
    --> ⊢ ∑ x ∈ range (no_O * nb_O), ∑ x_1 ∈ range (no_O * nb_O), (rB_O 0 x 0 x_1 * inner ℝ (w 0 x) (w 0 x_1) + rB_O 0 x 1 x_1 * inner ℝ (w 0 x) (w 1 x_1) + (rB_O 1 x 0 x_1 * inner ℝ (w 1 x) (w 0 x_1) + rB_O 1 x 1 x_1 * inner ℝ (w 1 x) (w 1 x_1))) = ∑ x ∈ range (no_O * nb_O), ∑ x_1 ∈ range (no_O * nb_O), (T (x / nb_O) (x % nb_O) (x_1 / nb_O) (x_1 % nb_O) - rG_O x x_1 * inner ℝ (w 0 x - w 1 x) (w 0 x_1 - w 1 x_1))
    refine sc fun x _ => sc fun y _ => ?_
    --> x : ℕ;  x✝¹ : x < no_O * nb_O;  y : ℕ;  x✝ : y < no_O * nb_O
    --> ⊢ rB_O 0 x 0 y * inner ℝ (w 0 x) (w 0 y) + rB_O 0 x 1 y * inner ℝ (w 0 x) (w 1 y) + (rB_O 1 x 0 y * inner ℝ (w 1 x) (w 0 y) + rB_O 1 x 1 y * inner ℝ (w 1 x) (w 1 y)) = T (x / nb_O) (x % nb_O) (y / nb_O) (y % nb_O) - rG_O x y * inner ℝ (w 0 x - w 1 x) (w 0 y - w 1 y)
    simp [rB_O, sg, w, T, e, γ, inner_sub_left, inner_sub_right, comm1 (tx (x % nb_O)) (tx (y % nb_O)) (tx (x / nb_O)) (tx (y / nb_O)), se]
    split_ifs <;> ring
  simp only [T, sum_add_distrib, sum_sub_distrib, sum_ite_irrel, sum_const_zero, rG_O, w, if_true, one_ne_zero, if_false] at p'
  have n1 : ∑ i ∈ range no_O, ∑ a ∈ range nb_O, ∑ j ∈ range no_O, (if i = j then ∑ b ∈ range nb_O, rN_O i a b * inner ℝ (e i a) (e j b) else 0) ≤
      ∑ a ∈ range nb_O, ∑ b ∈ range nb_O, ∑ i ∈ range no_O, 2 * rS_O i i * rN_O i a b * γ a b := by
    conv_rhs => simp only [sum_comm (s := range nb_O) (t := range no_O)]
    --> ⊢ … ≤ ∑ y ∈ range no_O, ∑ x ∈ range nb_O, ∑ x_1 ∈ range nb_O, 2 * rS_O y y * rN_O y x x_1 * γ x x_1
    refine sl fun i hi => ?_
    --> i : ℕ;  hi : i < no_O
    --> ⊢ (∑ a ∈ range nb_O, …) ≤ ∑ x ∈ range nb_O, ∑ x_1 ∈ range nb_O, 2 * rS_O i i * rN_O i x x_1 * γ x x_1
    simp only [pick hi, ← se]; /-> ⊢ ∑ x ∈ range nb_O, ∑ b ∈ range nb_O, rN_O i x b * inner ℝ (e i x) (e i b) ≤ ∑ x ∈ range nb_O, ∑ x_1 ∈ range nb_O, 2 * ip (xf_O i) (xf_O i) * rN_O i x x_1 * γ x x_1 -/ exact nbound (tx i) (r2 i hi)
  have n2 : ∑ i ∈ range no_O, ∑ a ∈ range nb_O, ∑ j ∈ range no_O, ∑ b ∈ range nb_O, rY_O i a j b * rS_O a b * γ i j = ∑ i ∈ range no_O, ∑ j ∈ range no_O, ∑ a ∈ range nb_O, ∑ b ∈ range nb_O, rY_O i a j b * rS_O a b * γ i j := sc fun _ _ => sum_comm
  have n3 : ∑ i ∈ range no_O, ∑ a ∈ range nb_O, ∑ j ∈ range no_O, ∑ b ∈ range nb_O, rY_O i a j b * rS_O i j * γ b a = ∑ a ∈ range nb_O, ∑ b ∈ range nb_O, ∑ i ∈ range no_O, ∑ j ∈ range no_O, rY_O i b j a * rS_O i j * γ a b := by
    conv_rhs => rw [sum_comm]
    --> ⊢ … = ∑ y ∈ range nb_O, ∑ x ∈ range nb_O, ∑ i ∈ range no_O, ∑ j ∈ range no_O, rY_O i y j x * rS_O i j * γ x y
    rw [sum_comm]; /-> ⊢ ∑ y ∈ range nb_O, ∑ x ∈ range no_O, ∑ j ∈ range no_O, ∑ b ∈ range nb_O, rY_O x y j b * rS_O x j * γ b y = … -/ exact sc fun _ _ => (sc fun _ _ => sum_comm).trans sum_comm
  have t1 (k n) : ∀ i < n, Trial fun x => f_O k x * xf_O i x := fun i _ => by have := tf k; have := tx i; /-> k n i : ℕ;  x✝ : i < n;  this✝ : Trial (f_O k);  this : Trial (xf_O i)  ⊢ Trial fun x => f_O k x * xf_O i x -/ fun_prop
  have t2 (n) (c : ℕ → ℕ → ℝ) : ∀ k < nk_O, Trial (cb n (c k) fun i x => f_O k x * xf_O i x) := fun k _ => trial_cb (t1 k n) _
  have ts {f g : (Space → ℝ)} (_ : Trial f) (_ : Trial g) : Trial fun x => f x - g x := by fun_prop
  have n4 : ∑ a ∈ range nb_O, Gm Ψ (ef_O a) (xf_O a) + ∑ a ∈ range nb_O, ∑ b ∈ range nb_O, rK_O a b * γ a b = ∑ k ∈ range nk_O, ∑ x ∈ range (no_O * nb_O), rp_O k (x / nb_O) (x % nb_O) * inner ℝ (NN Ψ (f_O k) (rc_O (fq_O k))) (e (x / nb_O) (x % nb_O) - e (x % nb_O) (x / nb_O)) := by
    rw [← sum_add_distrib, sc (n := nk_O) fun k _ => sum_range_div_mod no_O nb_O fun i a => rp_O k i a * inner ℝ (NN Ψ (f_O k) (rc_O (fq_O k))) (e i a - e a i)]
    --> ⊢ ∑ x ∈ range nb_O, (Gm Ψ (ef_O x) (xf_O x) + ∑ b ∈ range nb_O, rK_O x b * γ x b) = ∑ i ∈ range nk_O, ∑ i_1 ∈ range no_O, ∑ j ∈ range nb_O, rp_O i i_1 j * inner ℝ (NN Ψ (f_O i) (rc_O (fq_O i))) (e i_1 j - e j i_1)
    trans ∑ a ∈ range nb_O, ∑ k ∈ range nk_O, (∑ i ∈ range no_O, rp_O k i a * Gm Ψ (fun x => f_O k x * xf_O i x) (xf_O a) - if a < no_O then ∑ i ∈ range nb_O, rp_O k a i * Gm Ψ (fun x => f_O k x * xf_O i x) (xf_O a) else 0)
    --> ⊢ … = ∑ a ∈ range nb_O, ∑ k ∈ range nk_O, (∑ i ∈ range no_O, rp_O k i a * Gm Ψ (fun x => f_O k x * xf_O i x) (xf_O a) - if a < no_O then ∑ i ∈ range nb_O, rp_O k a i * Gm Ψ (fun x => f_O k x * xf_O i x) (xf_O a) else 0)
    · refine sc fun a _ => ?_
      --> a : ℕ;  x✝ : a < nb_O  ⊢ Gm Ψ (ef_O a) (xf_O a) + ∑ b ∈ range nb_O, rK_O a b * γ a b = …
      unfold ef_O
      --> ⊢ Gm Ψ (fun x => cb nk_O (fun x => 1) (fun k => cb no_O (fun i => rp_O k i a) fun i x => f_O k x * xf_O i x) x - cb nk_O (fun x => if a < no_O then 1 else 0) (fun k => cb nb_O (rp_O k a) fun i x => f_O k x * xf_O i x) x - cb nb_O (rK_O a) xf_O x) (xf_O a) + ∑ b ∈ range nb_O, rK_O a b * γ a b = …
      rw [Gsub (ts (trial_cb (t2 _ _) _) (trial_cb (t2 _ _) _)) (trial_cb (fun i _ => tx i) _), Gsub (trial_cb (t2 _ _) _) (trial_cb (t2 _ _) _), Gl (t2 _ _), Gl (t2 _ _), Gl fun i _ => tx i]
      --> ⊢ ∑ i ∈ range nk_O, 1 * Gm Ψ (cb no_O (fun i_1 => rp_O i i_1 a) fun i_1 x => f_O i x * xf_O i_1 x) (xf_O a) - ∑ i ∈ range nk_O, (if a < no_O then 1 else 0) * Gm Ψ (cb nb_O (rp_O i a) fun i_1 x => f_O i x * xf_O i_1 x) (xf_O a) - ∑ i ∈ range nb_O, rK_O a i * Gm Ψ (xf_O i) (xf_O a) + ∑ b ∈ range nb_O, rK_O a b * γ a b = …
      simp [Gl (t1 _ _), γ, Gc (xf_O a)]
    --> ⊢ ∑ a ∈ range nb_O, ∑ k ∈ range nk_O, (∑ i ∈ range no_O, rp_O k i a * Gm Ψ (fun x => f_O k x * xf_O i x) (xf_O a) - if a < no_O then ∑ i ∈ range nb_O, rp_O k a i * Gm Ψ (fun x => f_O k x * xf_O i x) (xf_O a) else 0) = …
    rw [sum_comm]; refine sc fun k _ => ?_
    --> k : ℕ;  x✝ : k < nk_O
    --> ⊢ ∑ x ∈ range nb_O, (∑ i ∈ range no_O, rp_O k i x * Gm Ψ (fun x => f_O k x * xf_O i x) (xf_O x) - if x < no_O then ∑ i ∈ range nb_O, rp_O k x i * Gm Ψ (fun x => f_O k x * xf_O i x) (xf_O x) else 0) = ∑ i ∈ range no_O, ∑ j ∈ range nb_O, rp_O k i j * inner ℝ (NN Ψ (f_O k) (rc_O (fq_O k))) (e i j - e j i)
    simp only [e, comm2 (tf k) (tx _) (tx _), mul_sub, sum_sub_distrib, cut]; /-> ⊢ ∑ x ∈ range nb_O, … - ∑ a ∈ range no_O, ∑ i ∈ range nb_O, rp_O k a i * Gm Ψ (fun x => f_O k x * xf_O i x) (xf_O a) = ∑ x ∈ range no_O, ∑ x_1 ∈ range nb_O, rp_O k x x_1 * Gm Ψ (fun x_2 => f_O k x_2 * xf_O x x_2) (xf_O x_1) - ∑ x ∈ range no_O, ∑ x_1 ∈ range nb_O, rp_O k x x_1 * Gm Ψ (fun x => f_O k x * xf_O x_1 x) (xf_O x) -/ rw [sum_comm]
  have n5 : ∑ a ∈ range nb_O, Gm Ψ (ef_O a) (xf_O a) ≤ ∑ a ∈ range nb_O, ∑ b ∈ range nb_O, (if a = b then re_O a * γ a b else 0) + err_O := by
    rw [err_O, ← sum_add_distrib]; refine sl fun a ha => ?_
    --> a : ℕ;  ha : a < nb_O
    --> ⊢ Gm Ψ (ef_O a) (xf_O a) ≤ (∑ b ∈ range nb_O, if a = b then re_O a * γ a b else 0) + et_O a / (2 * re_O a)
    have o := r1 a ha
    --> o : 0 < re_O a
    have te : Trial (ef_O a) := ts (ts (trial_cb (t2 _ _) _) (trial_cb (t2 _ _) _)) (trial_cb (fun i _ => tx i) _)
    rw [pick ha, en]; refine (Gam _ _ o).trans ?_
    --> ⊢ re_O a * Gm Ψ (xf_O a) (xf_O a) + Gm Ψ (ef_O a) (ef_O a) / (4 * re_O a) ≤ re_O a * γ a a + ip (ef_O a) (ef_O a) / (2 * re_O a)
    grw [Gle h1 te]; /-> ⊢ re_O a * Gm Ψ (xf_O a) (xf_O a) + 2 * ip (ef_O a) (ef_O a) / (4 * re_O a) ≤ … -/ exact le_of_eq (by simp only [γ]; /-> ⊢ … = re_O a * Gm Ψ (xf_O a) (xf_O a) + ip (ef_O a) (ef_O a) / (2 * re_O a) -/ ring)
  simp only [Mx_O, add_mul, sub_mul, sum_add_distrib, sum_sub_distrib, ite_mul, zero_mul, sum_mul, sum_ite_irrel, sum_const_zero, cut]
  simp only [γ] at p' n1 n2 n3 n4 n5
  --> n1 : … ≤ ∑ x ∈ range nb_O, ∑ x_1 ∈ range nb_O, ∑ x_2 ∈ range no_O, 2 * rS_O x_2 x_2 * rN_O x_2 x x_1 * Gm Ψ (xf_O x) (xf_O x_1)
  --> n2 : ∑ x ∈ range no_O, ∑ x_1 ∈ range nb_O, ∑ x_2 ∈ range no_O, ∑ x_3 ∈ range nb_O, rY_O x x_1 x_2 x_3 * rS_O x_1 x_3 * Gm Ψ (xf_O x) (xf_O x_2) = ∑ x ∈ range no_O, ∑ x_1 ∈ range no_O, ∑ x_2 ∈ range nb_O, ∑ x_3 ∈ range nb_O, rY_O x x_2 x_1 x_3 * rS_O x_2 x_3 * Gm Ψ (xf_O x) (xf_O x_1)
  --> n3 : ∑ x ∈ range no_O, ∑ x_1 ∈ range nb_O, ∑ x_2 ∈ range no_O, ∑ x_3 ∈ range nb_O, rY_O x x_1 x_2 x_3 * rS_O x x_2 * Gm Ψ (xf_O x_3) (xf_O x_1) = ∑ x ∈ range nb_O, ∑ x_1 ∈ range nb_O, ∑ x_2 ∈ range no_O, ∑ x_3 ∈ range no_O, rY_O x_2 x_1 x_3 x * rS_O x_2 x_3 * Gm Ψ (xf_O x) (xf_O x_1)
  --> n4 : … + ∑ x ∈ range nb_O, ∑ x_1 ∈ range nb_O, rK_O x x_1 * Gm Ψ (xf_O x) (xf_O x_1) = …
  --> n5 : … ≤ (∑ x ∈ range nb_O, ∑ x_1 ∈ range nb_O, if x = x_1 then re_O x * Gm Ψ (xf_O x) (xf_O x_1) else 0) + err_O
  --> ⊢ (long)
  linarith only [s, p', n1, n2, n3, n4, n5]

end Z
end
end

-- Module Sh_M
def Sh_M.Facts : Prop :=
  ((Numerics.«qo_M» (0 : ℕ)) = (0 : ℕ)) ∧
  (∀ «q» : ℕ, «q» < (Numerics.«nq_M») → (((Numerics.«ql_M» «q») < (5 : ℕ)) ∧ (((Numerics.«qA_M» «q») < (5 : ℕ)) ∧ (((Numerics.«qo_M» («q» + (1 : ℕ))) = ((Numerics.«qo_M» «q») + (((2 : ℕ) * (Numerics.«ql_M» «q»)) + (1 : ℕ)))) ∧ (∀ … (the rest restates the numerics in Lean)
section
noncomputable section
open MeasureTheory Finset QM Numerics
open Real
set_option maxHeartbeats 1000000
namespace Z
def f_M (i : ℕ) : (Space → ℝ) := cb N_A (frow_M i) g_A
def R_M (q : ℕ) (r : ℝ) : ℝ := r ^ ql_M q * ∑ e ∈ range 22, qc_M q e * exp (-ex e * r ^ 2)
def ro_M (a : ℕ) (r : ℝ) : ℝ := ∑ q ∈ range nq_M, if qA_M q = a then R_M q r ^ 2 else 0
def fs_M (q m : ℕ) (x : Space) : ℝ := √(hw (ql_M q) m) * Yh (ql_M q) m (x - ctr (qA_M q)) * ∑ e ∈ range 22, qc_M q e * exp (-ex e * ‖x - ctr (qA_M q)‖ ^ 2)
theorem tf_M (H : Bas_A.Facts) (i) : Trial (f_M i) := trial_cb (tg_A H) _
variable (S : Sh_M.Facts)
include S
theorem fsum_M (F : ℕ → (Space → ℝ) → ℝ) : ∑ i ∈ range nk_M, F (fq_M i) (f_M i) = ∑ q ∈ range nq_M, ∑ m ∈ range (2 * ql_M q + 1), F q (fs_M q m) := by
  have e (i) (h : i < nk_M) : f_M i = fs_M (fq_M i) (fM_M i) := by
    ext x; unfold f_M frow_M; simp only [cb_sum]; rw [fs_M, mul_sum]; refine sc fun e he => ?_
    --> x : Space;  e : ℕ;  he : e < 22
    --> ⊢ ∑ t ∈ range (hn (fl_M i) (fM_M i)), cb N_A (fun i_1 => if ix_A (qA_M (fq_M i)) e (he0 (fl_M i) (fM_M i) t) (he1 (fl_M i) (fM_M i) t) (he2 (fl_M i) (fM_M i) t) = i_1 then qc_M (fq_M i) e * (√(hw (fl_M i) (fM_M i)) * hc (fl_M i) (fM_M i) t) else 0) g_A x = √(hw (ql_M (fq_M i)) (fM_M i)) * Yh (ql_M (fq_M i)) (fM_M i) (x - ctr (qA_M (fq_M i))) * (qc_M (fq_M i) e * rexp (-ex e * ‖x - ctr (qA_M (fq_M i))‖ ^ 2))
    rw [Yh, mul_sum, sum_mul]; refine sc fun t ht => ?_
    --> t : ℕ;  ht : t < hn (fl_M i) (fM_M i)
    --> ⊢ … = √(hw (ql_M (fq_M i)) (fM_M i)) * (hc (ql_M (fq_M i)) (fM_M i) t * ((x - ctr (qA_M (fq_M i))).ofLp 0 ^ he0 (ql_M (fq_M i)) (fM_M i) t * (x - ctr (qA_M (fq_M i))).ofLp 1 ^ he1 (ql_M (fq_M i)) (fM_M i) t * (x - ctr (qA_M (fq_M i))).ofLp 2 ^ he2 (ql_M (fq_M i)) (fM_M i) t)) * …
    rcases S.2.2.1 i h e he t ht with z | o
    --> z : qc_M (fq_M i) e = 0
    · simp [z, cb]
    --> o : ok_A (qA_M (fq_M i)) e (he0 (fl_M i) (fM_M i) t) (he1 (fl_M i) (fM_M i) t) (he2 (fl_M i) (fM_M i) t) = 1
    · rw [okk_A o]; simp [gto, Fin.prod_univ_three, fl_M]; ring
  rw [sc fun i h => congrArg (F (fq_M i)) (e i h), nk_M, ragged qo_M _ S.1 _ _ fun q h => (S.2.1 q h).2.2.1]
  --> ⊢ ∑ q ∈ range nq_M, ∑ m ∈ range (2 * ql_M q + 1), F (fq_M (qo_M q + m)) (fs_M (fq_M (qo_M q + m)) (fM_M (qo_M q + m))) = …
  exact sc fun q h => sc fun m hm => by simp [fM_M, (S.2.1 q h).2.2.2 m hm]
theorem fker_M (x y : Space) (c : ℝ) (h : ∀ q < nq_M, inner ℝ (x - ctr (qA_M q)) (y - ctr (qA_M q)) = ‖x - ctr (qA_M q)‖ * ‖y - ctr (qA_M q)‖ * c) :
    ∑ i ∈ range nk_M, f_M i x * f_M i y = ∑ q ∈ range nq_M, R_M q ‖x - ctr (qA_M q)‖ * R_M q ‖y - ctr (qA_M q)‖ * leg (ql_M q) c := by
  rw [fsum_M S fun _ f => f x * f y]; refine sc fun q hq => ?_
  --> q : ℕ;  hq : q < nq_M  ⊢ ∑ m ∈ range (2 * ql_M q + 1), fs_M q m x * fs_M q m y = …
  simp only [fs_M, mul_mul_mul_comm (√_ * _)]; rw [← sum_mul, addth (S.2.1 q hq).1 _ _ (h q hq), R_M, R_M]; ring
theorem fdiag_M (x : Space) : ∑ i ∈ range nk_M, f_M i x * f_M i x = ∑ a ∈ range 5, ro_M a ‖x - ctr a‖ := by
  unfold ro_M; rw [fker_M S x x 1 fun _ _ => by simp [sq], group _ _ fun q h => (S.2.1 q h).2.1]; /-> ⊢ ∑ q ∈ range nq_M, R_M q ‖x - ctr (qA_M q)‖ * R_M q ‖x - ctr (qA_M q)‖ * leg (ql_M q) 1 = ∑ t ∈ range nq_M, R_M t ‖x - ctr (qA_M t)‖ ^ 2 -/ simp [leg1, sq]
theorem md_M (B : Base.Facts) {r₀} (a g) {h} (hh : ∀ e < 22, h ≤ ex e) : Minorant r₀ 4 (fun r => g * exp (h * r ^ 2) * ro_M a r) (dP_M a g h) :=
  mc (Minorant.sum fun l _ => .sum fun e he => .sum fun f hf => mg _ l (by linarith [hh e he, B.1 f hf])) fun r => by
    --> ⊢ ∑ j ∈ range 5, ∑ j_1 ∈ range 22, ∑ j_2 ∈ range 22, g * Sc_M a j j_1 j_2 * ((r ^ 2) ^ j * rexp (-(ex j_1 + ex j_2 - h) * r ^ 2)) = g * rexp (h * r ^ 2) * ro_M a r
    rw [ro_M, ← group nq_M ql_M (fun q h => (S.2.1 q h).1) fun _ q => if qA_M q = a then R_M q r ^ 2 else 0, mul_sum]
    --> ⊢ … = ∑ i ∈ range 5, g * rexp (h * r ^ 2) * ∑ t ∈ range nq_M, if ql_M t = i then if qA_M t = a then R_M t r ^ 2 else 0 else 0
    refine sc fun l _ => ?_
    --> l : ℕ;  x✝ : l < 5
    --> ⊢ ∑ j ∈ range 22, ∑ j_1 ∈ range 22, g * Sc_M a l j j_1 * ((r ^ 2) ^ l * rexp (-(ex j + ex j_1 - h) * r ^ 2)) = g * rexp (h * r ^ 2) * ∑ t ∈ range nq_M, if ql_M t = l then … else 0
    simp only [Sc_M, mul_sum, sum_mul, sum_comm (t := range nq_M)]; refine sc fun q _ => ?_
    --> q : ℕ;  x✝ : q < nq_M
    --> ⊢ ∑ x ∈ range 22, ∑ x_1 ∈ range 22, (g * if qA_M q = a ∧ ql_M q = l then qc_M q x * qc_M q x_1 else 0) * ((r ^ 2) ^ l * rexp (-(ex x + ex x_1 - h) * r ^ 2)) = g * rexp (h * r ^ 2) * if ql_M q = l then if qA_M q = a then R_M q r ^ 2 else 0 else 0
    by_cases h1 : ql_M q = l <;> by_cases h2 : qA_M q = a <;> simp only [h1, h2, and_self, and_false, false_and, if_true, if_false, mul_zero, zero_mul, sum_const_zero]
    --> h1 : ql_M q = l;  h2 : qA_M q = a
    --> ⊢ ∑ x ∈ range 22, ∑ x_1 ∈ range 22, g * (qc_M q x * qc_M q x_1) * … = g * rexp (h * r ^ 2) * R_M q r ^ 2
    rw [R_M, mul_pow, sq (∑ _ ∈ _, _), sum_mul_sum]; simp only [mul_sum]; refine sc fun e _ => sc fun f _ => ?_
    --> e : ℕ;  x✝¹ : e < 22;  f : ℕ;  x✝ : f < 22
    --> ⊢ g * (qc_M q e * qc_M q f) * ((r ^ 2) ^ l * rexp (-(ex e + ex f - h) * r ^ 2)) = g * rexp (h * r ^ 2) * ((r ^ ql_M q) ^ 2 * (qc_M q e * rexp (-ex e * r ^ 2) * (qc_M q f * rexp (-ex f * r ^ 2))))
    rw [show -(ex e + ex f - h) * r ^ 2 = -ex e * r ^ 2 + -ex f * r ^ 2 + h * r ^ 2 by ring, exp_add, exp_add, h1]; /-> ⊢ g * (qc_M q e * qc_M q f) * ((r ^ 2) ^ l * (rexp (-ex e * r ^ 2) * rexp (-ex f * r ^ 2) * rexp (h * r ^ 2))) = g * rexp (h * r ^ 2) * ((r ^ l) ^ 2 * …) -/ ring

end Z
end
end

-- Module Ker_M
def Ker_M.Facts : Prop :=
  (((0 : ℕ) < (Numerics.«ng_M»)) ∧ (((Numerics.«rg_M» (0 : ℕ)) = (0 : ℝ)) ∧ (((1 : ℝ) ≤ (Numerics.«rg_M» (Numerics.«ng_M»))) ∧ (∀ «i» : ℕ, «i» < (Numerics.«ng_M») → ((0 : ℝ) ≤ (Numerics.«rg_M» «i»)))))) ∧
  (∀ «i» : ℕ, «i» < (Numerics.«ng_M») → (∀ «j» : ℕ, «j» < (Numerics.«ng_M») → ((«i» < «j») ∨ ((Numerics.«cell_M» «i» «j») = (0 : ℕ))))) ∧
  ((∑ «q» ∈ Finset.range (Numerics.«nq_M»), ((Numerics.«Rt_M» «q») * (Numerics.«Ra_M» «q»))) ≤ (Numerics.«eps_M»)) ∧
  True
section
noncomputable section
open MeasureTheory Finset QM Numerics
open Real
set_option maxHeartbeats 1000000
namespace Z
def Rk_M (q k : ℕ) (r : ℝ) : ℝ := ∑ e ∈ range 22, qc_M q e * (rd (ql_M q) k (ex e) r * exp (-ex e * r ^ 2))
theorem Rk0_M (q r) : Rk_M q 0 r = R_M q r := by rw [R_M, mul_sum]; /-> ⊢ Rk_M q 0 r = ∑ i ∈ range 22, r ^ ql_M q * (qc_M q i * rexp (-ex i * r ^ 2)) -/ exact sc fun _ _ => by rw [rd0]; /-> x✝ : x✝¹ < 22  ⊢ qc_M q x✝¹ * (r ^ ql_M q * rexp (-ex x✝¹ * r ^ 2)) = r ^ ql_M q * (qc_M q x✝¹ * rexp (-ex x✝¹ * r ^ 2)) -/ ring
variable (B : Base.Facts) (H : Harm.Facts) (S : Sh_M.Facts) (K : Ker_M.Facts)
include B K
theorem Rch_M {i} (hi : i < ng_M) {r t : ℝ} (h : r ∈ Set.Icc (rg_M i) (rg_M (i + 1))) (e : r = (1 - t) * rg_M i + t * rg_M (i + 1)) (q) :
    |R_M q r - ((1 - t) * Rv_M q 0 i + t * Rv_M q 0 (i + 1))| ≤ Rd_M q i := by
  have d (k x) : HasDerivAt (Rk_M q k) (Rk_M q (k + 1) x) x := HasDerivAt.fun_sum fun e _ => (rd_deriv _ _ _ _).const_mul _
  rw [← Rk0_M]; refine chord (d 0) (d 1) (fun x hx => ?_) h e
  --> x : ℝ;  hx : x ∈ Set.Icc (rg_M i) (rg_M (i + 1))
  --> ⊢ |Rk_M q (1 + 1) x| ≤ max |Rv_M q 2 i| |Rv_M q 2 (i + 1)| + (∑ e ∈ range 22, |qc_M q e| * (rb (ql_M q) 4 (ex e) (rg_M (i + 1)) * rexp (-ex e * rg_M i ^ 2))) * (rg_M (i + 1) - rg_M i) ^ 2 / 8
  obtain ⟨s, s0, s1, e⟩ := par hx
  --> s : ℝ;  s0 : 0 ≤ s;  s1 : s ≤ 1;  e : x = (1 - s) * rg_M i + s * rg_M (i + 1)
  refine (norm_le_insert' (Rk_M q 2 x) _).trans (add_le_add (mix_abs s0 s1 (Rk_M q 2 (rg_M i)) (Rk_M q 2 (rg_M (i + 1)))) (chord (d 2) (d 3) (fun y hy => ?_) hx e))
  --> y : ℝ;  hy : y ∈ Set.Icc (rg_M i) (rg_M (i + 1))  ⊢ |Rk_M q (3 + 1) y| ≤ ∑ e ∈ range 22, …
  refine (abs_sum_le_sum_abs _ _).trans (sl fun e he => ?_)
  --> e : ℕ;  he : e < 22  ⊢ |qc_M q e * (rd (ql_M q) (3 + 1) (ex e) y * rexp (-ex e * y ^ 2))| ≤ …
  have p := K.1.2.2.2 i hi; have a := B.1 e he; have y1 := hy.1
  --> p : 0 ≤ rg_M i;  a : 0 < ex e;  y1 : rg_M i ≤ y
  have b := rd_le a (p.trans hy.1) hy.2 4 (ql_M q); have := (abs_nonneg _).trans b
  --> b : |rd (ql_M q) 4 (ex e) y| ≤ rb (ql_M q) 4 (ex e) (rg_M (i + 1))
  --> this : 0 ≤ rb (ql_M q) 4 (ex e) (rg_M (i + 1))
  simp only [abs_mul, abs_exp, neg_mul]; /-> ⊢ |qc_M q e| * (|rd (ql_M q) (3 + 1) (ex e) y| * rexp (-(ex e * y ^ 2))) ≤ |qc_M q e| * (rb (ql_M q) 4 (ex e) (rg_M (i + 1)) * rexp (-(ex e * rg_M i ^ 2))) -/ gcongr
theorem tail_M {r s c : ℝ} (h : rg_M ng_M ≤ r) (hs : 0 ≤ s) (hc : |c| ≤ 1) : ∑ q ∈ range nq_M, R_M q r * R_M q s * leg (ql_M q) c ≤ eps_M := …  -- left out, as it's much like another proof
include H S
theorem kcell_M {i j} (hi : i < ng_M) (hj : j < ng_M) (le : j ≤ i) {r s c d : ℝ} (hr : r ∈ Set.Icc (rg_M i) (rg_M (i + 1))) (hs : s ∈ Set.Icc (rg_M j) (rg_M (j + 1)))
    (hc : |c| ≤ 1) (hd : 0 < d) (e : d ^ 2 = r ^ 2 + s ^ 2 - 2 * r * s * c) :
    ∑ q ∈ range nq_M, R_M q r * R_M q s * leg (ql_M q) c ≤ tau r * UU mu0 d + eps_M := by
  obtain ⟨c0, c1, c2, c3⟩ := H.2.2.1
  --> c0 : 0 < ncg;  c1 : cg 0 = -1;  c2 : cg ncg = 1;  c3 : ∀ k < ncg + 1, |cg k| ≤ 1
  obtain ⟨k, hk, hc'⟩ := exists_mesh_cell cg c0 (x := c) (by rw [c1, c2]; exact abs_le.1 hc)
  --> k : ℕ;  hk : k < ncg;  hc' : c ∈ Set.Icc (cg k) (cg (k + 1))
  obtain ⟨t, t0, t1, te⟩ := par hr
  --> t : ℝ;  t0 : 0 ≤ t;  t1 : t ≤ 1;  te : r = (1 - t) * rg_M i + t * rg_M (i + 1)
  obtain ⟨u, u0, u1, ue⟩ := par hs
  --> u : ℝ;  u0 : 0 ≤ u;  u1 : u ≤ 1;  ue : s = (1 - u) * rg_M j + u * rg_M (j + 1)
  obtain ⟨w, w0, w1, we⟩ := par hc'
  --> w : ℝ;  w0 : 0 ≤ w;  w1 : w ≤ 1;  we : c = (1 - w) * cg k + w * cg (k + 1)
  have z := (K.2.1 i hi j hj).resolve_left (by omega)
  --> z : cell_M i j = 0
  simp only [cell_M, sum_eq_zero_iff, mem_range, ite_eq_left_iff, one_ne_zero, imp_false, not_not] at z
  replace z := z k hk
  generalize bis _ _ _ _ = m' at z
  --> m' : ℕ
  have hm := Nat.mod_lt m' H.1.1
  --> hm : m' % nln < nln
  generalize m' % nln = m at z hm
  --> m : ℕ;  hm : m < nln
  simp only [sum_mul, ite_mul, zero_mul, group nq_M ql_M fun q h => (S.2.1 q h).1] at z
  --> z : ∀ i_1 < 2, ∀ i_2 < 2, ∀ i_3 < 2, ∑ t ∈ range nq_M, Rv_M t 0 (i + i_1) * Rv_M t 0 (j + i_2) * legt (ql_M t) (k + i_3) + tt_M i * lnb m * (rg_M (i + i_1) ^ 2 + rg_M (j + i_2) ^ 2 - 2 * rg_M (i + i_1) * rg_M (j + i_2) * cg (k + i_3)) ≤ tt_M i * lna m + (eps_M - ∑ q ∈ range nq_M, ((Rm_M q i + Rd_M q i) * Rd_M q j + Rd_M q i * Rm_M q j)) - ∑ t ∈ range nq_M, Rm_M t i * Rm_M t j * lege (ql_M t) k
  have z1 (a ha b hb) := mix_le w0 w1 (z a ha b hb 0 two_pos) (z a ha b hb 1 one_lt_two)
  have z2 (a ha) := mix_le u0 u1 (z1 a ha 0 two_pos) (z1 a ha 1 one_lt_two)
  have z3 := mix_le t0 t1 (z2 0 two_pos) (z2 1 one_lt_two)
  let C (a b c : ℕ) (q) := Rv_M q 0 (i + a) * Rv_M q 0 (j + b) * legt (ql_M q) (k + c)
  have T := sl (n := nq_M) (f := fun q => R_M q r * R_M q s * leg (ql_M q) c) (g := fun q => (1 - t) * ((1 - u) * ((1 - w) * C 0 0 0 q + w * C 0 0 1 q) + u * ((1 - w) * C 0 1 0 q + w * C 0 1 1 q)) + t * ((1 - u) * ((1 - w) * C 1 0 0 q + w * C 1 0 1 q) + u * ((1 - w) * C 1 1 0 q + w * C 1 1 1 q)) + ((Rm_M q i + Rd_M q i) * Rd_M q j + Rd_M q i * Rm_M q j) + Rm_M q i * Rm_M q j * lege (ql_M q) k) fun q _ =>
    (tril (Rch_M B K hi hr te q) (Rch_M B K hj hs ue q) (leg_chord (ql_M q) (c3 k (by omega)) (c3 (k + 1) (by omega)) hc' we) (mix_abs t0 t1 _ _) (mix_abs u0 u1 _ _) (leg_le _ hc)).trans_eq (by simp only [C, legt, lege, Rm_M, add_zero]; /-> q : ℕ;  x✝ : q < nq_M  ⊢ (long) -/ ring)
  --> T : ∑ i ∈ range nq_M, R_M i r * R_M i s * leg (ql_M i) c ≤ ∑ i_1 ∈ range nq_M, ((1 - t) * ((1 - u) * ((1 - w) * C 0 0 0 i_1 + w * C 0 0 1 i_1) + u * ((1 - w) * C 0 1 0 i_1 + w * C 0 1 1 i_1)) + t * ((1 - u) * ((1 - w) * C 1 0 0 i_1 + w * C 1 0 1 i_1) + u * ((1 - w) * C 1 1 0 i_1 + w * C 1 1 1 i_1)) + ((Rm_M i_1 i + Rd_M i_1 i) * Rd_M i_1 j + Rd_M i_1 i * Rm_M i_1 j) + Rm_M i_1 i * Rm_M i_1 j * lege (ql_M i_1) k)
  simp only [sum_add_distrib, ← mul_sum] at T z3; simp only [C, add_zero] at T z3
  have tp : 0 ≤ tt_M i := tau_pos _
  have L : tt_M i * (lna m - lnb m * d ^ 2) ≤ tau r * UU mu0 d :=
    (mul_le_mul_of_nonneg_left (line H hm hd) tp).trans (mul_le_mul_of_nonneg_right (tau_anti hr.2) (UU_pos _ hd))
  rw [te, ue, we] at e; rw [e] at L
  --> e : d ^ 2 = ((1 - t) * rg_M i + t * rg_M (i + 1)) ^ 2 + ((1 - u) * rg_M j + u * rg_M (j + 1)) ^ 2 - 2 * ((1 - t) * rg_M i + t * rg_M (i + 1)) * ((1 - u) * rg_M j + u * rg_M (j + 1)) * ((1 - w) * cg k + w * cg (k + 1))
  --> L : tt_M i * (lna m - lnb m * (((1 - t) * rg_M i + t * rg_M (i + 1)) ^ 2 + ((1 - u) * rg_M j + u * rg_M (j + 1)) ^ 2 - 2 * ((1 - t) * rg_M i + t * rg_M (i + 1)) * ((1 - u) * rg_M j + u * rg_M (j + 1)) * ((1 - w) * cg k + w * cg (k + 1)))) ≤ tau r * UU mu0 d
  have P : 0 ≤ tt_M i * lnb m * (t * (1 - t) * (rg_M (i + 1) - rg_M i) ^ 2 + u * (1 - u) * (rg_M (j + 1) - rg_M j) ^ 2) := by
    have := sub_nonneg.2 t1; have := sub_nonneg.2 u1; have := (H.2.1 m hm).1; positivity
  linear_combination T + z3 + L + P
theorem krad_M {r s c d : ℝ} (hr : 0 ≤ r) (hs : 0 ≤ s) (hc : |c| ≤ 1) (hd : 0 < d) (e : d ^ 2 = r ^ 2 + s ^ 2 - 2 * r * s * c) :
    ∑ q ∈ range nq_M, R_M q r * R_M q s * leg (ql_M q) c ≤ tau r * UU mu0 d + eps_M := by
  have up := UU_pos mu0 hd
  --> up : 0 ≤ UU mu0 d
  wlog l : s ≤ r
  --> this : Base.Facts → Harm.Facts → Sh_M.Facts → Ker_M.Facts → ∀ {r s c d : ℝ}, 0 ≤ r → 0 ≤ s → |c| ≤ 1 → 0 < d → d ^ 2 = r ^ 2 + s ^ 2 - 2 * r * s * c → 0 ≤ UU mu0 d → s ≤ r → ∑ q ∈ range nq_M, R_M q r * R_M q s * leg (ql_M q) c ≤ tau r * UU mu0 d + eps_M
  --> l : ¬s ≤ r
  · have l := (not_le.1 l).le
    --> l : r ≤ s
    grw [← tau_anti l]; /-> ⊢ ∑ q ∈ range nq_M, R_M q r * R_M q s * leg (ql_M q) c ≤ tau s * UU mu0 d + eps_M -/ simpa only [mul_comm (R_M _ r)] using this B H S K hs hr hc hd (by linarith) up l
  --> l : s ≤ r
  rcases le_total (rg_M ng_M) r with t | t
  --> t : rg_M ng_M ≤ r
  · linarith [tail_M B K t hs hc, mul_nonneg (tau_pos r) up]
  --> t : r ≤ rg_M ng_M
  obtain ⟨i, hi, a⟩ := exists_mesh_cell rg_M K.1.1 ⟨K.1.2.1.trans_le hr, t⟩
  --> i : ℕ;  hi : i < ng_M;  a : r ∈ Set.Icc (rg_M i) (rg_M (i + 1))
  obtain ⟨j, hj, b⟩ := exists_mesh_cell rg_M i.succ_pos ⟨K.1.2.1.trans_le hs, l.trans a.2⟩
  --> j : ℕ;  hj : j < i.succ;  b : s ∈ Set.Icc (rg_M j) (rg_M (j + 1))
  exact kcell_M B H S K hi (by omega) (by omega) a b hc hd e
theorem ker_M {a} (h : ∀ q < nq_M, qA_M q = a) {x y : Space} (ne : x ≠ y) :
    ∑ i ∈ range nk_M, f_M i x * f_M i y ≤ tau ‖x - ctr a‖ * UU mu0 ‖x - y‖ + eps_M := by
  rw [fker_M S x y (cosv (x - ctr a) (y - ctr a)) fun q hq => by rw [h q hq, cosv_eq]]
  --> ⊢ ∑ q ∈ range nq_M, R_M q ‖x - ctr (qA_M q)‖ * R_M q ‖y - ctr (qA_M q)‖ * leg (ql_M q) (cosv (x - ctr a) (y - ctr a)) ≤ …
  refine le_of_eq_of_le (sc fun q hq => by rw [h q hq, cosv]) (krad_M B H S K (norm_nonneg _) (norm_nonneg (y - ctr a)) (abs_real_inner_div_norm_mul_norm_le_one (x - ctr a) (y - ctr a) : |cosv _ _| ≤ 1) (norm_sub_pos_iff.2 ne) ?_)
  --> ⊢ ‖x - y‖ ^ 2 = ‖x - ctr a‖ ^ 2 + ‖y - ctr a‖ ^ 2 - 2 * ‖x - ctr a‖ * ‖y - ctr a‖ * (inner ℝ (x - ctr a) (y - ctr a) / (‖x - ctr a‖ * ‖y - ctr a‖))
  rw [← sub_sub_sub_cancel_right x y (ctr a), norm_sub_sq_real, ← cosv]; rw [cosv_eq]; ring

end Z
end
end

-- Module Rpa_M
def Rpa_M.Facts : Prop :=
  (((Numerics.«no_M») ≤ (Numerics.«nb_M»)) ∧ ((((Numerics.«ob_M») + (Numerics.«nb_M»)) ≤ Numerics.«nu_A») ∧ ((((Numerics.«op_M») + (Numerics.«np_M»)) ≤ (Numerics.«N_A»)) ∧ ((Numerics.«At_M») = (2 : ℕ))))) ∧
  (∀ «q» : ℕ, «q» < (Numerics.«nq_M») → (((Numerics.«qA_M» «q») = … (the rest restates the numerics in Lean)
section
noncomputable section
open MeasureTheory Finset QM Numerics
open Real
set_option maxHeartbeats 1000000
namespace Z
def xf_M (a : ℕ) : (Space → ℝ) := D_A (ob_M + a)
def ef_M (a : ℕ) : (Space → ℝ) := fun x => (cb nk_M (fun _ => 1) (fun k => cb no_M (fun i => rp_M k i a) fun i x => f_M k x * xf_M i x) x -
  cb nk_M (fun _ => if a < no_M then 1 else 0) (fun k => cb nb_M (rp_M k a) fun i x => f_M k x * xf_M i x) x) - cb nb_M (rK_M a) xf_M x
def va_M (a : ℕ) (r : ℝ) : ℝ := -ro_M a r / 2 + ∑ q ∈ range nq_M, if qA_M q = a then rc_M q * ∑ e ∈ range 22, qc_M q e * exp (-ex e * r ^ 2) else 0
def V_M (x : Space) : ℝ := ∑ k ∈ range nk_M, (rc_M (fq_M k) * f_M k x - f_M k x * f_M k x / 2)
theorem ma_M (B : Base.Facts) (S : Sh_M.Facts) {r₀} (a) : Minorant r₀ 4 (va_M a) (aP_M a) :=
  mc ((md_M S B a (-1 / 2) fun e h => (B.1 e h).le).add (.sum fun q _ => .sum fun e h => mg _ 0 (B.1 e h))) fun r =>
    congrArg₂ _ (by simp; ring) (sc fun q _ => by split_ifs <;> simp [mul_sum, mul_assoc])
theorem vas_M (S : Sh_M.Facts) (R : Rpa_M.Facts) (x) : ∑ a ∈ range 5, va_M a ‖x - ctr a‖ = V_M x := by
  simp only [va_M, V_M, sum_add_distrib, sum_sub_distrib, ← sum_div, sum_neg_distrib, fdiag_M S, group nq_M qA_M fun q h => (S.2.1 q h).2.1]
  --> ⊢ (-∑ x_1 ∈ range 5, ro_M x_1 ‖x - ctr x_1‖) / 2 + ∑ t ∈ range nq_M, rc_M t * ∑ e ∈ range 22, qc_M t e * rexp (-ex e * ‖x - ctr (qA_M t)‖ ^ 2) = ∑ x_1 ∈ range nk_M, rc_M (fq_M x_1) * f_M x_1 x - (∑ x_1 ∈ range 5, ro_M x_1 ‖x - ctr x_1‖) / 2
  rw [fsum_M S fun q f => rc_M q * f x, neg_div, neg_add_eq_sub]; congr 1
  --> ⊢ … = ∑ q ∈ range nq_M, ∑ m ∈ range (2 * ql_M q + 1), rc_M q * fs_M q m x
  refine sc fun q h => ?_
  --> q : ℕ;  h : q < nq_M  ⊢ rc_M q * ∑ e ∈ range 22, qc_M q e * rexp (-ex e * ‖x - ctr (qA_M q)‖ ^ 2) = …
  rcases (R.2.1 q h).2 with z | z <;> simp [z, fs_M, Yh00, hw00]
variable (H : Bas_A.Facts) (R : Rpa_M.Facts)
include H R
theorem en_eq_M (a) : et_M a = ip (ef_M a) (ef_M a) := by
  obtain ⟨⟨r0, -, r1, -⟩, -, r2, ⟨r3, r4⟩, r5, r6, -⟩ := R
  --> r0 : no_M ≤ nb_M;  r1 : op_M + np_M ≤ N_A
  --> r2 : ∀ n < np_M, sA_A (ps_A (op_M + n)) = At_M ∧ lx_M (le_M n) = sa_A (ps_A (op_M + n)) ∧ ∀ k < 3, lp_M n k = pl_A (op_M + n) k
  --> r3 : lx_M (le_M np_M) = 0;  r4 : ∀ k < 3, lp_M np_M k = 0
  --> r5 : ∀ a < nb_M, ∀ n < 3 * N_A, op_M ≤ n ∧ n < op_M + np_M ∨ Dc_A (ob_M + a) n = 0
  --> r6 : ∀ k < nk_M, ∀ n < N_A, op_M ≤ n ∧ n < op_M + np_M ∨ frow_M k n = 0
  let g (n) := gto (lx_M (le_M n)) (ctr At_M) fun k => lp_M n k
  have ge (n) (h : n < np_M) : g_A (op_M + n) = g n := by
    obtain ⟨a, b, c⟩ := r2 n h
    --> a : sA_A (ps_A (op_M + n)) = At_M;  b : lx_M (le_M n) = sa_A (ps_A (op_M + n))
    --> c : ∀ k < 3, lp_M n k = pl_A (op_M + n) k
    simp [g, g_A, a, b, c]
  have g1 (x) : g np_M x = 1 := by simp [g, gto, r3, r4]
  have p1 (n) (h : n < np_M) : 0 < lx_M (le_M n) := by rw [(r2 n h).2.1]; /-> ⊢ 0 < sa_A (ps_A (op_M + n)) -/ exact apos_A H (by omega)
  have p2 {n m} (h : n < np_M) (h' : m < np_M + 1) : 0 < lx_M (le_M n) + lx_M (le_M m) := by
    rcases Nat.lt_succ_iff_lt_or_eq.1 h' with h' | rfl
    --> h' : m < np_M
    exacts [add_pos (p1 n h) (p1 m h'), by linarith [p1 n h]]
  have xe {n} (h : n ≤ nb_M) (c : ℕ → ℝ) (x) : cb n c xf_M x = ∑ m ∈ range np_M, (∑ b ∈ range n, c b * Dc_A (ob_M + b) (op_M + m)) * g m x := by
    simp only [sum_mul]; rw [sum_comm]; refine sc fun b hb => ?_
    --> b : ℕ;  hb : b < n
    --> ⊢ c b * xf_M b x = ∑ x_1 ∈ range np_M, c b * Dc_A (ob_M + b) (op_M + x_1) * g x_1 x
    rw [xf_M, D_A, cb, window (o := op_M) (m := np_M) (by omega) _ fun i hi z => by rw [(r5 b (by omega) i hi).resolve_left z, zero_mul], mul_sum]
    --> ⊢ ∑ i ∈ range np_M, c b * (Dc_A (ob_M + b) (op_M + i) * E_A (op_M + i) x) = …
    exact sc fun m hm => by rw [E0_A (by omega), ge m hm, mul_assoc]
  let C (n m) := if m < np_M then ∑ k ∈ range nk_M, PX_M a k n * frow_M k (op_M + m) else -∑ b ∈ range nb_M, rK_M a b * Dc_A (ob_M + b) (op_M + n)
  let G (n m) := gto (lx_M (le_M n) + lx_M (le_M m)) (ctr At_M) ((fun k : Fin 3 => lp_M n k) + fun k : Fin 3 => lp_M m k)
  have e : ef_M a = cb np_M (fun _ => 1) fun n => cb (np_M + 1) (C n) (G n) := by
    ext x
    --> x : Space  ⊢ ef_M a x = cb np_M (fun x => 1) (fun n => cb (np_M + 1) (C n) (G n)) x
    have Ge (n m) : G n m x = g n x * g m x := (gto_mul' ..).symm
    rw [ef_M, xe le_rfl]; simp only [cb, sum_range_succ, one_mul, sum_add_distrib, Ge, g1]
    --> ⊢ ∑ x_1 ∈ range nk_M, ∑ x_2 ∈ range no_M, rp_M x_1 x_2 a * (f_M x_1 x * xf_M x_2 x) - ∑ x_1 ∈ range nk_M, (if a < no_M then 1 else 0) * ∑ x_2 ∈ range nb_M, rp_M x_1 a x_2 * (f_M x_1 x * xf_M x_2 x) - ∑ m ∈ range np_M, (∑ b ∈ range nb_M, rK_M a b * Dc_A (ob_M + b) (op_M + m)) * g m x = ∑ x_1 ∈ range np_M, ∑ x_2 ∈ range np_M, C x_1 x_2 * (g x_1 x * g x_2 x) + ∑ x_1 ∈ range np_M, C x_1 np_M * (g x_1 x * 1)
    rw [sub_eq_add_neg]; congr 1; swap
    --> ⊢ -∑ m ∈ range np_M, (∑ b ∈ range nb_M, rK_M a b * Dc_A (ob_M + b) (op_M + m)) * g m x = ∑ x_1 ∈ range np_M, C x_1 np_M * (g x_1 x * 1)
    · simp [C]
    --> ⊢ ∑ x_1 ∈ range nk_M, ∑ x_2 ∈ range no_M, rp_M x_1 x_2 a * (f_M x_1 x * xf_M x_2 x) - ∑ x_1 ∈ range nk_M, (if a < no_M then 1 else 0) * ∑ x_2 ∈ range nb_M, rp_M x_1 a x_2 * (f_M x_1 x * xf_M x_2 x) = ∑ x_1 ∈ range np_M, ∑ x_2 ∈ range np_M, C x_1 x_2 * (g x_1 x * g x_2 x)
    trans ∑ k ∈ range nk_M, (∑ n ∈ range np_M, PX_M a k n * g n x) * f_M k x
    --> ⊢ … = ∑ k ∈ range nk_M, (∑ n ∈ range np_M, PX_M a k n * g n x) * f_M k x
    · rw [← sum_sub_distrib]; refine sc fun k _ => ?_
      --> k : ℕ;  x✝ : k < nk_M
      --> ⊢ ∑ x_1 ∈ range no_M, rp_M k x_1 a * (f_M k x * xf_M x_1 x) - (if a < no_M then 1 else 0) * ∑ x_1 ∈ range nb_M, rp_M k a x_1 * (f_M k x * xf_M x_1 x) = …
      simp only [PX_M, sub_mul, sum_sub_distrib, mul_left_comm _ (f_M k x), ← mul_sum]
      --> ⊢ f_M k x * ∑ i ∈ range no_M, rp_M k i a * xf_M i x - f_M k x * ((if a < no_M then 1 else 0) * ∑ i ∈ range nb_M, rp_M k a i * xf_M i x) = (∑ x_1 ∈ range np_M, (∑ i ∈ range no_M, rp_M k i a * Dc_A (ob_M + i) (op_M + x_1)) * g x_1 x) * f_M k x - (∑ x_1 ∈ range np_M, (if a < no_M then ∑ b ∈ range nb_M, rp_M k a b * Dc_A (ob_M + b) (op_M + x_1) else 0) * g x_1 x) * f_M k x
      split_ifs <;> simp only [← xe r0, ← xe le_rfl, cb, zero_mul, sum_const_zero] <;> ring
    --> ⊢ ∑ k ∈ range nk_M, (∑ n ∈ range np_M, PX_M a k n * g n x) * f_M k x = …
    · simp only [sum_mul]; rw [sum_comm]; refine sc fun n _ => ?_
      --> n : ℕ;  x✝ : n < np_M
      --> ⊢ ∑ x_1 ∈ range nk_M, PX_M a x_1 n * g n x * f_M x_1 x = ∑ x_1 ∈ range np_M, C n x_1 * (g n x * g x_1 x)
      rw [sc (n := np_M) fun m hm => by simp only [C]; rw [if_pos hm, sum_mul], sum_comm]; refine sc fun k hk => ?_
      --> k : ℕ;  hk : k < nk_M
      --> ⊢ PX_M a k n * g n x * f_M k x = ∑ x_1 ∈ range np_M, PX_M a k n * frow_M k (op_M + x_1) * (g n x * g x_1 x)
      rw [f_M, cb, window r1 _ fun i hi z => by rw [(r6 k hk i hi).resolve_left z, zero_mul], mul_sum]
      --> ⊢ ∑ i ∈ range np_M, PX_M a k n * g n x * (frow_M k (op_M + i) * g_A (op_M + i) x) = …
      exact sc fun m hm => by rw [ge m hm]; /-> m : ℕ;  hm : m < np_M  ⊢ PX_M a k n * g n x * (frow_M k (op_M + m) * g m x) = PX_M a k n * frow_M k (op_M + m) * (g n x * g m x) -/ ring
  --> e : ef_M a = cb np_M (fun x => 1) fun n => cb (np_M + 1) (C n) (G n)
  have t {n} (h : n < np_M) : ∀ m < np_M + 1, Trial (G n m) := fun m h' => (lp_gto (p2 h h') _ _).t
  have t1 : ∀ n < np_M, Trial (cb (np_M + 1) (C n) (G n)) := fun n h => trial_cb (t h) _
  simp only [et_M, en_M, skip0]
  rw [e, ipl t1 (trial_cb t1 _)]; refine sc fun n hn => ?_
  --> n : ℕ;  hn : n < np_M  ⊢ (long)
  rw [one_mul, ipl (t hn) (trial_cb t1 _)]; refine sc fun m hm => congrArg (C n m * ·) ?_
  --> m : ℕ;  hm : m < np_M + 1  ⊢ (long)
  rw [ipr t1 (t hn m hm)]; refine sc fun u hu => ?_
  --> u : ℕ;  hu : u < np_M  ⊢ (long)
  let z (v) : ℕ := if C u v = 0 then 0 else 1
  let r (v) := ∑ w ∈ range v, z w
  let l (v k) := lp_M n k + lp_M m k + (lp_M u k + lp_M v k)
  refine (compact (np_M + 1) (C u) (fun v => mo3 (l v 0) (l v 1) (l v 2) * rad_M (le_M n) (le_M m) (le_M u) (le_M v) (l v 0 + l v 1 + l v 2)) z r
    (fun t => if t < r (np_M + 1) then ∑ v ∈ range (np_M + 1), if r v = t ∧ z v = 1 then v else 0 else 0) (fun _ => rfl) (fun _ => rfl) fun _ h => if_pos h).trans ?_
  --> ⊢ ∑ v ∈ range (np_M + 1), C u v * (mo3 (l v 0) (l v 1) (l v 2) * rad_M (le_M n) (le_M m) (le_M u) (le_M v) (l v 0 + l v 1 + l v 2)) = 1 * ip (G n m) (cb (np_M + 1) (C u) (G u))
  rw [one_mul, ipr (t hu) (t hn m hm)]; refine sc fun v hv => congrArg (C u v * ·) ?_
  --> v : ℕ;  hv : v < np_M + 1  ⊢ mo3 (l v 0) (l v 1) (l v 2) * … = ip (G n m) (G u v)
  simp only [ip, G, gto_mul']; rw [gscale (add_pos (p2 hn hm) (p2 hu hv))]; rfl
theorem rpa_M {Ψ : Fock} (h1 : inner ℝ Ψ Ψ = 1) : -err_M ≤ (∑ k ∈ range nk_M, inner ℝ (NN Ψ (f_M k) (rc_M (fq_M k))) (NN Ψ (f_M k) (rc_M (fq_M k)))) / 2 +
    ∑ a ∈ range nb_M, ∑ b ∈ range nb_M, Mx_M a b * Gm Ψ (xf_M a) (xf_M b) := by
  have en := en_eq_M H R
  --> en : ∀ (a : ℕ), et_M a = ip (ef_M a) (ef_M a)
  obtain ⟨⟨r0, -⟩, -, -, -, -, -, r1, r2, r3, -⟩ := R
  --> r0 : no_M ≤ nb_M;  r1 : ∀ a < nb_M, 0 < re_M a;  r2 : ∀ i < no_M, psd nb_M fun a b => rN_M i a b
  --> r3 : psd (2 * (no_M * nb_M)) fun x y => rB_M (x / (no_M * nb_M)) (x % (no_M * nb_M)) (y / (no_M * nb_M)) (y % (no_M * nb_M))
  have tx (a) : Trial (xf_M a) := tD_A H _
  have tf := tf_M H
  --> tf : ∀ (i : ℕ), Trial (f_M i)
  have se (a b) : ip (xf_M a) (xf_M b) = rS_M a b := (SD_eq_A H _ _).symm
  let e (i a) := EE Ψ (xf_M i) (xf_M a)
  let γ (a b) := Gm Ψ (xf_M a) (xf_M b)
  have s := sos (fun k => NN Ψ (f_M k) (rc_M (fq_M k))) (fun x => e (x / nb_M) (x % nb_M) - e (x % nb_M) (x / nb_M)) (fun k x => rp_M k (x / nb_M) (x % nb_M)) nk_M (no_M * nb_M)
  let w (s x : ℕ) := if s = 0 then e (x / nb_M) (x % nb_M) else e (x % nb_M) (x / nb_M)
  have p := (Fock.sum_inner_nonneg r3 fun x => w (x / (no_M * nb_M)) (x % (no_M * nb_M))).trans_eq (divmod 2 _ fun s x t y => rB_M s x t y * inner ℝ (w s x) (w t y))
  --> p : 0 ≤ ∑ i ∈ range 2, ∑ a ∈ range (no_M * nb_M), ∑ j ∈ range 2, ∑ b ∈ range (no_M * nb_M), rB_M i a j b * inner ℝ (w i a) (w j b)
  have cut (f : ℕ → ℝ) : ∑ a ∈ range nb_M, (if a < no_M then f a else 0) = ∑ a ∈ range no_M, f a := by
    rw [← sum_filter]; congr 1; ext; simp; /-> a✝ : ℕ  ⊢ a✝ < no_M → a✝ < nb_M -/ omega
  let T (i a j b) := (if i = j then rN_M i a b * inner ℝ (e i a) (e j b) else 0) + rY_M i a j b * rS_M a b * γ i j - rY_M i a j b * rS_M i j * γ b a
  have p' : ∑ x ∈ range (no_M * nb_M), ∑ y ∈ range (no_M * nb_M), rG_M x y * inner ℝ (w 0 x - w 1 x) (w 0 y - w 1 y) ≤ ∑ i ∈ range no_M, ∑ a ∈ range nb_M, ∑ j ∈ range no_M, ∑ b ∈ range nb_M, T i a j b := by
    rw [← divmod, ← sub_nonneg]; refine p.trans_eq ?_
    --> ⊢ ∑ i ∈ range 2, ∑ a ∈ range (no_M * nb_M), ∑ j ∈ range 2, ∑ b ∈ range (no_M * nb_M), rB_M i a j b * inner ℝ (w i a) (w j b) = ∑ x ∈ range (no_M * nb_M), ∑ y ∈ range (no_M * nb_M), T (x / nb_M) (x % nb_M) (y / nb_M) (y % nb_M) - …
    simp only [sum_range_succ, sum_range_zero, zero_add, ← sum_add_distrib, ← sum_sub_distrib]
    --> ⊢ ∑ x ∈ range (no_M * nb_M), ∑ x_1 ∈ range (no_M * nb_M), (rB_M 0 x 0 x_1 * inner ℝ (w 0 x) (w 0 x_1) + rB_M 0 x 1 x_1 * inner ℝ (w 0 x) (w 1 x_1) + (rB_M 1 x 0 x_1 * inner ℝ (w 1 x) (w 0 x_1) + rB_M 1 x 1 x_1 * inner ℝ (w 1 x) (w 1 x_1))) = ∑ x ∈ range (no_M * nb_M), ∑ x_1 ∈ range (no_M * nb_M), (T (x / nb_M) (x % nb_M) (x_1 / nb_M) (x_1 % nb_M) - rG_M x x_1 * inner ℝ (w 0 x - w 1 x) (w 0 x_1 - w 1 x_1))
    refine sc fun x _ => sc fun y _ => ?_
    --> x : ℕ;  x✝¹ : x < no_M * nb_M;  y : ℕ;  x✝ : y < no_M * nb_M
    --> ⊢ rB_M 0 x 0 y * inner ℝ (w 0 x) (w 0 y) + rB_M 0 x 1 y * inner ℝ (w 0 x) (w 1 y) + (rB_M 1 x 0 y * inner ℝ (w 1 x) (w 0 y) + rB_M 1 x 1 y * inner ℝ (w 1 x) (w 1 y)) = T (x / nb_M) (x % nb_M) (y / nb_M) (y % nb_M) - rG_M x y * inner ℝ (w 0 x - w 1 x) (w 0 y - w 1 y)
    simp [rB_M, sg, w, T, e, γ, inner_sub_left, inner_sub_right, comm1 (tx (x % nb_M)) (tx (y % nb_M)) (tx (x / nb_M)) (tx (y / nb_M)), se]
    split_ifs <;> ring
  simp only [T, sum_add_distrib, sum_sub_distrib, sum_ite_irrel, sum_const_zero, rG_M, w, if_true, one_ne_zero, if_false] at p'
  have n1 : ∑ i ∈ range no_M, ∑ a ∈ range nb_M, ∑ j ∈ range no_M, (if i = j then ∑ b ∈ range nb_M, rN_M i a b * inner ℝ (e i a) (e j b) else 0) ≤
      ∑ a ∈ range nb_M, ∑ b ∈ range nb_M, ∑ i ∈ range no_M, 2 * rS_M i i * rN_M i a b * γ a b := by
    conv_rhs => simp only [sum_comm (s := range nb_M) (t := range no_M)]
    --> ⊢ … ≤ ∑ y ∈ range no_M, ∑ x ∈ range nb_M, ∑ x_1 ∈ range nb_M, 2 * rS_M y y * rN_M y x x_1 * γ x x_1
    refine sl fun i hi => ?_
    --> i : ℕ;  hi : i < no_M
    --> ⊢ (∑ a ∈ range nb_M, …) ≤ ∑ x ∈ range nb_M, ∑ x_1 ∈ range nb_M, 2 * rS_M i i * rN_M i x x_1 * γ x x_1
    simp only [pick hi, ← se]; /-> ⊢ ∑ x ∈ range nb_M, ∑ b ∈ range nb_M, rN_M i x b * inner ℝ (e i x) (e i b) ≤ ∑ x ∈ range nb_M, ∑ x_1 ∈ range nb_M, 2 * ip (xf_M i) (xf_M i) * rN_M i x x_1 * γ x x_1 -/ exact nbound (tx i) (r2 i hi)
  have n2 : ∑ i ∈ range no_M, ∑ a ∈ range nb_M, ∑ j ∈ range no_M, ∑ b ∈ range nb_M, rY_M i a j b * rS_M a b * γ i j = ∑ i ∈ range no_M, ∑ j ∈ range no_M, ∑ a ∈ range nb_M, ∑ b ∈ range nb_M, rY_M i a j b * rS_M a b * γ i j := sc fun _ _ => sum_comm
  have n3 : ∑ i ∈ range no_M, ∑ a ∈ range nb_M, ∑ j ∈ range no_M, ∑ b ∈ range nb_M, rY_M i a j b * rS_M i j * γ b a = ∑ a ∈ range nb_M, ∑ b ∈ range nb_M, ∑ i ∈ range no_M, ∑ j ∈ range no_M, rY_M i b j a * rS_M i j * γ a b := by
    conv_rhs => rw [sum_comm]
    --> ⊢ … = ∑ y ∈ range nb_M, ∑ x ∈ range nb_M, ∑ i ∈ range no_M, ∑ j ∈ range no_M, rY_M i y j x * rS_M i j * γ x y
    rw [sum_comm]; /-> ⊢ ∑ y ∈ range nb_M, ∑ x ∈ range no_M, ∑ j ∈ range no_M, ∑ b ∈ range nb_M, rY_M x y j b * rS_M x j * γ b y = … -/ exact sc fun _ _ => (sc fun _ _ => sum_comm).trans sum_comm
  have t1 (k n) : ∀ i < n, Trial fun x => f_M k x * xf_M i x := fun i _ => by have := tf k; have := tx i; /-> k n i : ℕ;  x✝ : i < n;  this✝ : Trial (f_M k);  this : Trial (xf_M i)  ⊢ Trial fun x => f_M k x * xf_M i x -/ fun_prop
  have t2 (n) (c : ℕ → ℕ → ℝ) : ∀ k < nk_M, Trial (cb n (c k) fun i x => f_M k x * xf_M i x) := fun k _ => trial_cb (t1 k n) _
  have ts {f g : (Space → ℝ)} (_ : Trial f) (_ : Trial g) : Trial fun x => f x - g x := by fun_prop
  have n4 : ∑ a ∈ range nb_M, Gm Ψ (ef_M a) (xf_M a) + ∑ a ∈ range nb_M, ∑ b ∈ range nb_M, rK_M a b * γ a b = ∑ k ∈ range nk_M, ∑ x ∈ range (no_M * nb_M), rp_M k (x / nb_M) (x % nb_M) * inner ℝ (NN Ψ (f_M k) (rc_M (fq_M k))) (e (x / nb_M) (x % nb_M) - e (x % nb_M) (x / nb_M)) := by
    rw [← sum_add_distrib, sc (n := nk_M) fun k _ => sum_range_div_mod no_M nb_M fun i a => rp_M k i a * inner ℝ (NN Ψ (f_M k) (rc_M (fq_M k))) (e i a - e a i)]
    --> ⊢ ∑ x ∈ range nb_M, (Gm Ψ (ef_M x) (xf_M x) + ∑ b ∈ range nb_M, rK_M x b * γ x b) = ∑ i ∈ range nk_M, ∑ i_1 ∈ range no_M, ∑ j ∈ range nb_M, rp_M i i_1 j * inner ℝ (NN Ψ (f_M i) (rc_M (fq_M i))) (e i_1 j - e j i_1)
    trans ∑ a ∈ range nb_M, ∑ k ∈ range nk_M, (∑ i ∈ range no_M, rp_M k i a * Gm Ψ (fun x => f_M k x * xf_M i x) (xf_M a) - if a < no_M then ∑ i ∈ range nb_M, rp_M k a i * Gm Ψ (fun x => f_M k x * xf_M i x) (xf_M a) else 0)
    --> ⊢ … = ∑ a ∈ range nb_M, ∑ k ∈ range nk_M, (∑ i ∈ range no_M, rp_M k i a * Gm Ψ (fun x => f_M k x * xf_M i x) (xf_M a) - if a < no_M then ∑ i ∈ range nb_M, rp_M k a i * Gm Ψ (fun x => f_M k x * xf_M i x) (xf_M a) else 0)
    · refine sc fun a _ => ?_
      --> a : ℕ;  x✝ : a < nb_M  ⊢ Gm Ψ (ef_M a) (xf_M a) + ∑ b ∈ range nb_M, rK_M a b * γ a b = …
      unfold ef_M
      --> ⊢ Gm Ψ (fun x => cb nk_M (fun x => 1) (fun k => cb no_M (fun i => rp_M k i a) fun i x => f_M k x * xf_M i x) x - cb nk_M (fun x => if a < no_M then 1 else 0) (fun k => cb nb_M (rp_M k a) fun i x => f_M k x * xf_M i x) x - cb nb_M (rK_M a) xf_M x) (xf_M a) + ∑ b ∈ range nb_M, rK_M a b * γ a b = …
      rw [Gsub (ts (trial_cb (t2 _ _) _) (trial_cb (t2 _ _) _)) (trial_cb (fun i _ => tx i) _), Gsub (trial_cb (t2 _ _) _) (trial_cb (t2 _ _) _), Gl (t2 _ _), Gl (t2 _ _), Gl fun i _ => tx i]
      --> ⊢ ∑ i ∈ range nk_M, 1 * Gm Ψ (cb no_M (fun i_1 => rp_M i i_1 a) fun i_1 x => f_M i x * xf_M i_1 x) (xf_M a) - ∑ i ∈ range nk_M, (if a < no_M then 1 else 0) * Gm Ψ (cb nb_M (rp_M i a) fun i_1 x => f_M i x * xf_M i_1 x) (xf_M a) - ∑ i ∈ range nb_M, rK_M a i * Gm Ψ (xf_M i) (xf_M a) + ∑ b ∈ range nb_M, rK_M a b * γ a b = …
      simp [Gl (t1 _ _), γ, Gc (xf_M a)]
    --> ⊢ ∑ a ∈ range nb_M, ∑ k ∈ range nk_M, (∑ i ∈ range no_M, rp_M k i a * Gm Ψ (fun x => f_M k x * xf_M i x) (xf_M a) - if a < no_M then ∑ i ∈ range nb_M, rp_M k a i * Gm Ψ (fun x => f_M k x * xf_M i x) (xf_M a) else 0) = …
    rw [sum_comm]; refine sc fun k _ => ?_
    --> k : ℕ;  x✝ : k < nk_M
    --> ⊢ ∑ x ∈ range nb_M, (∑ i ∈ range no_M, rp_M k i x * Gm Ψ (fun x => f_M k x * xf_M i x) (xf_M x) - if x < no_M then ∑ i ∈ range nb_M, rp_M k x i * Gm Ψ (fun x => f_M k x * xf_M i x) (xf_M x) else 0) = ∑ i ∈ range no_M, ∑ j ∈ range nb_M, rp_M k i j * inner ℝ (NN Ψ (f_M k) (rc_M (fq_M k))) (e i j - e j i)
    simp only [e, comm2 (tf k) (tx _) (tx _), mul_sub, sum_sub_distrib, cut]; /-> ⊢ ∑ x ∈ range nb_M, … - ∑ a ∈ range no_M, ∑ i ∈ range nb_M, rp_M k a i * Gm Ψ (fun x => f_M k x * xf_M i x) (xf_M a) = ∑ x ∈ range no_M, ∑ x_1 ∈ range nb_M, rp_M k x x_1 * Gm Ψ (fun x_2 => f_M k x_2 * xf_M x x_2) (xf_M x_1) - ∑ x ∈ range no_M, ∑ x_1 ∈ range nb_M, rp_M k x x_1 * Gm Ψ (fun x => f_M k x * xf_M x_1 x) (xf_M x) -/ rw [sum_comm]
  have n5 : ∑ a ∈ range nb_M, Gm Ψ (ef_M a) (xf_M a) ≤ ∑ a ∈ range nb_M, ∑ b ∈ range nb_M, (if a = b then re_M a * γ a b else 0) + err_M := by
    rw [err_M, ← sum_add_distrib]; refine sl fun a ha => ?_
    --> a : ℕ;  ha : a < nb_M
    --> ⊢ Gm Ψ (ef_M a) (xf_M a) ≤ (∑ b ∈ range nb_M, if a = b then re_M a * γ a b else 0) + et_M a / (2 * re_M a)
    have o := r1 a ha
    --> o : 0 < re_M a
    have te : Trial (ef_M a) := ts (ts (trial_cb (t2 _ _) _) (trial_cb (t2 _ _) _)) (trial_cb (fun i _ => tx i) _)
    rw [pick ha, en]; refine (Gam _ _ o).trans ?_
    --> ⊢ re_M a * Gm Ψ (xf_M a) (xf_M a) + Gm Ψ (ef_M a) (ef_M a) / (4 * re_M a) ≤ re_M a * γ a a + ip (ef_M a) (ef_M a) / (2 * re_M a)
    grw [Gle h1 te]; /-> ⊢ re_M a * Gm Ψ (xf_M a) (xf_M a) + 2 * ip (ef_M a) (ef_M a) / (4 * re_M a) ≤ … -/ exact le_of_eq (by simp only [γ]; /-> ⊢ … = re_M a * Gm Ψ (xf_M a) (xf_M a) + ip (ef_M a) (ef_M a) / (2 * re_M a) -/ ring)
  simp only [Mx_M, add_mul, sub_mul, sum_add_distrib, sum_sub_distrib, ite_mul, zero_mul, sum_mul, sum_ite_irrel, sum_const_zero, cut]
  simp only [γ] at p' n1 n2 n3 n4 n5
  --> n1 : … ≤ ∑ x ∈ range nb_M, ∑ x_1 ∈ range nb_M, ∑ x_2 ∈ range no_M, 2 * rS_M x_2 x_2 * rN_M x_2 x x_1 * Gm Ψ (xf_M x) (xf_M x_1)
  --> n2 : ∑ x ∈ range no_M, ∑ x_1 ∈ range nb_M, ∑ x_2 ∈ range no_M, ∑ x_3 ∈ range nb_M, rY_M x x_1 x_2 x_3 * rS_M x_1 x_3 * Gm Ψ (xf_M x) (xf_M x_2) = ∑ x ∈ range no_M, ∑ x_1 ∈ range no_M, ∑ x_2 ∈ range nb_M, ∑ x_3 ∈ range nb_M, rY_M x x_2 x_1 x_3 * rS_M x_2 x_3 * Gm Ψ (xf_M x) (xf_M x_1)
  --> n3 : ∑ x ∈ range no_M, ∑ x_1 ∈ range nb_M, ∑ x_2 ∈ range no_M, ∑ x_3 ∈ range nb_M, rY_M x x_1 x_2 x_3 * rS_M x x_2 * Gm Ψ (xf_M x_3) (xf_M x_1) = ∑ x ∈ range nb_M, ∑ x_1 ∈ range nb_M, ∑ x_2 ∈ range no_M, ∑ x_3 ∈ range no_M, rY_M x_2 x_1 x_3 x * rS_M x_2 x_3 * Gm Ψ (xf_M x) (xf_M x_1)
  --> n4 : … + ∑ x ∈ range nb_M, ∑ x_1 ∈ range nb_M, rK_M x x_1 * Gm Ψ (xf_M x) (xf_M x_1) = …
  --> n5 : … ≤ (∑ x ∈ range nb_M, ∑ x_1 ∈ range nb_M, if x = x_1 then re_M x * Gm Ψ (xf_M x) (xf_M x_1) else 0) + err_M
  --> ⊢ (long)
  linarith only [s, p', n1, n2, n3, n4, n5]

end Z
end
end

-- Module Bas_B
def Bas_B.Facts : Prop :=
  (∀ «s» : ℕ, «s» < (Numerics.«ns_B») → ((0 : ℝ) < (Numerics.«sa_B» «s»))) ∧
  (∀ «n» : ℕ, «n» < (Numerics.«N_B») → (((Numerics.«ps_B» «n») < (Numerics.«ns_B»)) ∧ ((((Numerics.«pl_B» «n» (0 : ℕ)) + (Numerics.«pl_B» «n» (1 : ℕ))) + (Numerics.«pl_B» «n» (2 : ℕ))) ≤ (Numerics.«sd_B» (Numerics.«ps_B» «n»))))) ∧
  (∀ «k» : ℕ, «k» < (Numerics.«nt_B») → ((0 : ℝ) < (Numerics.«ta_B» «k»))) ∧
  True
section
noncomputable section
open MeasureTheory Finset QM Numerics
open Real
set_option maxHeartbeats 1000000
namespace Z
def g_B (n : ℕ) : (Space → ℝ) := gto (sa_B (ps_B n)) (ctr (sA_B (ps_B n))) fun k => pl_B n k
def gq_B (n q : ℕ) : (Space → ℝ) := gto (sa_B (ps_B n)) (ctr (sA_B (ps_B n))) fun k => ll_B n q k
def L_B (n : ℕ) : (Space → ℝ) := cb 7 (lc_B n) (gq_B n)
def v_B : (Space → ℝ) := cb nt_B tc_B fun k x => exp (-ta_B k * ‖x - ctr (tA_B k)‖ ^ 2)
def E_B (n : ℕ) : (Space → ℝ) := fun x => al_B n * g_B (n % N_B) x + be_B n * L_B (n % N_B) x + ga_B n * (v_B x * g_B (n % N_B) x)
theorem gq0_B (n) : gq_B n 0 = g_B n := by simp [gq_B, g_B, ll_B]
theorem okk_B {a e i j k : ℕ} (h : ok_B a e i j k = 1) (c : ℝ) (x) :
    cb N_B (fun n => if ix_B a e i j k = n then c else 0) g_B x = c * gto (ex e) (ctr a) ![i, j, k] x := by
  simp only [ok_B, ite_eq_left_iff, zero_ne_one, imp_false, not_not] at h
  --> h : ix_B a e i j k < N_B ∧ sA_B (ps_B (ix_B a e i j k)) = a ∧ se_B (ps_B (ix_B a e i j k)) = e ∧ pl_B (ix_B a e i j k) 0 = i ∧ pl_B (ix_B a e i j k) 1 = j ∧ pl_B (ix_B a e i j k) 2 = k
  obtain ⟨h0, h1, h2, h3, h4, h5⟩ := h
  --> h0 : ix_B a e i j k < N_B;  h1 : sA_B (ps_B (ix_B a e i j k)) = a
  --> h2 : se_B (ps_B (ix_B a e i j k)) = e;  h3 : pl_B (ix_B a e i j k) 0 = i
  --> h4 : pl_B (ix_B a e i j k) 1 = j;  h5 : pl_B (ix_B a e i j k) 2 = k
  simp [cb, h0, g_B, gto, Fin.prod_univ_three, sa_B, h1, h2, h3, h4, h5]
variable (H : Bas_B.Facts) {n m s r : ℕ}
include H
theorem apos_B (h : n < N_B) : 0 < sa_B (ps_B n) := H.1 _ (H.2.1 n h).1
theorem tq_B (h : n < N_B) (q) : Trial (gq_B n q) := (lp_gto (apos_B H h) _ _).t
theorem tg_B : ∀ n < N_B, Trial (g_B n) := fun n h => (lp_gto (apos_B H h) _ _).t
theorem tv_B : Trial v_B := trial_cb (fun k hk => by have := H.2.2.1 k hk; fun_prop (disch := assumption)) _
theorem lpg_B : ∀ n < N_B, Lp (g_B n) (L_B n) := fun n h => by
  --> ⊢ Lp (g_B n) (L_B n)
  have : L_B n = lap (g_B n) := by
    ext x; rw [g_B, lap_gto]
    --> x : Space
    --> ⊢ L_B n x = (fun x => ∑ k, (↑(pl_B n ↑k) * (↑(pl_B n ↑k) - 1) * gto (sa_B (ps_B n)) (ctr (sA_B (ps_B n))) (Function.update (fun k => pl_B n ↑k) k (pl_B n ↑k - 2)) x - 2 * sa_B (ps_B n) * (2 * ↑(pl_B n ↑k) + 1) * gto (sa_B (ps_B n)) (ctr (sA_B (ps_B n))) (fun k => pl_B n ↑k) x + 4 * sa_B (ps_B n) ^ 2 * gto (sa_B (ps_B n)) (ctr (sA_B (ps_B n))) (Function.update (fun k => pl_B n ↑k) k (pl_B n ↑k + 2)) x)) x
    simp [L_B, cb, sum_range_succ, Fin.sum_univ_three, gq_B, gto, Fin.prod_univ_three, ll_B, lc_B]; ring
  rw [this]; /-> ⊢ Lp (g_B n) (lap (g_B n)) -/ exact lp_gto (apos_B H h) _ _
theorem tE_B : ∀ n < 3 * N_B, Trial (E_B n) := fun n h => by
  --> ⊢ Trial (E_B n)
  obtain ⟨a, b, -⟩ := lpg_B H (n % N_B) (Nat.mod_lt _ (by omega))
  --> a : Trial (g_B (n % N_B));  b : Trial (L_B (n % N_B))
  have := tv_B H
  --> this : Trial v_B
  unfold E_B; /-> ⊢ Trial fun x => al_B n * g_B (n % N_B) x + be_B n * L_B (n % N_B) x + ga_B n * (v_B x * g_B (n % N_B) x) -/ fun_prop
theorem llb_B (h : n < N_B) (q) : ll_B n q 0 + ll_B n q 1 + ll_B n q 2 ≤ sd_B (ps_B n) + 2 := by
  have := (H.2.1 n h).2
  --> this : pl_B n 0 + pl_B n 1 + pl_B n 2 ≤ sd_B (ps_B n)
  unfold ll_B; /-> ⊢ (((if q = 0 + 1 then pl_B n 0 + 2 else if q = 0 + 4 then pl_B n 0 - 2 else pl_B n 0) + if q = 1 + 1 then pl_B n 1 + 2 else if q = 1 + 4 then pl_B n 1 - 2 else pl_B n 1) + if q = 2 + 1 then pl_B n 2 + 2 else if q = 2 + 4 then pl_B n 2 - 2 else pl_B n 2) ≤ sd_B (ps_B n) + 2 -/ split_ifs <;> omega
theorem llb'_B (h : n < N_B) (q) (d : Fin 3) : ll_B n q d ≤ sd_B (ps_B n) + 2 := by
  have := llb_B H h q
  --> this : ll_B n q 0 + ll_B n q 1 + ll_B n q 2 ≤ sd_B (ps_B n) + 2
  fin_cases d <;> dsimp only <;> omega
theorem oo_eq_B (hn : n < N_B) (hm : m < N_B) (p q) : oo_B n p m q = ip (gq_B n p) (gq_B m q) := by
  rw [ip, gq_B, gq_B, gto_overlap (add_pos (apos_B H hn) (apos_B H hm)), oo_B, prod_range]
  --> ⊢ ∏ i, Ov_B (ps_B n) (ps_B m) (↑i) (ll_B n p ↑i) (ll_B m q ↑i) = ∏ k, qm_overlap (sa_B (ps_B n)) ((ctr (sA_B (ps_B n))).ofLp k) (ll_B n p ↑k) (sa_B (ps_B m)) ((ctr (sA_B (ps_B m))).ofLp k) (ll_B m q ↑k)
  simp [Ov_B, llb'_B H hn, llb'_B H hm, ctr_apply]
theorem Ep_eq_B (hn : n < N_B) (hm : m < N_B) (q) (d : Fin 3) (t) : Ep_B (ps_B n) (ps_B m) d (pl_B n d) (ll_B m q d) t =
    qm_product (sa_B (ps_B n)) (ctr (sA_B (ps_B n)) d) (pl_B n d) (sa_B (ps_B m)) (ctr (sA_B (ps_B m)) d) (ll_B m q d) t := by
  have := (H.2.1 n hn).2
  --> this : pl_B n 0 + pl_B n 1 + pl_B n 2 ≤ sd_B (ps_B n)
  rw [Ep_B, if_pos ⟨by fin_cases d <;> dsimp only <;> omega, llb'_B H hm q d⟩, ctr_apply, ctr_apply]
theorem v1_eq_B (hn : n < N_B) (hm : m < N_B) (q) : v1_B n m q = ip (fun x => v_B x * g_B n x) (gq_B m q) := by
  have hp := add_pos (apos_B H hn) (apos_B H hm)
  --> hp : 0 < sa_B (ps_B n) + sa_B (ps_B m)
  have tv := tv_B H
  --> tv : Trial v_B
  refine gen_pot hp (by fun_prop) (fun k => pl_B n k) (fun k => ll_B m q k) (Ep_B (ps_B n) (ps_B m)) (M1_B (ps_B n) (ps_B m)) (Ep_eq_B H hn hm q) fun t u w h => ?_
  --> t u w : ℕ
  --> h : t + u + w ≤ pl_B n ↑0 + pl_B n ↑1 + pl_B n ↑2 + (ll_B m q ↑0 + ll_B m q ↑1 + ll_B m q ↑2)
  --> ⊢ M1_B (ps_B n) (ps_B m) t u w = ∫ (x : Space), v_B x * hermiteGauss (sa_B (ps_B n) + sa_B (ps_B m)) ![t, u, w] (productCentre (sa_B (ps_B n)) (ctr (sA_B (ps_B n))) (sa_B (ps_B m)) (ctr (sA_B (ps_B m))) - x)
  have b1 := (H.2.1 n hn).2; have b2 := llb_B H hm q
  --> b1 : pl_B n 0 + pl_B n 1 + pl_B n 2 ≤ sd_B (ps_B n)
  --> b2 : ll_B m q 0 + ll_B m q 1 + ll_B m q 2 ≤ sd_B (ps_B m) + 2
  simp at h
  --> h : t + u + w ≤ pl_B n 0 + pl_B n 1 + pl_B n 2 + (ll_B m q 0 + ll_B m q 1 + ll_B m q 2)
  simp only [v_B, cb, sum_mul, mul_assoc]
  --> ⊢ M1_B (ps_B n) (ps_B m) t u w = ∫ (x : Space), ∑ x_1 ∈ range nt_B, tc_B x_1 * (rexp (-ta_B x_1 * ‖x - ctr (tA_B x_1)‖ ^ 2) * …)
  rw [isum fun k hk => by have := H.2.2.1 k hk; /-> k : ℕ;  hk : k < nt_B;  this : 0 < ta_B k  ⊢ Integrable (fun x => tc_B k * (rexp (-ta_B k * ‖x - ctr (tA_B k)‖ ^ 2) * …)) volume -/ fun_prop (disch := assumption)]
  --> ⊢ M1_B (ps_B n) (ps_B m) t u w = ∑ i ∈ range nt_B, ∫ (x : Space), tc_B i * (rexp (-ta_B i * ‖x - ctr (tA_B i)‖ ^ 2) * …)
  simp only [integral_const_mul]
  --> ⊢ M1_B (ps_B n) (ps_B m) t u w = ∑ x ∈ range nt_B, tc_B x * ∫ (a : Space), rexp (-ta_B x * ‖a - ctr (tA_B x)‖ ^ 2) * hermiteGauss (sa_B (ps_B n) + sa_B (ps_B m)) ![t, u, w] (… - a)
  rw [sc fun k hk => congrArg (tc_B k * ·) (hg_eq hp (H.2.2.1 k hk) t u w)]
  have c0 (a) : cx a 0 = 0 := by simp [cx]
  rw [M1_B]; split_ifs with o
  --> o : t % 2 = 1  ⊢ (long)
  · simp [hg, productCentre, ctr_apply, c0, odd0 _ _ o]
  --> o : ¬t % 2 = 1  ⊢ (long)
  · simp only [M1t_B, show 2 * (t / 2) = t by omega]; rw [if_neg (by omega)]
    refine sc fun k hk => ?_
    --> k : ℕ;  hk : k < nt_B  ⊢ (long)
    rw [K1_B, mul_assoc, i1_B, pp_B, hfast hp (H.2.2.1 k hk)]
    simp [productCentre, ctr_apply, c0, PC_B, Q1_B]
theorem v2_eq_B (hn : n < N_B) (hm : m < N_B) (le : ps_B m ≤ ps_B n) : v2_B n m 0 = ip (fun x => v_B x * g_B n x) (fun x => v_B x * g_B m x) := by
  have hp := add_pos (apos_B H hn) (apos_B H hm)
  --> hp : 0 < sa_B (ps_B n) + sa_B (ps_B m)
  have tv := tv_B H
  --> tv : Trial v_B
  refine Eq.trans (b := ip (fun x => v_B x * v_B x * g_B n x) (gq_B m 0)) ?_ (ic fun x => by rw [gq0_B]; /-> x : Space  ⊢ (fun x => v_B x * v_B x * g_B n x) x * g_B m x = (fun x => v_B x * g_B n x) x * (fun x => v_B x * g_B m x) x -/ ring)
  --> ⊢ v2_B n m 0 = ip (fun x => v_B x * v_B x * g_B n x) (gq_B m 0)
  refine gen_pot (v := fun x => v_B x * v_B x) hp (by fun_prop) (fun k => pl_B n k) (fun k => ll_B m 0 k) (Ep_B (ps_B n) (ps_B m)) (M2_B (ps_B n) (ps_B m)) (Ep_eq_B H hn hm 0) fun t u w h => ?_
  --> t u w : ℕ
  --> h : t + u + w ≤ pl_B n ↑0 + pl_B n ↑1 + pl_B n ↑2 + (ll_B m 0 ↑0 + ll_B m 0 ↑1 + ll_B m 0 ↑2)
  --> ⊢ M2_B (ps_B n) (ps_B m) t u w = ∫ (x : Space), v_B x * v_B x * hermiteGauss (sa_B (ps_B n) + sa_B (ps_B m)) ![t, u, w] (productCentre (sa_B (ps_B n)) (ctr (sA_B (ps_B n))) (sa_B (ps_B m)) (ctr (sA_B (ps_B m))) - x)
  have b1 := (H.2.1 n hn).2; have b2 := (H.2.1 m hm).2
  --> b1 : pl_B n 0 + pl_B n 1 + pl_B n 2 ≤ sd_B (ps_B n)
  --> b2 : pl_B m 0 + pl_B m 1 + pl_B m 2 ≤ sd_B (ps_B m)
  simp [ll_B] at h
  --> h : t + u + w ≤ pl_B n 0 + pl_B n 1 + pl_B n 2 + (pl_B m 0 + pl_B m 1 + pl_B m 2)
  have qp (k) (hk : k < nt_B) (j) (hj : j < k + 1) : 0 < q2_B k j := add_pos (H.2.2.1 k hk) (H.2.2.1 j (by omega))
  have e (x) : v_B x * v_B x = ∑ k ∈ range nt_B, ∑ j ∈ range (k + 1), c2_B k j * exp (-q2_B k j * ‖x - productCentre (ta_B k) (ctr (tA_B k)) (ta_B j) (ctr (tA_B j))‖ ^ 2) := by
    simp only [v_B, cb]; rw [sum_mul_sum, ← tri _ _ fun _ _ => mul_comm _ _]
    --> ⊢ ∑ i ∈ range nt_B, ∑ j ∈ range (i + 1), ↑(if j = i then 1 else 2) * (tc_B i * rexp (-ta_B i * ‖x - ctr (tA_B i)‖ ^ 2) * (tc_B j * rexp (-ta_B j * ‖x - ctr (tA_B j)‖ ^ 2))) = …
    refine sc fun k hk => sc fun j hj => ?_
    --> k : ℕ;  hk : k < nt_B;  j : ℕ;  hj : j < k + 1
    --> ⊢ ↑(if j = k then 1 else 2) * (tc_B k * rexp (-ta_B k * ‖x - ctr (tA_B k)‖ ^ 2) * …) = …
    rw [mul_mul_mul_comm, gg (qp k hk j hj), ctr_dist]; simp only [c2_B, q2_B]; ring
  simp only [e, sum_mul, mul_assoc]
  --> ⊢ M2_B (ps_B n) (ps_B m) t u w = ∫ (x : Space), ∑ x_1 ∈ range nt_B, ∑ x_2 ∈ range (x_1 + 1), c2_B x_1 x_2 * (rexp (-q2_B x_1 x_2 * ‖x - productCentre (ta_B x_1) (ctr (tA_B x_1)) (ta_B x_2) (ctr (tA_B x_2))‖ ^ 2) * …)
  rw [isum fun k hk => integrable_finsetSum _ fun j hj => by have := qp k hk j (mem_range.1 hj); /-> k : ℕ;  hk : k < nt_B;  j : ℕ;  hj : j ∈ range (k + 1);  this : 0 < q2_B k j  ⊢ Integrable (fun x => c2_B k j * (rexp (-q2_B k j * ‖x - productCentre (ta_B k) (ctr (tA_B k)) (ta_B j) (ctr (tA_B j))‖ ^ 2) * …)) volume -/ fun_prop (disch := assumption)]
  --> ⊢ M2_B (ps_B n) (ps_B m) t u w = ∑ i ∈ range nt_B, ∫ (x : Space), ∑ i_1 ∈ range (i + 1), c2_B i i_1 * (rexp (-q2_B i i_1 * ‖x - productCentre (ta_B i) (ctr (tA_B i)) (ta_B i_1) (ctr (tA_B i_1))‖ ^ 2) * …)
  symm; refine (sc fun k hk => (isum fun j hj => by have := qp k hk j hj; fun_prop (disch := assumption)).trans
    (sc fun j hj => (integral_const_mul _ _).trans (congrArg (c2_B k j * ·) (hg_eq hp (qp k hk j hj) t u w)))).trans ?_
  have c0 (a) : cx a 0 = 0 := by simp [cx]
  rw [M2_B]; split_ifs with o
  --> o : t % 2 = 1  ⊢ (long)
  · simp [hg, productCentre, ctr_apply, c0, odd0 _ _ o]
  --> o : ¬t % 2 = 1  ⊢ (long)
  · simp only [M2t_B, show 2 * (t / 2) = t by omega]; rw [if_neg (by omega)]
    refine sc fun k hk => sc fun j hj => ?_
    --> k : ℕ;  hk : k < nt_B;  j : ℕ;  hj : j < k + 1  ⊢ (long)
    have kg (s r x) : Kg_B s r k j x = K2_B s r k j * x := by
      unfold Kg_B; split_ifs with h; rw [Kc_B, h.1, h.2.1, h.2.2.1, h.2.2.2]; /-> h : ¬(cs_B (ci_B s r) = s ∧ cr_B (ci_B s r) = r ∧ tk_B (k * (k + 1) / 2 + j) = k ∧ tj_B (k * (k + 1) / 2 + j) = j)  ⊢ K2_B s r k j * x = K2_B s r k j * x -/ rfl
    have c1 {a} (h : a < 3) : cx a 1 = 0 := by interval_cases a <;> simp [cx]
    split_ifs with z
    --> z : u % 2 = 1 ∧ sA_B (ps_B n) < 3 ∧ sA_B (ps_B m) < 3 ∧ tA_B k < 3 ∧ tA_B j < 3  ⊢ (long)
    · simp [hg, productCentre, ctr_apply, c1 z.2.1, c1 z.2.2.1, c1 z.2.2.2.1, c1 z.2.2.2.2, odd0 _ _ z.1]
    --> z : ¬(u % 2 = 1 ∧ sA_B (ps_B n) < 3 ∧ sA_B (ps_B m) < 3 ∧ tA_B k < 3 ∧ tA_B j < 3)  ⊢ (long)
    rw [kg, K2_B, mul_assoc, i2_B, pp_B, hfast hp (qp k hk j hj)]
    simp [productCentre, ctr_apply, c0, PC_B, Q2_B, q2_B]
theorem G_eq_B {a b : ℕ} (h : 0 < N_B) : G_B a b = ip (E_B a) (E_B b) := by
  have tv := tv_B H
  --> tv : Trial v_B
  have r {m} (hm : m < N_B) {f} (hf : Trial f) : ip f (L_B m) = _ := ipr (fun q _ => tq_B H hm q) hf _
  --> r : ∀ {m : ℕ}, m < N_B → ∀ {f : Space → ℝ}, Trial f → ip f (L_B m) = ∑ i ∈ range 7, lc_B m i * ip f (gq_B m i)
  have all {n m} (hn : n < N_B) (hm : m < N_B) : mS_B n m = ip (g_B n) (g_B m) ∧ mSL_B n m = ip (g_B n) (L_B m) ∧ mLL_B n m = ip (L_B n) (L_B m) ∧
      mV_B n m = ip (fun x => v_B x * g_B n x) (g_B m) ∧ mVL_B n m = ip (fun x => v_B x * g_B n x) (L_B m) ∧ mW_B n m = ip (fun x => v_B x * g_B n x) (fun x => v_B x * g_B m x) := by
    have t := tg_B H n hn
    --> t : Trial (g_B n)
    refine ⟨?_, ?_, ?_, ?_, ?_, ?_⟩
    --> ⊢ mS_B n m = ip (g_B n) (g_B m)
    · simp only [mS_B, oo_eq_B H hn hm, gq0_B]
    --> ⊢ mSL_B n m = ip (g_B n) (L_B m)
    · simp only [mSL_B, oo_eq_B H hn hm, gq0_B, r hm t]
    --> ⊢ mLL_B n m = ip (L_B n) (L_B m)
    · rw [L_B, ipl (fun q _ => tq_B H hn q) (lpg_B H m hm).l]; /-> ⊢ mLL_B n m = ∑ i ∈ range 7, lc_B n i * ip (gq_B n i) (L_B m) -/ simp only [mLL_B, oo_eq_B H hn hm, r hm (tq_B H hn _)]
    --> ⊢ mV_B n m = ip (fun x => v_B x * g_B n x) (g_B m)
    · simp only [mV_B, v1_eq_B H hn hm, gq0_B]
    --> ⊢ mVL_B n m = ip (fun x => v_B x * g_B n x) (L_B m)
    · rw [r hm (by fun_prop)]; /-> ⊢ mVL_B n m = ∑ i ∈ range 7, lc_B m i * ip (fun x => v_B x * g_B n x) (gq_B m i) -/ simp only [mVL_B, v1_eq_B H hn hm]
    --> ⊢ mW_B n m = ip (fun x => v_B x * g_B n x) fun x => v_B x * g_B m x
    · rw [mW_B]; split_ifs with c
      --> c : ps_B m ≤ ps_B n  ⊢ v2_B n m 0 = ip (fun x => v_B x * g_B n x) fun x => v_B x * g_B m x
      exacts [v2_eq_B H hn hm c, (v2_eq_B H hm hn (by omega)).trans (ipc _ _)]
  have hn := Nat.mod_lt a h; have hm := Nat.mod_lt b h
  --> hn : a % N_B < N_B;  hm : b % N_B < N_B
  obtain ⟨a1, a2, -⟩ := lpg_B H _ hn
  --> a1 : Trial (g_B (a % N_B));  a2 : Trial (L_B (a % N_B))
  obtain ⟨b1, b2, -⟩ := lpg_B H _ hm
  --> b1 : Trial (g_B (b % N_B));  b2 : Trial (L_B (b % N_B))
  simp only [G_B, all hn hm, all hm hn, ip, E_B, ← integral_const_mul]
  simp (disch := fun_prop) only [← integral_add, ← integral_const_mul]
  exact ic fun x => by ring
omit H
theorem E0_B (h : n < N_B) : E_B n = g_B n := by ext x; /-> x : Space  ⊢ E_B n x = g_B n x -/ simp [E_B, al_B, be_B, ga_B, h, Nat.mod_eq_of_lt h]
theorem E1_B (h : n < N_B) (x) : E_B (N_B + n) x = kap_B * g_B n x - eta_B / 2 * L_B n x + v_B x * g_B n x := by
  simp [E_B, al_B, be_B, ga_B, h, Nat.mod_eq_of_lt h]; /-> ⊢ kap_B * g_B n x + -eta_B / 2 * L_B n x = kap_B * g_B n x - eta_B / 2 * L_B n x -/ ring
theorem E2_B (h : n < N_B) : E_B (N_B + N_B + n) = L_B n := by
  ext x; /-> x : Space  ⊢ E_B (N_B + N_B + n) x = L_B n x -/ simp [E_B, al_B, be_B, ga_B, h, Nat.mod_eq_of_lt h, add_assoc]
theorem cb0_B (c : ℕ → ℝ) : cb (3 * N_B) (fun n => if n < N_B then c n else 0) E_B = cb N_B c g_B := by
  ext x; unfold cb
  --> x : Space
  --> ⊢ ∑ i ∈ range (3 * N_B), (fun n => if n < N_B then c n else 0) i * E_B i x = ∑ i ∈ range N_B, c i * g_B i x
  rw [window (o := 0) (m := N_B) (by omega) _ fun i _ h => by simp [show ¬i < N_B by omega]]
  --> ⊢ ∑ i ∈ range N_B, … (0 + i) * E_B (0 + i) x = ∑ i ∈ range N_B, c i * g_B i x
  exact sc fun i hi => by simp [hi, E0_B hi]

end Z
end
end

-- Module Win_B
def Win_B.Facts : Prop :=
  (∀ «w» : ℕ, «w» < (Numerics.«nw_B») → (((Numerics.«wA_B» «w») < (5 : ℕ)) ∧ (((0 : ℝ) < (Numerics.«wa_B» «w»)) ∧ (∀ «j» : ℕ, «j» < (3 : ℕ) → ((0 : ℝ) < (Numerics.«wb_B» «w» «j»)))))) ∧
  (∀ «t» : ℕ, «t» < (Numerics.«nt_B») → ((Numerics.«tA_B» «t») < (5 : ℕ))) ∧
  (∀ «a» : … (the rest restates the numerics in Lean)
section
noncomputable section
open MeasureTheory Finset QM Numerics
open Real
set_option maxHeartbeats 1000000
namespace Z
def vr_B (a : ℕ) (r : ℝ) : ℝ := ∑ t ∈ range nt_B, if tA_B t = a then tc_B t * exp (-ta_B t * r ^ 2) else 0
def ch_B (w : ℕ) (r : ℝ) : ℝ := ∑ j ∈ range 3, wc_B w j * exp (-wb_B w j * r ^ 2)
def cl_B (w : ℕ) (r : ℝ) : ℝ := ∑ j ∈ range 3, wc_B w j * ((4 * wb_B w j ^ 2 * r ^ 2 - 6 * wb_B w j) * exp (-wb_B w j * r ^ 2))
def wv_B (w : ℕ) (r : ℝ) : ℝ := ch_B w r ^ 2 * (wa_B w * (wn_B w + 3 / 2) - wa_B w ^ 2 / 2 * r ^ 2) + ch_B w r * cl_B w r / 2
theorem mv_B (H : Bas_B.Facts) {r₀} (a g) : Minorant r₀ 4 (fun r => g * vr_B a r) (vP_B a g) :=
  mc (Minorant.sum fun t ht => mg _ 0 (H.2.2.1 t ht)) fun x => by
    --> ⊢ ∑ j ∈ range nt_B, (if tA_B j = a then g * tc_B j else 0) * ((x ^ 2) ^ 0 * rexp (-ta_B j * x ^ 2)) = g * vr_B a x
    rw [vr_B, mul_sum]; /-> ⊢ … = ∑ i ∈ range nt_B, g * if tA_B i = a then tc_B i * rexp (-ta_B i * x ^ 2) else 0 -/ exact sc fun t _ => by split_ifs <;> ring
theorem vsum_B (W : Win_B.Facts) (x) : ∑ a ∈ range 5, vr_B a ‖x - ctr a‖ = v_B x := group _ _ W.2.1 _
theorem crude_B (B : Base.Facts) (H : Bas_B.Facts) (W : Win_B.Facts) {u : (Space → ℝ)} (hu : Trial u) :
    0 ≤ eta_B * KE u + PE v_B u + kap_B * ip u u + ∑ d ∈ range nf_B, pen_B d * ip (cb N_B (wrow_B d) g_B) u ^ 2 := by
  have vs := vsum_B W
  --> vs : ∀ (x : Space), ∑ a ∈ range 5, vr_B a ‖x - ctr a‖ = v_B x
  obtain ⟨w1, -, w3, ⟨x0, x1, x2⟩, w5, w6, -⟩ := W
  --> w1 : ∀ w < nw_B, wA_B w < 5 ∧ 0 < wa_B w ∧ ∀ j < 3, 0 < wb_B w j
  --> w3 : ∀ a < 5, 0 < wh_B a ∧ (∀ i < ncm, -wk_B a ≤ wP_B a (cm i) (cm (i + 1)) 0 + ∑ k ∈ range 4, min 0 (wP_B a (cm i) (cm (i + 1)) (k + 1))) ∧ (∀ i < ncm, -(wt_B a + wX_B) ≤ tP_B a (cm i) (cm (i + 1)) 0 + ∑ k ∈ range 4, min 0 (tP_B a (cm i) (cm (i + 1)) (k + 1))) ∧ ∀ i < ndm, -wt_B a ≤ tP_B a (dm i) (dm (i + 1)) 0 + ∑ k ∈ range 4, min 0 (tP_B a (dm i) (dm (i + 1)) (k + 1))
  --> x0 : 0 ≤ wX_B;  x1 : ∑ a ∈ range 5, wt_B a + wX_B + 8 * ∑ a ∈ range 5, wh_B a ≤ eta_B
  --> x2 : ∑ a ∈ range 5, wk_B a ≤ kap_B
  --> w5 : ∀ w < nw_B, ∀ i < wn_B w, ∀ j < wn_B w - i, ∀ k < wn_B w - i - j, wi_B w i j k < nf_B ∧ fw_B (wi_B w i j k) = w ∧ fm_B (wi_B w i j k) 0 = i ∧ fm_B (wi_B w i j k) 1 = j ∧ fm_B (wi_B w i j k) 2 = k
  --> w6 : ∀ d < nf_B, ∀ t < 3, ∀ i < fm_B d 0 + 1, ∀ j < fm_B d 1 + 1, ∀ k < fm_B d 2 + 1, ok_B (wA_B (fw_B d)) (we_B (fw_B d) t) i j k = 1
  have bp (w) (h : w < nw_B) (i) (hi : i < 3) (j) (hj : j < 3) := add_pos ((w1 w h).2.2 i hi) ((w1 w h).2.2 j hj)
  --> bp : ∀ w < nw_B, ∀ i < 3, ∀ j < 3, 0 < wb_B w i + wb_B w j
  have ee (a b s : ℝ) : exp (-(a + b) * s) = exp (-a * s) * exp (-b * s) := by rw [← exp_add]; ring_nf
  have mt {r₀} (a) : Minorant r₀ 4 (fun r => -∑ w ∈ range nw_B, if wA_B w = a then ch_B w r ^ 2 else 0) (tP_B a) :=
    mc (Minorant.sum fun w h => .sum fun i hi => .sum fun j hj => mg _ 0 (bp w h i hi j hj)) fun x => by
      --> r₀ : ℝ;  a : ℕ;  x : ℝ
      --> ⊢ ∑ j ∈ range nw_B, ∑ j_1 ∈ range 3, ∑ j_2 ∈ range 3, -wd_B a j j_1 j_2 * ((x ^ 2) ^ 0 * rexp (-(wb_B j j_1 + wb_B j j_2) * x ^ 2)) = -∑ w ∈ range nw_B, if wA_B w = a then ch_B w x ^ 2 else 0
      rw [← sum_neg_distrib]; refine sc fun w _ => ?_
      --> w : ℕ;  x✝ : w < nw_B
      --> ⊢ ∑ j ∈ range 3, ∑ j_1 ∈ range 3, -wd_B a w j j_1 * ((x ^ 2) ^ 0 * rexp (-(wb_B w j + wb_B w j_1) * x ^ 2)) = -…
      simp only [wd_B, ch_B, ee, sum_range_succ, sum_range_zero]; split_ifs <;> ring
  have mw (a) (ha : a < 5) : Minorant (cm 0) 4 (fun r => wh_B a * (1 / r ^ 2) + vr_B a r + ∑ w ∈ range nw_B, if wA_B w = a then wv_B w r else 0) (wP_B a) :=
    mc (((minorant_poles _ 0 (.inl (w3 a ha).1)).add (mv_B H a 1)).add (.sum fun w h => .sum fun i hi => .sum fun j hj => (mg _ 0 (bp w h i hi j hj)).add (mg _ 1 (bp w h i hi j hj)))) fun x => by
      --> a : ℕ;  ha : a < 5;  x : ℝ  ⊢ (long)
      refine congrArg₂ _ (by ring) (sc fun w _ => ?_)
      --> w : ℕ;  x✝ : w < nw_B
      --> ⊢ ∑ j ∈ range 3, ∑ j_1 ∈ range 3, (wd_B a w j j_1 * (wa_B w * (↑(wn_B w) + 3 / 2) - 3 * wb_B w j_1) * ((x ^ 2) ^ 0 * rexp (-(wb_B w j + wb_B w j_1) * x ^ 2)) + wd_B a w j j_1 * (2 * wb_B w j_1 ^ 2 - wa_B w ^ 2 / 2) * ((x ^ 2) ^ 1 * rexp (-(wb_B w j + wb_B w j_1) * x ^ 2))) = if wA_B w = a then wv_B w x else 0
      simp only [wd_B, wv_B, cl_B, ch_B, ee, sum_range_succ, sum_range_zero]; split_ifs <;> ring
  have ce (w x) : ch_B w ‖x - ctr (wA_B w)‖ = cb 3 (wc_B w) (fun j => gto (wb_B w j) (ctr (wA_B w)) 0) x := by simp [ch_B, cb, gto]
  have lp (w) (h : w < nw_B) : Lp (fun x => ch_B w ‖x - ctr (wA_B w)‖) (fun x => cl_B w ‖x - ctr (wA_B w)‖) := by
    convert lp_cb (fun j hj => lp_gto ((w1 w h).2.2 j hj) (ctr (wA_B w)) 0) (wc_B w) using 1
    --> ⊢ (fun x => ch_B w ‖x - ctr (wA_B w)‖) = cb 3 (wc_B w) fun j => gto (wb_B w j) (ctr (wA_B w)) 0
    · exact funext (ce w)
    --> ⊢ (fun x => cl_B w ‖x - ctr (wA_B w)‖) = cb 3 (wc_B w) fun j => lap (gto (wb_B w j) (ctr (wA_B w)) 0)
    · ext x; /-> x : Space  ⊢ cl_B w ‖x - ctr (wA_B w)‖ = cb 3 (wc_B w) (fun j => lap (gto (wb_B w j) (ctr (wA_B w)) 0)) x -/ simp only [cb, lap_gauss, cl_B]
  have s := sl fun w h => (lp w h).win hu (w1 w h).2.1 (ctr (wA_B w)) (wn_B w)
  have ww (w) (h : w < nw_B) : Weight fun x => wv_B w ‖x - ctr (wA_B w)‖ :=
    (fun (f g : (Space → ℝ)) (_ : Trial f) (_ : Trial g) => (by fun_prop : Weight fun x => f x ^ 2 * (wa_B w * (wn_B w + 3 / 2) - wa_B w ^ 2 / 2 * ‖x - ctr (wA_B w)‖ ^ 2) + f x * g x / 2)) _ _ (lp w h).t (lp w h).l
  have ii (f : (Space → ℝ)) (_ : Trial f) : Integrable fun x => f x ^ 2 * gradSq u x := by unfold gradSq; fun_prop
  have k : ∑ w ∈ range nw_B, ∫ x, ch_B w ‖x - ctr (wA_B w)‖ ^ 2 * gradSq u x ≤ (∑ a ∈ range 5, wt_B a + wX_B) * ∫ x, gradSq u x := by
    rw [← isum fun w h => ii _ (lp w h).t, ← integral_const_mul]
    --> ⊢ ∫ (x : Space), ∑ i ∈ range nw_B, ch_B i ‖x - ctr (wA_B i)‖ ^ 2 * gradSq u x ≤ ∫ (a : Space), (∑ a ∈ range 5, wt_B a + wX_B) * gradSq u a
    refine integral_mono_ae (integrable_finsetSum _ fun w h => ii _ (lp w (mem_range.1 h)).t) (by unfold gradSq; fun_prop) (off.mono fun x hx => ?_)
    --> x : Space;  hx : ∀ (a : ℕ), 0 < ‖x - ctr a‖  ⊢ (fun x => …) x ≤ (fun a => …) x
    dsimp only; rw [← sum_mul, ← group nw_B wA_B (fun w h => (w1 w h).1) fun a w => ch_B w ‖x - ctr a‖ ^ 2]
    --> ⊢ (∑ a ∈ range 5, ∑ t ∈ range nw_B, if wA_B t = a then ch_B t ‖x - ctr a‖ ^ 2 else 0) * gradSq u x ≤ (∑ a ∈ range 5, wt_B a + wX_B) * gradSq u x
    refine mul_le_mul_of_nonneg_right ((sl (g := fun a => wt_B a + wX_B * if ‖x - ctr a‖ < 1.5 then 1 else 0) fun a ha => ?_).trans ?_) (by unfold gradSq; positivity)
    --> a : ℕ;  ha : a < 5  ⊢ (∑ t ∈ range nw_B, …) ≤ wt_B a + wX_B * if ‖x - ctr a‖ < 1.5 then 1 else 0
    · split_ifs with c
      --> c : ‖x - ctr a‖ < 1.5
      --> ⊢ (∑ t ∈ range nw_B, if wA_B t = a then ch_B t ‖x - ctr a‖ ^ 2 else 0) ≤ wt_B a + wX_B * 1
      · linarith [chk B (mt a) (w3 a ha).2.2.1 (hx a)]
      --> c : ¬‖x - ctr a‖ < 1.5
      --> ⊢ (∑ t ∈ range nw_B, if wA_B t = a then ch_B t ‖x - ctr a‖ ^ 2 else 0) ≤ wt_B a + wX_B * 0
      · obtain ⟨d0, d1, d2⟩ := B.2.2.1
        --> d0 : 0 < ndm;  d1 : dm 0 = 1.5;  d2 : dm ndm = 0
        linarith [(mt a).le (w3 a ha).2.2.2 d0 (by linarith) (hx a) (by linarith) (.inl d2)]
    --> ⊢ ∑ i ∈ range 5, (wt_B i + wX_B * if ‖x - ctr i‖ < 1.5 then 1 else 0) ≤ ∑ a ∈ range 5, wt_B a + wX_B
    · rw [sum_add_distrib, ← mul_sum]; /-> ⊢ (∑ x ∈ range 5, wt_B x + wX_B * ∑ i ∈ range 5, if ‖x - ctr i‖ < 1.5 then 1 else 0) ≤ ∑ a ∈ range 5, wt_B a + wX_B -/ nlinarith [balls x]
  have tv := tv_B H
  --> tv : Trial v_B
  have ws := w_sum ww
  --> ws : Weight fun x => ∑ i ∈ range nw_B, wv_B i ‖x - ctr (wA_B i)‖
  have p := PE_le (f := fun _ => -kap_B) (g := fun x => ∑ a ∈ range 5, wh_B a * (1 / ‖x - ctr a‖ ^ 2) + v_B x + ∑ w ∈ range nw_B, wv_B w ‖x - ctr (wA_B w)‖) (by fun_prop) (Weight.add (by fun_prop) ws) hu (off.mono fun x hx => by
    --> x : Space;  hx : ∀ (a : ℕ), 0 < ‖x - ctr a‖
    --> ⊢ -kap_B ≤ ∑ a ∈ range 5, wh_B a * (1 / ‖x - ctr a‖ ^ 2) + v_B x + ∑ w ∈ range nw_B, wv_B w ‖x - ctr (wA_B w)‖
    have := sl fun a ha => chk B (mw a ha) (w3 a ha).2.1 (hx a)
    --> this : ∑ i ∈ range 5, -wk_B i ≤ ∑ i ∈ range 5, (wh_B i * (1 / ‖x - ctr i‖ ^ 2) + vr_B i ‖x - ctr i‖ + ∑ w ∈ range nw_B, if wA_B w = i then wv_B w ‖x - ctr i‖ else 0)
    rw [sum_add_distrib, sum_add_distrib, vs, group nw_B wA_B (fun w h => (w1 w h).1), sum_neg_distrib] at this
    --> this : -∑ x ∈ range 5, wk_B x ≤ ∑ x_1 ∈ range 5, wh_B x_1 * (1 / ‖x - ctr x_1‖ ^ 2) + v_B x + ∑ t ∈ range nw_B, wv_B t ‖x - ctr (wA_B t)‖
    linarith)
  --> p : PE (fun x => -kap_B) u ≤ PE (fun x => ∑ a ∈ range 5, wh_B a * (1 / ‖x - ctr a‖ ^ 2) + v_B x + ∑ w ∈ range nw_B, wv_B w ‖x - ctr (wA_B w)‖) u
  rw [PE_add hu (by fun_prop) ws, PE_add hu (by fun_prop) (by fun_prop), PE_sum hu ww, PE_sum hu fun _ _ => by fun_prop, PE_const] at p
  --> p : -kap_B * ip u u ≤ ∑ i ∈ range 5, PE (fun x => wh_B i * (1 / ‖x - ctr i‖ ^ 2)) u + PE v_B u + ∑ i ∈ range nw_B, PE (fun x => wv_B i ‖x - ctr (wA_B i)‖) u
  simp only [PE_mul, wv_B] at p
  --> p : -kap_B * ip u u ≤ ∑ x ∈ range 5, wh_B x * PE (fun x_1 => 1 / ‖x_1 - ctr x‖ ^ 2) u + PE v_B u + ∑ i ∈ range nw_B, PE (fun x => ch_B i ‖x - ctr (wA_B i)‖ ^ 2 * (wa_B i * (↑(wn_B i) + 3 / 2) - wa_B i ^ 2 / 2 * ‖x - ctr (wA_B i)‖ ^ 2) + ch_B i ‖x - ctr (wA_B i)‖ * cl_B i ‖x - ctr (wA_B i)‖ / 2) u
  have h := sl fun a ha => mul_le_mul_of_nonneg_left (hd_le hu (ctr a)) (w3 a ha).1.le
  --> h : ∑ i ∈ range 5, wh_B i * hd (ctr i) u ≤ ∑ i ∈ range 5, wh_B i * (8 * KE u)
  rw [sum_add_distrib, ← sum_div] at s
  have s' := s.trans_eq (congrArg _ (?_ : _ = ∑ d ∈ range nf_B, pen_B d * ip (cb N_B (wrow_B d) g_B) u ^ 2))
  --> s' : ∑ i ∈ range nw_B, PE (fun x => ch_B i ‖x - ctr (wA_B i)‖ ^ 2 * (wa_B i * (↑(wn_B i) + 3 / 2) - wa_B i ^ 2 / 2 * ‖x - ctr (wA_B i)‖ ^ 2) + ch_B i ‖x - ctr (wA_B i)‖ * cl_B i ‖x - ctr (wA_B i)‖ / 2) u ≤ (∑ i ∈ range nw_B, ∫ (x : Space), ch_B i ‖x - ctr (wA_B i)‖ ^ 2 * gradSq u x) / 2 + ∑ d ∈ range nf_B, pen_B d * ip (cb N_B (wrow_B d) g_B) u ^ 2
  · have := mul_le_mul_of_nonneg_right x1 (KE_pos u)
    --> this : (∑ a ∈ range 5, wt_B a + wX_B + 8 * ∑ a ∈ range 5, wh_B a) * KE u ≤ eta_B * KE u
    simp only [← sum_mul, KE, hd] at h this ⊢; /-> this : … * ((∫ (x : Space), gradSq u x) / 2) ≤ eta_B * ((∫ (x : Space), gradSq u x) / 2);  h : ∑ i ∈ range 5, wh_B i * PE (fun x => 1 / ‖x - ctr i‖ ^ 2) u ≤ (∑ i ∈ range 5, wh_B i) * (8 * ((∫ (x : Space), gradSq u x) / 2))  ⊢ 0 ≤ eta_B * ((∫ (x : Space), gradSq u x) / 2) + PE v_B u + kap_B * ip u u + … -/ linarith
  --> ⊢ ∑ x ∈ range nw_B, ∑ i ∈ range (wn_B x), ∑ j ∈ range (wn_B x - i), ∑ k ∈ range (wn_B x - i - j), wa_B x * (↑(wn_B x) - ↑i - ↑j - ↑k) * ip (fun x_1 => oscillatorState (fun x_2 => wa_B x) (ctr (wA_B x)) ![i, j, k] x_1 * ch_B x ‖x_1 - ctr (wA_B x)‖) u ^ 2 = …
  symm; simp only [pen_B, sum_mul]
  --> ⊢ ∑ d ∈ range nf_B, ∑ x ∈ range nw_B, ∑ x_1 ∈ range (wn_B x), ∑ x_2 ∈ range (wn_B x - x_1), ∑ i ∈ range (wn_B x - x_1 - x_2), (if wi_B x x_1 x_2 i = d then wa_B x * (↑(wn_B x) - ↑x_1 - ↑x_2 - ↑i) else 0) * ip (cb N_B (wrow_B d) g_B) u ^ 2 = …
  rw [sum_comm]; refine sc fun w hw => ?_
  --> w : ℕ;  hw : w < nw_B  ⊢ (long)
  rw [sum_comm]; refine sc fun i hi => ?_
  --> i : ℕ;  hi : i < wn_B w
  --> ⊢ ∑ x ∈ range nf_B, ∑ x_1 ∈ range (wn_B w - i), ∑ i_1 ∈ range (wn_B w - i - x_1), (if wi_B w i x_1 i_1 = x then wa_B w * (↑(wn_B w) - ↑i - ↑x_1 - ↑i_1) else 0) * ip (cb N_B (wrow_B x) g_B) u ^ 2 = ∑ j ∈ range (wn_B w - i), ∑ k ∈ range (wn_B w - i - j), wa_B w * (↑(wn_B w) - ↑i - ↑j - ↑k) * ip (fun x => oscillatorState (fun x => wa_B w) (ctr (wA_B w)) ![i, j, k] x * ch_B w ‖x - ctr (wA_B w)‖) u ^ 2
  rw [sum_comm]; refine sc fun j hj => ?_
  --> j : ℕ;  hj : j < wn_B w - i
  --> ⊢ ∑ x ∈ range nf_B, ∑ i_1 ∈ range (wn_B w - i - j), (if wi_B w i j i_1 = x then wa_B w * (↑(wn_B w) - ↑i - ↑j - ↑i_1) else 0) * ip (cb N_B (wrow_B x) g_B) u ^ 2 = …
  rw [sum_comm]; refine sc fun k hk => ?_
  --> k : ℕ;  hk : k < wn_B w - i - j
  --> ⊢ ∑ x ∈ range nf_B, (if wi_B w i j k = x then wa_B w * (↑(wn_B w) - ↑i - ↑j - ↑k) else 0) * ip (cb N_B (wrow_B x) g_B) u ^ 2 = …
  obtain ⟨e0, e1, e2, e3, e4⟩ := w5 w hw i hi j hj k hk
  --> e0 : wi_B w i j k < nf_B;  e1 : fw_B (wi_B w i j k) = w;  e2 : fm_B (wi_B w i j k) 0 = i
  --> e3 : fm_B (wi_B w i j k) 1 = j;  e4 : fm_B (wi_B w i j k) 2 = k
  simp only [ite_mul, zero_mul]; rw [pick e0]; congr 3; ext x
  --> x : Space  ⊢ cb N_B (wrow_B (wi_B w i j k)) g_B x = …
  have o := w6 _ e0
  --> o : ∀ t < 3, ∀ i_1 < fm_B (wi_B w i j k) 0 + 1, ∀ j_1 < fm_B (wi_B w i j k) 1 + 1, ∀ k_1 < fm_B (wi_B w i j k) 2 + 1, ok_B (wA_B (fw_B (wi_B w i j k))) (we_B (fw_B (wi_B w i j k)) t) i_1 j_1 k_1 = 1
  unfold wrow_B; simp only [e1, e2, e3, e4, cb_sum] at o ⊢
  --> o : ∀ t < 3, ∀ i_1 < i + 1, ∀ j_1 < j + 1, ∀ k_1 < k + 1, ok_B (wA_B w) (we_B w t) i_1 j_1 k_1 = 1
  --> ⊢ ∑ x_1 ∈ range 3, ∑ x_2 ∈ range (i + 1), ∑ x_3 ∈ range (j + 1), ∑ t ∈ range (k + 1), cb N_B (fun i_1 => if ix_B (wA_B w) (we_B w x_1) x_2 x_3 t = i_1 then wc_B w x_1 * (qm_oscillator (wa_B w) i x_2 * qm_oscillator (wa_B w) j x_3 * qm_oscillator (wa_B w) k t) else 0) g_B x = …
  rw [ce, cb, mul_sum]; refine sc fun t ht => ?_
  --> t : ℕ;  ht : t < 3
  --> ⊢ ∑ x_1 ∈ range (i + 1), ∑ x_2 ∈ range (j + 1), ∑ t_1 ∈ range (k + 1), cb N_B (fun i_1 => if ix_B (wA_B w) (we_B w t) x_1 x_2 t_1 = i_1 then wc_B w t * (qm_oscillator (wa_B w) i x_1 * qm_oscillator (wa_B w) j x_2 * qm_oscillator (wa_B w) k t_1) else 0) g_B x = … * (wc_B w t * gto (wb_B w t) (ctr (wA_B w)) 0 x)
  rw [mul_left_comm, wb_B, osc_eq]; simp only [mul_sum]
  --> ⊢ … = ∑ x_1 ∈ range (![i, j, k] 0 + 1), ∑ x_2 ∈ range (![i, j, k] 1 + 1), ∑ i_1 ∈ range (![i, j, k] 2 + 1), wc_B w t * (qm_oscillator (wa_B w) (![i, j, k] 0) x_1 * qm_oscillator (wa_B w) (![i, j, k] 1) x_2 * qm_oscillator (wa_B w) (![i, j, k] 2) i_1 * gto (ex (we_B w t)) (ctr (wA_B w)) ![x_1, x_2, i_1] x)
  exact sc fun a ha => sc fun b hb => sc fun c hc => (okk_B (o t ht a ha b hb c hc) _ x).trans (mul_assoc _ _ _)

end Z
end
end

-- Module Usr_B
section

end

-- Module Goe_B
def Goe_B.Facts : Prop :=
  ((0 : ℝ) < (Numerics.«om_B»)) ∧
  True
section
noncomputable section
open MeasureTheory Finset QM Numerics
open Real
set_option maxHeartbeats 1000000
namespace Z
def D_B (d : ℕ) : (Space → ℝ) := cb (3 * N_B) (Dc_B d) E_B
def mf_B (i : ℕ) : (Space → ℝ) := cb nd_B (Mr_B i) D_B
theorem fast_B (d) (f : ℕ → ℝ) : (if out_B d = 0 ∧ dlo_B d + dln_B d ≤ 3 * N_B then ∑ m ∈ range (dln_B d), (if Dc_B d (dlo_B d + m) = 0 then 0 else Dc_B d (dlo_B d + m) * f (dlo_B d + m)) else ∑ m ∈ range (3 * N_B), Dc_B d m * f m) = ∑ m ∈ range (3 * N_B), Dc_B d m * f m := by
  refine ite_eq_right_iff.2 fun h => ?_
  --> h : out_B d = 0 ∧ dlo_B d + dln_B d ≤ 3 * N_B  ⊢ (∑ m ∈ range (dln_B d), …) = …
  simp only [skip0]; refine (window h.2 (fun m => Dc_B d m * f m) fun i hi z => ?_).symm
  --> i : ℕ;  hi : i < 3 * N_B;  z : ¬(dlo_B d ≤ i ∧ i < dlo_B d + dln_B d)  ⊢ Dc_B d i * f i = 0
  have := sum_eq_zero_iff.1 h.1 i (mem_range.2 hi)
  --> this : (if dlo_B d ≤ i ∧ i < dlo_B d + dln_B d ∨ Dc_B d i = 0 then 0 else 1) = 0
  by_cases e : Dc_B d i = 0
  --> e : Dc_B d i = 0
  · rw [e, zero_mul]
  --> e : ¬Dc_B d i = 0
  · rw [if_neg (not_or.2 ⟨z, e⟩)] at this; omega
theorem cX_B (d) (f : ℕ → ℝ) : ∑ t ∈ range (rXg_B d N_B), X_B d (pX_B d t) * f (pX_B d t) = ∑ v ∈ range N_B, X_B d v * f v :=
  compact _ _ _ (zX_B d) _ _ (fun _ => rfl) (fun _ => rfl) fun _ _ => rfl
theorem cY_B (d) (f : ℕ → ℝ) : ∑ t ∈ range (rYg_B d nd_B), Y_B d (pY_B d t) * f (pY_B d t) = ∑ v ∈ range nd_B, Y_B d v * f v :=
  compact _ _ _ (zY_B d) _ _ (fun _ => rfl) (fun _ => rfl) fun _ _ => rfl
variable (H : Bas_B.Facts)
include H
theorem tD_B (d) : Trial (D_B d) := trial_cb (tE_B H) _
theorem tm_B (d) : Trial (mf_B d) := trial_cb (fun d _ => tD_B H d) _
theorem GD_eq_B {n} (h : n < 3 * N_B) (d) : GD_B n d = ip (E_B n) (D_B d) := by
  rw [GD_B, fast_B d (G_B n)]; /-> ⊢ ∑ m ∈ range (3 * N_B), Dc_B d m * G_B n m = ip (E_B n) (D_B d) -/ simp only [G_eq_B H (by omega), D_B, ipr (tE_B H) (tE_B H n h)]
theorem SD_eq_B (e d) : SD_B e d = ip (D_B e) (D_B d) := by
  rw [ipc, D_B, ipl (tE_B H) (tD_B H e)]; /-> ⊢ SD_B e d = ∑ i ∈ range (3 * N_B), Dc_B d i * ip (E_B i) (D_B e) -/ exact (fast_B d (DG_B e)).trans <| sc fun m h => by rw [DG_B, GD_eq_B H h]
theorem tr_eq_B : tr_B = ∑ i ∈ range nM_B, ip (mf_B i) (mf_B i) := sc fun i _ => by
  --> ⊢ ∑ d ∈ range nd_B, Mr_B i d * ∑ e ∈ range nd_B, Mr_B i e * SD_B d e = ip (mf_B i) (mf_B i)
  rw [mf_B, ipl (fun d _ => tD_B H d) (trial_cb (fun d _ => tD_B H d) _)]; /-> ⊢ … = ∑ i_1 ∈ range nd_B, Mr_B i i_1 * ip (D_B i_1) (cb nd_B (Mr_B i) D_B) -/ simp only [SD_eq_B H, ipr (fun d _ => tD_B H d) (tD_B H _)]
theorem goe_B (B : Base.Facts) (W : Win_B.Facts) (G : Goe_B.Facts) {u : (Space → ℝ)} (hu : Trial u) :
    quad nd_B Bm_B (fun d => ip (D_B d) u) ≤ eta_B * KE u + PE v_B u + (kap_B + om_B) * ip u u + ∑ i ∈ range nM_B, ip (mf_B i) u ^ 2 := by
  set z := fun d => ip (D_B d) u
  --> ⊢ quad nd_B Bm_B z ≤ eta_B * KE u + PE v_B u + (kap_B + om_B) * ip u u + ∑ i ∈ range nM_B, ip (mf_B i) u ^ 2
  have td : ∀ d < nd_B, Trial (D_B d) := fun d _ => tD_B H d
  have th : ∀ n < N_B, Trial (E_B (N_B + n)) := fun n h => tE_B H _ (by omega)
  let xs d := cb N_B (X_B d) g_B
  let hs d := cb N_B (X_B d) fun n => E_B (N_B + n)
  let ys d := cb nd_B (Y_B d) D_B
  have tx : ∀ d < nd_B, Trial (xs d) := fun _ _ => trial_cb (tg_B H) _
  have t2 : ∀ d < nd_B, Trial (hs d) := fun _ _ => trial_cb th _
  have ty : ∀ d < nd_B, Trial (ys d) := fun _ _ => trial_cb td _
  have o := G.1
  --> o : 0 < om_B
  have be := qc (n := nd_B) (A := Bm_B) (B := fun d e => 2 * Y_B d e - ip (hs d) (xs e) - 1 / om_B * (ip (ys d) (ys e) - 2 * ip (hs d) (ys e) + ip (hs d) (hs e))
      - ∑ f ∈ range nf_B, pen_B f * (LW_B d f * LW_B e f) + ∑ i ∈ range nM_B, Mr_B i d * Mr_B i e) (fun d hd e he => by
    --> d : ℕ;  hd : d < nd_B;  e : ℕ;  he : e < nd_B
    --> ⊢ Bm_B d e = 2 * Y_B d e - ip (hs d) (xs e) - 1 / om_B * (ip (ys d) (ys e) - 2 * ip (hs d) (ys e) + ip (hs d) (hs e)) - ∑ f ∈ range nf_B, pen_B f * (LW_B d f * LW_B e f) + ∑ i ∈ range nM_B, Mr_B i d * Mr_B i e
    have a : ∑ f ∈ range nd_B, Y_B d f * YS_B e f = ip (ys d) (ys e) := by
      rw [ipl td (ty e he)]; simp only [YS_B, cY_B _ (SD_B _)]; /-> ⊢ ∑ x ∈ range nd_B, Y_B d x * ∑ v ∈ range nd_B, Y_B e v * SD_B x v = ∑ i ∈ range nd_B, Y_B d i * ip (D_B i) (ys e) -/ simp only [SD_eq_B H, ys, ipr td (tD_B H _)]
    have b : ∑ n ∈ range N_B, X_B d n * HX_B e n = ip (hs d) (xs e) * om_B + ip (hs d) (hs e) - 2 * ip (hs d) (ys e) := by
      rw [ipl th (tx e he), ipl th (t2 e he), ipl th (ty e he), sum_mul, mul_sum, ← sum_add_distrib, ← sum_sub_distrib]
      --> ⊢ ∑ n ∈ range N_B, X_B d n * HX_B e n = ∑ x ∈ range N_B, (X_B d x * ip (E_B (N_B + x)) (xs e) * om_B + X_B d x * ip (E_B (N_B + x)) (hs e) - 2 * (X_B d x * ip (E_B (N_B + x)) (ys e)))
      refine sc fun n hn => ?_
      --> n : ℕ;  hn : n < N_B
      --> ⊢ X_B d n * HX_B e n = X_B d n * ip (E_B (N_B + n)) (xs e) * om_B + X_B d n * ip (E_B (N_B + n)) (hs e) - 2 * (X_B d n * ip (E_B (N_B + n)) (ys e))
      rw [ipr (tg_B H) (th n hn), ipr th (th n hn), ipr td (th n hn), HX_B, cX_B e (G_B (N_B + n)), cX_B e fun m => G_B (N_B + n) (N_B + m), cY_B e (GD_B (N_B + n))]
      --> ⊢ X_B d n * ((∑ v ∈ range N_B, X_B e v * G_B (N_B + n) v) * om_B + ∑ v ∈ range N_B, X_B e v * G_B (N_B + n) (N_B + v) - 2 * ∑ v ∈ range nd_B, Y_B e v * GD_B (N_B + n) v) = (X_B d n * ∑ i ∈ range N_B, X_B e i * ip (E_B (N_B + n)) (g_B i)) * om_B + X_B d n * ∑ i ∈ range N_B, X_B e i * ip (E_B (N_B + n)) (E_B (N_B + i)) - 2 * (X_B d n * ∑ i ∈ range nd_B, Y_B e i * ip (E_B (N_B + n)) (D_B i))
      simp only [G_eq_B H (by omega), GD_eq_B H (show N_B + n < _ by omega)]
      --> ⊢ X_B d n * ((∑ x ∈ range N_B, X_B e x * ip (E_B (N_B + n)) (E_B x)) * om_B + ∑ x ∈ range N_B, X_B e x * ip (E_B (N_B + n)) (E_B (N_B + x)) - 2 * ∑ x ∈ range nd_B, Y_B e x * ip (E_B (N_B + n)) (D_B x)) = … + X_B d n * ∑ x ∈ range N_B, X_B e x * ip (E_B (N_B + n)) (E_B (N_B + x)) - 2 * (X_B d n * ∑ x ∈ range nd_B, Y_B e x * ip (E_B (N_B + n)) (D_B x))
      rw [sc (f := fun m => X_B e m * ip (E_B (N_B + n)) (E_B m)) fun m hm => by rw [E0_B hm]]; /-> ⊢ X_B d n * ((∑ i ∈ range N_B, …) * om_B + … - 2 * …) = (X_B d n * ∑ i ∈ range N_B, X_B e i * ip (E_B (N_B + n)) (g_B i)) * om_B + X_B d n * ∑ x ∈ range N_B, X_B e x * ip (E_B (N_B + n)) (E_B (N_B + x)) - 2 * (X_B d n * ∑ x ∈ range nd_B, Y_B e x * ip (E_B (N_B + n)) (D_B x)) -/ ring
    rw [Bm_B, cX_B d (HX_B e), cY_B d (YS_B e), a, b]; field_simp; ring) z
  --> be : quad nd_B Bm_B z = quad nd_B (fun d e => 2 * Y_B d e - ip (hs d) (xs e) - 1 / om_B * (ip (ys d) (ys e) - 2 * ip (hs d) (ys e) + ip (hs d) (hs e)) - ∑ f ∈ range nf_B, pen_B f * (LW_B d f * LW_B e f) + ∑ i ∈ range nM_B, Mr_B i d * Mr_B i e) z
  simp only [quad_add, quad_sub, quad_mul, quad_sum, ← ipp t2 tx, ← ipp t2 t2, ← ipp t2 ty, ← ipp ty ty] at be
  --> be : quad nd_B Bm_B z = 2 * quad nd_B Y_B z - ip (cb nd_B z hs) (cb nd_B z xs) - 1 / om_B * (ip (cb nd_B z ys) (cb nd_B z ys) - 2 * ip (cb nd_B z hs) (cb nd_B z ys) + ip (cb nd_B z hs) (cb nd_B z hs)) - ∑ x ∈ range nf_B, pen_B x * quad nd_B (fun i j => LW_B i x * LW_B j x) z + ∑ a ∈ range nM_B, quad nd_B (fun i j => Mr_B a i * Mr_B a j) z
  have qo (c : ℕ → ℝ) : quad nd_B (fun d e => c d * c e) z = (∑ d ∈ range nd_B, c d * z d) ^ 2 := by
    rw [sq, sum_mul_sum]; /-> ⊢ quad nd_B (fun d e => c d * c e) z = ∑ i ∈ range nd_B, ∑ j ∈ range nd_B, c i * z i * (c j * z j) -/ exact sc fun _ _ => sc fun _ _ => by ring
  simp only [qo] at be
  --> be : quad nd_B Bm_B z = … - ∑ x ∈ range nf_B, pen_B x * (∑ d ∈ range nd_B, LW_B d x * z d) ^ 2 + ∑ x ∈ range nM_B, (∑ d ∈ range nd_B, Mr_B x d * z d) ^ 2
  have lp : Lp (cb nd_B z xs) _ := lp_cb (fun d _ => lp_cb (lpg_B H) (X_B d)) z
  --> lp : Lp (cb nd_B z xs) (cb nd_B z fun d => cb N_B (X_B d) L_B)
  have he (p) : cb nd_B z hs p = kap_B * cb nd_B z xs p - eta_B / 2 * cb nd_B z (fun d => cb N_B (X_B d) L_B) p + v_B p * cb nd_B z xs p := by
    simp only [cb, hs, xs, mul_sum, ← sum_add_distrib, ← sum_sub_distrib]
    --> ⊢ ∑ x ∈ range nd_B, ∑ i ∈ range N_B, z x * (X_B x i * E_B (N_B + i) p) = ∑ x ∈ range nd_B, ∑ x_1 ∈ range N_B, (kap_B * (z x * (X_B x x_1 * g_B x_1 p)) - eta_B / 2 * (z x * (X_B x x_1 * L_B x_1 p)) + v_B p * (z x * (X_B x x_1 * g_B x_1 p)))
    exact sc fun _ _ => sc fun n hn => by rw [E1_B hn]; /-> x✝¹ : ℕ;  x✝ : x✝¹ < nd_B;  n : ℕ;  hn : n < N_B  ⊢ z x✝¹ * (X_B x✝¹ n * (kap_B * g_B n p - eta_B / 2 * L_B n p + v_B p * g_B n p)) = kap_B * (z x✝¹ * (X_B x✝¹ n * g_B n p)) - eta_B / 2 * (z x✝¹ * (X_B x✝¹ n * L_B n p)) + v_B p * (z x✝¹ * (X_B x✝¹ n * g_B n p)) -/ ring
  have yu : quad nd_B Y_B z = ip (cb nd_B z ys) u := by
    simp only [ipl ty hu, ys, ipl td hu, mul_sum, quad, mul_assoc, z]
  have lw (f) (hf : f < nf_B) : ip (cb N_B (wrow_B f) g_B) (fun p => u p - cb nd_B z xs p) = ∑ d ∈ range nd_B, LW_B d f * z d := by
    have : cb N_B (wrow_B f) g_B = D_B (nu_B + f) := by rw [← cb0_B, D_B]; congr 1; ext n; /-> n : ℕ  ⊢ (if n < N_B then wrow_B f n else 0) = Dc_B (nu_B + f) n -/ simp [Dc_B]
    rw [this, ip_sub hu lp.t (tD_B H _), ipr tx (tD_B H _)]; simp only [LW_B, cX_B _ (DG_B _), sub_mul, sum_sub_distrib]
    --> ⊢ ip (D_B (nu_B + f)) u - ∑ i ∈ range nd_B, z i * ip (D_B (nu_B + f)) (xs i) = ∑ x ∈ range nd_B, ↑(if x = nu_B + f then 1 else 0) * z x - ∑ x ∈ range nd_B, (∑ v ∈ range N_B, X_B x v * DG_B (nu_B + f) v) * z x
    congr 1
    --> ⊢ ip (D_B (nu_B + f)) u = ∑ x ∈ range nd_B, ↑(if x = nu_B + f then 1 else 0) * z x
    · simp [nd_B, hf, z]
    --> ⊢ ∑ i ∈ range nd_B, z i * ip (D_B (nu_B + f)) (xs i) = ∑ x ∈ range nd_B, (∑ v ∈ range N_B, X_B x v * DG_B (nu_B + f) v) * z x
    · refine sc fun d _ => ?_
      --> d : ℕ;  x✝ : d < nd_B
      --> ⊢ z d * ip (D_B (nu_B + f)) (xs d) = (∑ v ∈ range N_B, X_B d v * DG_B (nu_B + f) v) * z d
      rw [mul_comm, ipr (tg_B H) (tD_B H _)]; congr 1
      --> ⊢ ∑ i ∈ range N_B, X_B d i * ip (D_B (nu_B + f)) (g_B i) = ∑ v ∈ range N_B, X_B d v * DG_B (nu_B + f) v
      exact sc fun n hn => by rw [DG_B, GD_eq_B H (by omega), E0_B hn, ipc]
  have T2 := trial_cb t2 z; have Ty := trial_cb ty z
  --> T2 : Trial (cb nd_B z hs);  Ty : Trial (cb nd_B z ys)
  generalize cb nd_B z xs = x, cb nd_B z hs = h, cb nd_B z ys = y, cb nd_B z (fun d => cb N_B (X_B d) L_B) = l at *
  --> x h y l : Space → ℝ
  --> be : quad nd_B Bm_B z = 2 * quad nd_B Y_B z - ip h x - 1 / om_B * (ip y y - 2 * ip h y + ip h h) - … + …
  --> lp : Lp x l;  he : ∀ (p : Space), h p = kap_B * x p - eta_B / 2 * l p + v_B p * x p
  --> yu : quad nd_B Y_B z = ip y u
  --> lw : ∀ f < nf_B, (ip (cb N_B (wrow_B f) g_B) fun p => u p - x p) = ∑ d ∈ range nd_B, LW_B d f * z d
  --> T2 : Trial h;  Ty : Trial y
  have t := lp.t; have tl := lp.l; have tv := tv_B H
  --> t : Trial x;  tl : Trial l;  tv : Trial v_B
  have c := crude_B B H W (u := fun p => u p - x p) (by fun_prop)
  --> c : 0 ≤ (((eta_B * KE fun p => u p - x p) + PE v_B fun p => u p - x p) + kap_B * ip (fun p => u p - x p) fun p => u p - x p) + ∑ d ∈ range nf_B, pen_B d * (ip (cb N_B (wrow_B d) g_B) fun p => u p - x p) ^ 2
  rw [lp.ke hu, PE_sq (by fun_prop) hu t, ip_sq1 hu t, sc fun f hf => congrArg (pen_B f * · ^ 2) (lw f hf), ipc u x] at c
  --> c : 0 ≤ eta_B * (KE u + ip l u - ip l x / 2) + (PE v_B u - 2 * ip (fun x_1 => v_B x_1 * x x_1) u + PE v_B x) + kap_B * (ip u u - 2 * ip x u + ip x x) + ∑ i ∈ range nf_B, pen_B i * (∑ d ∈ range nd_B, LW_B d i * z d) ^ 2
  have am := ip_am (f := fun p => y p - h p) (by fun_prop) hu o
  --> am : 2 * ip (fun p => y p - h p) u ≤ (1 / om_B * ip (fun p => y p - h p) fun p => y p - h p) + om_B * ip u u
  rw [ip_sq1 Ty T2, ipc _ u, ip_sub Ty T2 hu, ipc u y, ipc u h, ipc y h] at am
  --> am : 2 * (ip y u - ip h u) ≤ 1 / om_B * (ip y y - 2 * ip h y + ip h h) + om_B * ip u u
  have hh {f} (hf : Trial f) : ip h f = kap_B * ip x f - eta_B / 2 * ip l f + ip (fun p => v_B p * x p) f := by
    simp only [ip, he, add_mul, sub_mul, mul_assoc]; /-> ⊢ ∫ (x_1 : Space), kap_B * (x x_1 * f x_1) - eta_B / 2 * (l x_1 * f x_1) + v_B x_1 * (x x_1 * f x_1) = ((kap_B * ∫ (x_1 : Space), x x_1 * f x_1) - eta_B / 2 * ∫ (x : Space), l x * f x) + ∫ (x_1 : Space), v_B x_1 * (x x_1 * f x_1) -/ splt
  have pe : PE v_B x = ip (fun p => v_B p * x p) x := ic fun _ => by ring
  simp only [mf_B, ipl td hu]
  --> ⊢ quad nd_B Bm_B z ≤ … + ∑ x ∈ range nM_B, (∑ i ∈ range nd_B, Mr_B x i * ip (D_B i) u) ^ 2
  linarith [hh hu, hh t]

end Z
end
end

-- Module Pro
def Pro.Facts : Prop :=
  (((0 : ℝ) < (Numerics.«vp0»)) ∧ (((0 : ℝ) < (Numerics.«hB»)) ∧ (((1 : ℝ) < (Numerics.«mm»)) ∧ (((1 : ℝ) < (Numerics.«nuu»)) ∧ ((0 : ℝ) ≤ (((Numerics.«kap_B») + (Numerics.«om_B»)) + (Numerics.«dB»))))))) ∧
  (∀ «t» : ℕ, «t» < (Numerics.«nt_B») → ((Numerics.«tA_B» «t») = (0 … (the rest restates the numerics in Lean)
section
noncomputable section
open MeasureTheory Finset QM Numerics
open Real
set_option maxHeartbeats 1000000
namespace Z
def Wp (p x : Space) : ℝ := UU mu1 ‖x - p‖
@[fun_prop] theorem w_soft (μ : ℝ) (p : Space) : Weight fun x : Space => softCoulomb μ ‖x - p‖ := by fun_prop
theorem wW (p) : Weight (Wp p) := by unfold Wp UU; /-> ⊢ Weight fun x => 1 / ‖x - p‖ - softCoulomb mu1 ‖x - p‖ -/ fun_prop
theorem Wpos (p) : ∀ᵐ x, 0 ≤ Wp p x := (volume.ae_ne p).mono fun _ h => UU_pos _ (norm_sub_pos_iff.2 h)
def ys (i : ℕ) : (Space → ℝ) := D_A (n1 + i)
def Lu (u : (Space → ℝ)) : (Space → ℝ) := cb nk_P (fun i => ip (ys i) u) f_P
def Ad (g : (Space → ℝ)) : (Space → ℝ) := fun x => g x - cb nk_P (fun i => ip (f_P i) g) ys x
def WM (p : Space) (a b : ℕ) : ℝ := ∫ x, Wp p x * (f_P a x * f_P b x)
def gp (p : Space) (i : ℕ) : (Space → ℝ) := Ad fun x => mf_B i (x - (p - ctr 0))
theorem Dphi {i} (h : i < nk_P) : D_A (n1 + nk_P + i) = f_P i := by
  rw [f_P, ← cb0_A, D_A]; congr 1; ext n
  --> n : ℕ  ⊢ Dc_A (n1 + nk_P + i) n = if n < N_A then frow_P i n else 0
  rw [Dc_A, if_pos (by unfold nu_A; omega), Du_A, if_neg (by omega), if_pos (by omega)]; /-> ⊢ (if n < N_A then frow_P (n1 + nk_P + i - (n1 + nk_P)) n else 0) = if n < N_A then frow_P i n else 0 -/ simp
theorem Dlap (H : Bas_A.Facts) : ∀ i < nk_P, Lp (f_P i) (D_A (n1 + nk_P + nk_P + i)) := fun i h => by
  --> ⊢ Lp (f_P i) (D_A (n1 + nk_P + nk_P + i))
  have e (n) : Dc_A (n1 + nk_P + nk_P + i) n = if n < N_A + N_A then 0 else frow_P i (n - (N_A + N_A)) := by
    rw [Dc_A, if_pos (by unfold nu_A; omega), Du_A, if_neg (by omega), if_neg (by omega)]; /-> ⊢ (if n < N_A + N_A then 0 else frow_P (n1 + nk_P + nk_P + i - (n1 + nk_P + nk_P)) (n - (N_A + N_A))) = … -/ simp
  have : D_A (n1 + nk_P + nk_P + i) = cb N_A (frow_P i) L_A := by
    ext x; rw [D_A, cb, window (o := N_A + N_A) (m := N_A) (by omega) _ fun n _ _ => by rw [e, if_pos (by omega), zero_mul]]
    --> x : Space
    --> ⊢ ∑ i_1 ∈ range N_A, Dc_A (n1 + nk_P + nk_P + i) (N_A + N_A + i_1) * E_A (N_A + N_A + i_1) x = cb N_A (frow_P i) L_A x
    exact sc fun n hn => by simp [e, E2_A hn]
  rw [this]; /-> ⊢ Lp (f_P i) (cb N_A (frow_P i) L_A) -/ exact lp_cb (lpg_A H) _
theorem shiftT {u : (Space → ℝ)} (h : Trial u) (c : Space) : Trial fun x => u (x - c) := by fun_prop
theorem one_proton (B : Base.Facts) (H : Bas_B.Facts) (W : Win_B.Facts) (G : Goe_B.Facts) (P : Pro.Facts) (p) {w : (Space → ℝ)} (hw : Trial w) :
    PE (Wp p) w ≤ (eta_B + 8 * hB) * KE w + (kap_B + om_B + dB) * ip w w + ∑ i ∈ range nM_B, ip (fun x => mf_B i (x - (p - ctr 0))) w ^ 2 := by
  obtain ⟨⟨-, hb, -⟩, p1, p2, p3, -⟩ := P
  --> hb : 0 < hB;  p1 : ∀ t < nt_B, tA_B t = 0
  --> p2 : ∀ i < ncm, -dB ≤ bP (cm i) (cm (i + 1)) 0 + ∑ k ∈ range 4, min 0 (bP (cm i) (cm (i + 1)) (k + 1))
  --> p3 : psd nd_B fun i j => Bm_B i j
  obtain ⟨u, hu, rfl⟩ : ∃ u : (Space → ℝ), Trial u ∧ w = fun x => u (x - (p - ctr 0)) := ⟨_, shiftT hw (ctr 0 - p), by ext x; congr 1; /-> x : Space  ⊢ x = x - (p - ctr 0) - (ctr 0 - p) -/ abel⟩
  --> ⊢ (PE (Wp p) fun x => u (x - (p - ctr 0))) ≤ (((eta_B + 8 * hB) * KE fun x => u (x - (p - ctr 0))) + (kap_B + om_B + dB) * ip (fun x => u (x - (p - ctr 0))) fun x => u (x - (p - ctr 0))) + ∑ i ∈ range nM_B, (ip (fun x => mf_B i (x - (p - ctr 0))) fun x => u (x - (p - ctr 0))) ^ 2
  have e1 (f g : (Space → ℝ)) : ip (fun x => f (x - (p - ctr 0))) (fun x => g (x - (p - ctr 0))) = ip f g := integral_sub_right_eq_self (fun x => f x * g x) _
  have e2 : KE (fun x => u (x - (p - ctr 0))) = KE u := by
    rw [KE, KE, ← integral_sub_right_eq_self (gradSq u) (p - ctr 0)]; /-> ⊢ (∫ (x : Space), gradSq (fun x => u (x - (p - ctr 0))) x) / 2 = (∫ (x : Space), gradSq u (x - (p - ctr 0)) ∂volume) / 2 -/ simp only [gradSq, pd, fderiv_comp_sub]
  have e3 : PE (Wp p) (fun x => u (x - (p - ctr 0))) = PE (Wp (ctr 0)) u := by
    symm; rw [PE, ← integral_sub_right_eq_self _ (p - ctr 0)]; /-> ⊢ ∫ (x : Space), Wp (ctr 0) (x - (p - ctr 0)) * u (x - (p - ctr 0)) ^ 2 ∂volume = PE (Wp p) fun x => u (x - (p - ctr 0)) -/ simp [PE, Wp, sub_sub]
  simp only [e1, e2, e3]
  --> ⊢ PE (Wp (ctr 0)) u ≤ (eta_B + 8 * hB) * KE u + (kap_B + om_B + dB) * ip u u + ∑ x ∈ range nM_B, ip (mf_B x) u ^ 2
  have g := (p3 _).trans (goe_B H B W G hu)
  --> g : 0 ≤ eta_B * KE u + PE v_B u + (kap_B + om_B) * ip u u + ∑ i ∈ range nM_B, ip (mf_B i) u ^ 2
  have tv := tv_B H; have ww := wW (ctr 0)
  --> tv : Trial v_B;  ww : Weight (Wp (ctr 0))
  have l := PE_le (f := fun x => Wp (ctr 0) x + v_B x) (g := fun x => hB * (1 / ‖x - ctr 0‖ ^ 2) + dB) (by fun_prop) (by fun_prop) hu (off.mono fun x hx => by
    --> x : Space;  hx : ∀ (a : ℕ), 0 < ‖x - ctr a‖  ⊢ Wp (ctr 0) x + v_B x ≤ hB * (1 / ‖x - ctr 0‖ ^ 2) + dB
    have := chk B (((minorant_poles hB (-1) (.inl hb)).add (minorant_soft 1 mu1)).add (mv_B H 0 (-1))) p2 (hx 0)
    --> this : -dB ≤ hB / ‖x - ctr 0‖ ^ 2 + -1 / ‖x - ctr 0‖ + 1 * softCoulomb mu1 ‖x - ctr 0‖ + -1 * vr_B 0 ‖x - ctr 0‖
    have e : vr_B 0 ‖x - ctr 0‖ = v_B x := sc fun t ht => by simp [p1 t ht]
    unfold Wp UU; /-> ⊢ 1 / ‖x - ctr 0‖ - softCoulomb mu1 ‖x - ctr 0‖ + v_B x ≤ hB * (1 / ‖x - ctr 0‖ ^ 2) + dB -/ linear_combination this - e)
  --> l : PE (fun x => Wp (ctr 0) x + v_B x) u ≤ PE (fun x => hB * (1 / ‖x - ctr 0‖ ^ 2) + dB) u
  rw [PE_add hu ww (by fun_prop), PE_add hu (by fun_prop) (by fun_prop), PE_mul, PE_const] at l
  --> l : PE (Wp (ctr 0)) u + PE v_B u ≤ hB * PE (fun x => 1 / ‖x - ctr 0‖ ^ 2) u + dB * ip u u
  have := mul_le_mul_of_nonneg_left (hd_le hu (ctr 0)) hb.le
  --> this : hB * hd (ctr 0) u ≤ hB * (8 * KE u)
  unfold hd at this; /-> this : hB * PE (fun x => 1 / ‖x - ctr 0‖ ^ 2) u ≤ hB * (8 * KE u) -/ linarith
def ug (a r : ℝ) : ℝ := √(π / a) ^ 3 * (softCoulomb √a r - softCoulomb (√a * mu1 / √(a + mu1 ^ 2)) r)
theorem ug_eq {a : ℝ} (h : 0 < a) (A p : Space) : ip (fun x => exp (-a * ‖x - A‖ ^ 2)) (Wp p) = ug a ‖p - A‖ := by
  have m : 0 ≤ mu1 := by unfold mu1; /-> ⊢ 0 ≤ 1 / √(we0 + vp0) -/ positivity
  have z (q X) : hermiteCoulomb 0 q 0 X = boys 0 (q * ‖X‖ ^ 2) := by
    rw [show (0 : Fin 3 → ℕ) = ![0, 0, 0] by decide, hermiteCoulomb_zero, nsq]; /-> ⊢ (-2 * q) ^ 0 * boys 0 (q * (X.ofLp 0 ^ 2 + X.ofLp 1 ^ 2 + X.ofLp 2 ^ 2)) = boys 0 (q * (X.ofLp 0 ^ 2 + X.ofLp 1 ^ 2 + X.ofLp 2 ^ 2)) -/ simp
  have e1 := hermiteGauss_coulomb (l := 0) (P := A) (C := p) h
  --> e1 : ∫ (x : Space), 1 / ‖x - p‖ * hermiteGauss a 0 (A - x) = 2 * π / a * hermiteCoulomb 0 a 0 (A - p)
  have e2 := hermiteGauss_softCoulomb (l := 0) (P := A) (C := p) h m
  --> e2 : ∫ (x : Space), softCoulomb mu1 ‖x - p‖ * hermiteGauss a 0 (A - x) = 2 * π / a * (mu1 / √(a + mu1 ^ 2)) * hermiteCoulomb 0 (a * mu1 ^ 2 / (a + mu1 ^ 2)) 0 (A - p)
  simp only [hermiteGauss_zero, z, norm_sub_rev A] at e1 e2
  --> e1 : ∫ (x : Space), 1 / ‖x - p‖ * rexp (-a * ‖x - A‖ ^ 2) = 2 * π / a * boys 0 (a * ‖p - A‖ ^ 2)
  --> e2 : ∫ (x : Space), softCoulomb mu1 ‖x - p‖ * rexp (-a * ‖x - A‖ ^ 2) = 2 * π / a * (mu1 / √(a + mu1 ^ 2)) * boys 0 (a * mu1 ^ 2 / (a + mu1 ^ 2) * ‖p - A‖ ^ 2)
  rw [ipc]; simp only [ip, Wp, UU, sub_mul]
  --> ⊢ ∫ (x : Space), 1 / ‖x - p‖ * rexp (-a * ‖x - A‖ ^ 2) - softCoulomb mu1 ‖x - p‖ * rexp (-a * ‖x - A‖ ^ 2) = ug a ‖p - A‖
  rw [integral_sub (by fun_prop (disch := assumption)) (by fun_prop (disch := assumption)), e1, e2, ug]
  --> ⊢ 2 * π / a * boys 0 (a * ‖p - A‖ ^ 2) - 2 * π / a * (mu1 / √(a + mu1 ^ 2)) * boys 0 (a * mu1 ^ 2 / (a + mu1 ^ 2) * ‖p - A‖ ^ 2) = √(π / a) ^ 3 * (softCoulomb √a ‖p - A‖ - softCoulomb (√a * mu1 / √(a + mu1 ^ 2)) ‖p - A‖)
  simp (disch := positivity) only [softCoulomb_eq_boys, div_pow, mul_pow, sq_sqrt, pow_succ _ 2]
  --> ⊢ … = π / a * √(π / a) * (2 * √a / √π * boys 0 (a * ‖p - A‖ ^ 2) - 2 * (√a * mu1 / √(a + mu1 ^ 2)) / √π * boys 0 (a * mu1 ^ 2 / (a + mu1 ^ 2) * ‖p - A‖ ^ 2))
  rw [sqrt_div pi_pos.le]; /-> ⊢ … = π / a * (√π / √a) * … -/ field_simp
def uc (a : ℕ) (r : ℝ) : ℝ := ∑ j ∈ range nr0, rw a j * ug (ra j) r + rdl a * ug rh r
variable (H : Bas_A.Facts) (P : Pro.Facts) {g u : (Space → ℝ)}
include H
theorem tys (i) : Trial (ys i) := tD_A H _
theorem tLu (u) : Trial (Lu u) := trial_cb (fun i _ => tf_P H i) _
theorem tAd (h : Trial g) : Trial (Ad g) := by
  have := trial_cb (n := nk_P) (fun i _ => tys H i) fun i => ip (f_P i) g
  --> this : Trial (cb nk_P (fun i => ip (f_P i) g) ys)
  unfold Ad; /-> ⊢ Trial fun x => g x - cb nk_P (fun i => ip (f_P i) g) ys x -/ fun_prop
theorem adj (hg : Trial g) (hu : Trial u) : ip g (fun x => u x - Lu u x) = ip (Ad g) u := by
  rw [ipc _ u, ip_sub hu (tLu H u) hg]; unfold Ad Lu
  --> ⊢ ip g u - ip g (cb nk_P (fun i => ip (ys i) u) f_P) = ip u fun x => g x - cb nk_P (fun i => ip (f_P i) g) ys x
  rw [ip_sub hg (trial_cb (fun i _ => tys H i) _) hu, ipr (fun i _ => tys H i) hu, ipr (fun i _ => tf_P H i) hg]
  --> ⊢ ip g u - ∑ i ∈ range nk_P, ip (ys i) u * ip g (f_P i) = ip u g - ∑ i ∈ range nk_P, ip (f_P i) g * ip u (ys i)
  rw [ipc g u]; /-> ⊢ ip u g - ∑ i ∈ range nk_P, ip (ys i) u * ip g (f_P i) = ip u g - ∑ i ∈ range nk_P, ip (f_P i) g * ip u (ys i) -/ exact congrArg _ (sc fun i _ => by rw [ipc g, ipc u, mul_comm])
theorem WM_quad (p z) : quad nk_P (WM p) z = PE (Wp p) (cb nk_P z f_P) := by
  have w := wW p; have t := tf_P H
  --> w : Weight (Wp p);  t : ∀ (i : ℕ), Trial (f_P i)
  have := integral_sum_mul_sum (μ := volume) (u := fun a x => Wp p x * f_P a x) (w := f_P) (range nk_P) (range nk_P) z z fun a _ b _ => by have := t a; have := t b; /-> a : ℕ;  x✝¹ : a ∈ range nk_P;  b : ℕ;  x✝ : b ∈ range nk_P;  this✝ : Trial (f_P a);  this : Trial (f_P b)  ⊢ Integrable (fun x => Wp p x * f_P a x * f_P b x) volume -/ fun_prop
  --> this : ∫ (x : Space), (∑ i ∈ range nk_P, z i * (Wp p x * f_P i x)) * ∑ j ∈ range nk_P, z j * f_P j x = ∑ i ∈ range nk_P, ∑ j ∈ range nk_P, (z i * ∫ (x : Space), Wp p x * f_P i x * f_P j x) * z j
  refine Eq.trans (sc fun a _ => sc fun b _ => by simp only [WM, mul_assoc]) (this.symm.trans (ic fun x => ?_))
  --> x : Space
  --> ⊢ (∑ i ∈ range nk_P, z i * (Wp p x * f_P i x)) * ∑ j ∈ range nk_P, z j * f_P j x = Wp p x * cb nk_P z f_P x ^ 2
  rw [sq, ← mul_assoc, cb, mul_sum _ _ (Wp p x)]; /-> ⊢ … = (∑ i ∈ range nk_P, Wp p x * (z i * f_P i x)) * ∑ i ∈ range nk_P, z i * f_P i x -/ exact congrArg (· * _) (sc fun _ _ => by ring)
theorem WM_psd (p) : psd nk_P (WM p) := fun z =>
  (integral_nonneg_of_ae ((Wpos p).mono fun x h => mul_nonneg h (sq_nonneg _))).trans_eq (WM_quad H p z).symm
include P
theorem Ad_le (hg : Trial g) : ip (Ad g) (Ad g) ≤ nuu * ip g g := by
  have t {n} : ∀ i < n, Trial (ys i) := fun i _ => tys H i
  have se (i j) : pS i j = ip (ys i) (ys j) := SD_eq_A H _ _
  let z (i) := ip (ys i) g
  let y (i) := cb (nk_P + nk_P) (nZ i) ys
  have ty : ∀ i < nk_P + nk_P, Trial (y i) := fun _ _ => trial_cb t _
  have ye (i j) : ∑ f ∈ range (nk_P + nk_P), nZ i f * ZS j f = ip (y i) (y j) := by
    rw [ipl t (trial_cb t _)]; /-> ⊢ … = ∑ i_1 ∈ range (nk_P + nk_P), nZ i i_1 * ip (ys i_1) (cb (nk_P + nk_P) (nZ j) ys) -/ simp only [ZS, se, ipr t (tys H _)]
  have q : 0 ≤ quad _ _ z := P.2.2.2.2.2.1 z
  --> q : 0 ≤ quad (nk_P + nk_P) (fun i j => (2 * nZ i j - 1 / (nuu - 1) * ∑ f ∈ range (nk_P + nk_P), nZ i f * ZS j f + if (nk_P ≤ i ∧ i < nk_P + nk_P) ∧ 0 ≤ j ∧ j < 0 + nk_P then if i - nk_P = j - 0 then 2 else 0 else 0) - if (nk_P ≤ i ∧ i < nk_P + nk_P) ∧ nk_P ≤ j ∧ j < nk_P + nk_P then pS (i - nk_P) (j - nk_P) else 0) z
  simp only [quad_add, quad_sub, quad_mul, ye] at q
  --> q : 0 ≤ 2 * quad (nk_P + nk_P) nZ z - 1 / (nuu - 1) * quad (nk_P + nk_P) (fun i j => ip (y i) (y j)) z + quad (nk_P + nk_P) (fun i j => …) z - quad (nk_P + nk_P) (fun i j => …) z
  rw [blk (by omega) (by omega), blk (by omega) (by omega), ← ipp ty ty] at q
  --> q : 0 ≤ 2 * quad (nk_P + nk_P) nZ z - 1 / (nuu - 1) * ip (cb (nk_P + nk_P) z y) (cb (nk_P + nk_P) z y) + ∑ i ∈ range nk_P, ∑ j ∈ range nk_P, (z (nk_P + i) * if nk_P + i - nk_P = 0 + j - 0 then 2 else 0) * z (0 + j) - ∑ i ∈ range nk_P, ∑ j ∈ range nk_P, z (nk_P + i) * pS (nk_P + i - nk_P) (nk_P + j - nk_P) * z (nk_P + j)
  simp only [Nat.add_sub_cancel_left, Nat.sub_zero, zero_add, dia, se, ← mul_sum, Nat.cast_ofNat] at q
  --> q : 0 ≤ … + 2 * ∑ i ∈ range nk_P, z (nk_P + i) * z i - ∑ x ∈ range nk_P, ∑ x_1 ∈ range nk_P, z (nk_P + x) * ip (ys x) (ys x_1) * z (nk_P + x_1)
  have am := ip_am (trial_cb ty z) hg (sub_pos.2 P.1.2.2.2.1)
  --> am : 2 * ip (cb (nk_P + nk_P) z y) g ≤ 1 / (nuu - 1) * ip (cb (nk_P + nk_P) z y) (cb (nk_P + nk_P) z y) + (nuu - 1) * ip g g
  have e : ip (cb (nk_P + nk_P) z y) g = quad (nk_P + nk_P) nZ z := by
    simp only [ipl ty hg, y, ipl t hg, mul_sum, quad, mul_assoc, z]
  have : Ad g = fun x => g x - cb nk_P (fun i => z (nk_P + i)) ys x := by
    ext x; /-> x : Space  ⊢ Ad g x = g x - cb nk_P (fun i => z (nk_P + i)) ys x -/ exact congrArg _ (sc fun i h => by simp only [z, ys, ← add_assoc, Dphi h])
  rw [this, ip_sq1 hg (trial_cb t _), ipp t t, ipc g (cb _ _ _), ipl t hg, quad]
  --> ⊢ ip g g - 2 * ∑ i ∈ range nk_P, z (nk_P + i) * ip (ys i) g + ∑ i ∈ range nk_P, ∑ j ∈ range nk_P, z (nk_P + i) * ip (ys i) (ys j) * z (nk_P + j) ≤ nuu * ip g g
  linarith
theorem proton (B : Base.Facts) (H' : Bas_B.Facts) (W : Win_B.Facts) (G : Goe_B.Facts) (p) (hu : Trial u) :
    PE (Wp p) u ≤ th0 * KE (fun x => u x - Lu u x) + m2 * ((kap_B + om_B + dB) * nuu) * ip u u + m2 * ∑ i ∈ range nM_B, ip (gp p i) u * ip (gp p i) u + mm * QF nk_P (WM p) ys u := by
  have tl := tLu H u; have ww := wW p
  --> tl : Trial (Lu u);  ww : Weight (Wp p)
  have tw : Trial fun x => u x - Lu u x := by fun_prop
  have o := one_proton B H' W G P p tw
  --> o : (PE (Wp p) fun x => u x - Lu u x) ≤ (((eta_B + 8 * hB) * KE fun x => u x - Lu u x) + (kap_B + om_B + dB) * ip (fun x => u x - Lu u x) fun x => u x - Lu u x) + ∑ i ∈ range nM_B, (ip (fun x => mf_B i (x - (p - ctr 0))) fun x => u x - Lu u x) ^ 2
  obtain ⟨-, -, m, n, k⟩ := P.1
  --> m : 1 < mm;  n : 1 < nuu;  k : 0 ≤ kap_B + om_B + dB
  have m1 := sub_pos.2 m
  --> m1 : 0 < mm - 1
  have m0 : 0 < m2 := by unfold m2; /-> ⊢ 0 < mm / (mm - 1) -/ positivity
  have nn : ip (fun x => u x - Lu u x) (fun x => u x - Lu u x) ≤ nuu * ip u u := by
    have a := ip_am (tAd H tw) hu (t := nuu) (by linarith)
    --> a : 2 * ip (Ad fun x => u x - Lu u x) u ≤ 1 / nuu * ip (Ad fun x => u x - Lu u x) (Ad fun x => u x - Lu u x) + nuu * ip u u
    grw [Ad_le H P tw] at a; rw [← adj H tw hu, one_div, inv_mul_cancel_left₀ (by positivity)] at a; /-> a : (2 * ip (fun x => u x - Lu u x) fun x => u x - Lu u x) ≤ (ip (fun x => u x - Lu u x) fun x => u x - Lu u x) + nuu * ip u u -/ linarith
  grw [nn] at o; simp only [adj H (shiftT (tm_B H' _) _) hu, sq] at o
  --> o : (PE (Wp p) fun x => u x - Lu u x) ≤ … + (kap_B + om_B + dB) * (nuu * ip u u) + ∑ x ∈ range nM_B, ip (Ad fun x_1 => mf_B x (x_1 - (p - ctr 0))) u * ip (Ad fun x_1 => mf_B x (x_1 - (p - ctr 0))) u
  have c : PE (Wp p) u ≤ m2 * PE (Wp p) (fun x => u x - Lu u x) + mm * PE (Wp p) (Lu u) := by
    simp only [PE, ← integral_const_mul]; rw [← integral_add (by fun_prop) (by fun_prop)]
    --> ⊢ ∫ (x : Space), Wp p x * u x ^ 2 ≤ ∫ (a : Space), m2 * (Wp p a * (u a - Lu u a) ^ 2) + mm * (Wp p a * Lu u a ^ 2)
    refine integral_mono_ae (by fun_prop) (by fun_prop) ((Wpos p).mono fun x h => ?_)
    --> x : Space;  h : 0 ≤ Wp p x
    --> ⊢ (fun x => Wp p x * u x ^ 2) x ≤ (fun a => m2 * (Wp p a * (u a - Lu u a) ^ 2) + mm * (Wp p a * Lu u a ^ 2)) x
    simp only [m2]; field_simp; /-> ⊢ Wp p x * u x ^ 2 * (mm - 1) ≤ Wp p x * mm * ((u x - Lu u x) ^ 2 + (mm - 1) * Lu u x ^ 2) -/ nlinarith [mul_nonneg h (sq_nonneg (u x - mm * Lu u x))]
  have e : QF nk_P (WM p) ys u = PE (Wp p) (Lu u) := by rw [Lu, ← WM_quad H]; /-> ⊢ QF nk_P (WM p) ys u = quad nk_P (WM p) fun i => ip (ys i) u -/ exact sc fun _ _ => sc fun _ _ => by ring
  grw [o] at c; rw [e]; unfold th0 gp; linarith
theorem gp_tr (H' : Bas_B.Facts) (p) : ∑ i ∈ range nM_B, ip (gp p i) (gp p i) ≤ nuu * tr_B := by
  rw [tr_eq_B H', mul_sum]
  --> ⊢ ∑ i ∈ range nM_B, ip (gp p i) (gp p i) ≤ ∑ i ∈ range nM_B, nuu * ip (mf_B i) (mf_B i)
  exact sl fun i _ => (Ad_le H P (shiftT (tm_B H' i) _)).trans_eq (congrArg _ (integral_sub_right_eq_self (fun x => mf_B i x * mf_B i x) _))
theorem WM_tr (B : Base.Facts) (S : Sh_P.Facts) (p) : ∑ a ∈ range nk_P, ∑ b ∈ range nk_P, WM p a b * ip (ys a) (ys b) ≤ ∑ a ∈ range 5, uc a ‖p - ctr a‖ := by
  obtain ⟨-, -, -, -, p1, -, ⟨h0, h1, h2⟩, p2, -⟩ := P
  --> p1 : psd nk_P fun i j => ↑(if i = j then 1 else 0) - pS i j;  h0 : 0 < rh;  h1 : ∀ j < nr0, rh < ra j
  --> h2 : ∀ e < 22, rh ≤ ex e
  --> p2 : ∀ a < 5, ∀ i < ncm, -rdl a ≤ rP a (cm i) (cm (i + 1)) 0 + ∑ k ∈ range 4, min 0 (rP a (cm i) (cm (i + 1)) (k + 1))
  have w := wW p
  --> w : Weight (Wp p)
  have t := psd_trace p1 (WM_psd H p) fun _ _ _ _ => ic fun _ => by ring
  --> t : 0 ≤ ∑ i ∈ range nk_P, ∑ j ∈ range nk_P, (↑(if i = j then 1 else 0) - pS i j) * WM p i j
  simp only [mul_comm _ (WM p _ _), mul_sub, sum_sub_distrib, pS, SD_eq_A H, sub_nonneg] at t
  --> t : ∑ x ∈ range nk_P, ∑ x_1 ∈ range nk_P, WM p x x_1 * ip (D_A (n1 + x)) (D_A (n1 + x_1)) ≤ ∑ x ∈ range nk_P, ∑ x_1 ∈ range nk_P, WM p x x_1 * ↑(if x = x_1 then 1 else 0)
  refine t.trans ?_
  --> ⊢ ∑ x ∈ range nk_P, ∑ x_1 ∈ range nk_P, WM p x x_1 * ↑(if x = x_1 then 1 else 0) ≤ ∑ a ∈ range 5, uc a ‖p - ctr a‖
  have tg {a : ℝ} (h : 0 < a) (A : Space) : Trial fun x : Space => exp (-a * ‖x - A‖ ^ 2) := by fun_prop (disch := assumption)
  let r (a) : (Space → ℝ) := cb nr0 (rw a) fun j x => exp (-ra j * ‖x - ctr a‖ ^ 2)
  have tr (a) : Trial (r a) := trial_cb (fun j h => tg (h0.trans (h1 j h)) _) _
  have i1 (a) : Integrable fun x => r a x * Wp p x + rdl a * (exp (-rh * ‖x - ctr a‖ ^ 2) * Wp p x) := by
    have := tr a; generalize r a = f at this; /-> f : Space → ℝ;  this : Trial f  ⊢ Integrable (fun x => f x * Wp p x + rdl a * (rexp (-rh * ‖x - ctr a‖ ^ 2) * Wp p x)) volume -/ fun_prop (disch := assumption)
  have i2 (a) : Integrable fun x => Wp p x * (f_P a x * f_P a x) := by have := tf_P H a; /-> this : Trial (f_P a) -/ fun_prop
  have e (a) : uc a ‖p - ctr a‖ = ∫ x, r a x * Wp p x + rdl a * (exp (-rh * ‖x - ctr a‖ ^ 2) * Wp p x) := by
    rw [integral_add (by have := tr a; generalize r a = f at this; fun_prop) (by fun_prop (disch := assumption)), integral_const_mul, uc, ← ug_eq h0]
    --> ⊢ ∑ j ∈ range nr0, rw a j * ug (ra j) ‖p - ctr a‖ + rdl a * ip (fun x => rexp (-rh * ‖x - ctr a‖ ^ 2)) (Wp p) = (∫ (a_1 : Space), r a a_1 * Wp p a_1) + rdl a * ∫ (a_1 : Space), rexp (-rh * ‖a_1 - ctr a‖ ^ 2) * Wp p a_1
    refine congrArg (· + _) (Eq.symm ((int_cb (fun j h => (tg (h0.trans (h1 j h)) _).rapid) w _).trans (sc fun j h => by rw [ug_eq (h0.trans (h1 j h))])))
  rw [sc (g := fun a => WM p a a) fun a h => by simp [h]]
  --> ⊢ ∑ i ∈ range nk_P, WM p i i ≤ ∑ a ∈ range 5, uc a ‖p - ctr a‖
  simp only [e, WM]; rw [← isum fun a _ => i1 a, ← isum fun a _ => i2 a]
  --> ⊢ ∫ (x : Space), ∑ i ∈ range nk_P, Wp p x * (f_P i x * f_P i x) ≤ ∫ (x : Space), ∑ i ∈ range 5, (r i x * Wp p x + rdl i * (rexp (-rh * ‖x - ctr i‖ ^ 2) * Wp p x))
  refine integral_mono_ae (integrable_finsetSum _ fun a _ => i2 a) (integrable_finsetSum _ fun a _ => i1 a) ?_
  --> ⊢ (fun x => …) ≤ᵐ[volume] fun x => …
  filter_upwards [Wpos p, off] with x hw hx
  --> x : Space;  hw : 0 ≤ Wp p x;  hx : ∀ (a : ℕ), 0 < ‖x - ctr a‖
  --> ⊢ ∑ i ∈ range nk_P, Wp p x * (f_P i x * f_P i x) ≤ ∑ i ∈ range 5, (r i x * Wp p x + rdl i * (rexp (-rh * ‖x - ctr i‖ ^ 2) * Wp p x))
  rw [← mul_sum, fdiag_P S, mul_sum]; refine sl fun a ha => ?_
  --> a : ℕ;  ha : a < 5
  --> ⊢ Wp p x * ro_P a ‖x - ctr a‖ ≤ r a x * Wp p x + rdl a * (rexp (-rh * ‖x - ctr a‖ ^ 2) * Wp p x)
  have c := chk B ((md_P S B a (-1) h2).add (.sum fun j h => mg (rw a j) 0 (sub_pos.2 (h1 j h)))) (p2 a ha) (hx a)
  --> c : -rdl a ≤ -1 * rexp (rh * ‖x - ctr a‖ ^ 2) * ro_P a ‖x - ctr a‖ + ∑ j ∈ range nr0, rw a j * ((‖x - ctr a‖ ^ 2) ^ 0 * rexp (-(ra j - rh) * ‖x - ctr a‖ ^ 2))
  have ee (b s : ℝ) : exp (-(b - rh) * s) = exp (-b * s) * exp (rh * s) := by rw [← exp_add]; /-> ⊢ rexp (-(b - rh) * s) = rexp (-b * s + rh * s) -/ ring_nf
  simp only [ee, pow_zero, one_mul, ← mul_assoc, ← sum_mul] at c
  --> c : -rdl a ≤ … + (∑ i ∈ range nr0, rw a i * rexp (-ra i * ‖x - ctr a‖ ^ 2)) * rexp (rh * ‖x - ctr a‖ ^ 2)
  have : ro_P a ‖x - ctr a‖ ≤ r a x + rdl a * exp (-rh * ‖x - ctr a‖ ^ 2) := by
    rw [neg_mul, exp_neg, ← sub_le_iff_le_add', le_mul_inv_iff₀ (exp_pos _)]; simp only [r, cb]; /-> ⊢ (ro_P a ‖x - ctr a‖ - ∑ i ∈ range nr0, rw a i * rexp (-ra i * ‖x - ctr a‖ ^ 2)) * rexp (rh * ‖x - ctr a‖ ^ 2) ≤ rdl a -/ linarith
  nlinarith

end Z
end
end

-- Module Low
def Low.Facts : Prop :=
  (∀ «j» : ℕ, «j» < (6 : ℕ) → ((0 : ℝ) < (Numerics.«qv» «j»))) ∧
  (∀ «a» : ℕ, «a» < (5 : ℕ) → (((0 : ℝ) < (Numerics.«hA» «a»)) ∧ (((0 : ℝ) ≤ (Numerics.«cz» «a»)) ∧ ((∀ «i» : ℕ, «i» < (Numerics.«ncm») → ((-(Numerics.«dA» «a»)) ≤ ((Numerics.«fP» «a» (Numerics.«cm» «i») … (the rest restates the numerics in Lean)
section
noncomputable section
open MeasureTheory Finset QM Numerics
open Real
set_option maxHeartbeats 1000000
namespace Z
theorem pairs (f : Fin 26 → ℝ) : 2 * ∑ i, ∑ j ∈ Iio i, f i * f j = (∑ i, f i) ^ 2 - ∑ i, f i * f i := by
  have (s : Finset (Fin 26)) : 2 * ∑ i ∈ s, ∑ j ∈ s, (if j < i then f i * f j else 0) = (∑ i ∈ s, f i) ^ 2 - ∑ i ∈ s, f i * f i := by
    rw [two_mul, sq, sum_mul_sum]; nth_rw 2 [sum_comm]
    --> ⊢ ((∑ i ∈ s, …) + ∑ y ∈ s, ∑ x ∈ s, if y < x then f x * f y else 0) = ∑ i ∈ s, ∑ j ∈ s, f i * f j - ∑ i ∈ s, f i * f i
    simp only [← sum_add_distrib, ← sum_sub_distrib]; refine sum_congr rfl fun i hi => ?_
    --> i : Fin 26;  hi : i ∈ s
    --> ⊢ ∑ x ∈ s, ((if x < i then f i * f x else 0) + if i < x then f x * f i else 0) = ∑ j ∈ s, f i * f j - f i * f i
    rw [← sum_ite_eq_of_mem s i (fun j => f i * f j) hi, ← sum_sub_distrib]; /-> ⊢ … = ∑ x ∈ s, (f i * f x - if i = x then f i * f x else 0) -/ exact sum_congr rfl fun j _ => by grind
  simpa only [← sum_filter, filter_gt_eq_Iio] using this univ
def FL (n : ℕ) (f : ℕ → (Space → ℝ)) (c : ℕ → ℝ) (x : Config 26) : ℝ := ∑ k ∈ range n, (∑ i, f k (x i) - c k) ^ 2
theorem fluct (n : ℕ) (f : ℕ → (Space → ℝ)) (c : ℕ → ℝ) (x : Config 26) : ∑ i, ∑ j ∈ Iio i, ∑ k ∈ range n, f k (x i) * f k (x j) =
    FL n f c x / 2 + ∑ i, ∑ k ∈ range n, (c k * f k (x i) - f k (x i) * f k (x i) / 2) - (∑ k ∈ range n, c k ^ 2) / 2 := by
  rw [sum_congr rfl fun i _ => sum_comm, sum_comm, sum_comm (t := range n), FL, sum_div, sum_div, ← sum_add_distrib, ← sum_sub_distrib]
  --> ⊢ ∑ y ∈ range n, ∑ x_1, ∑ x_2 < x_1, f y (x x_1) * f y (x x_2) = ∑ x_1 ∈ range n, ((∑ i, f x_1 (x i) - c x_1) ^ 2 / 2 + ∑ x_2, (c x_1 * f x_1 (x x_2) - f x_1 (x x_2) * f x_1 (x x_2) / 2) - c x_1 ^ 2 / 2)
  refine sc fun k _ => ?_
  --> k : ℕ;  x✝ : k < n
  --> ⊢ ∑ x_1, ∑ x_2 < x_1, f k (x x_1) * f k (x x_2) = (∑ i, f k (x i) - c k) ^ 2 / 2 + ∑ x_1, (c k * f k (x x_1) - f k (x x_1) * f k (x x_1) / 2) - c k ^ 2 / 2
  rw [sum_sub_distrib, ← mul_sum, ← sum_div]; /-> ⊢ … = (∑ i, f k (x i) - c k) ^ 2 / 2 + (c k * ∑ i, f k (x i) - (∑ i, f k (x i) * f k (x i)) / 2) - c k ^ 2 / 2 -/ linarith [pairs fun i => f k (x i)]
theorem wFL {f : ℕ → (Space → ℝ)} (h : ∀ k, Trial (f k)) (n) (c : ℕ → ℝ) : Weight (FL n f c) := by
  have this (k : ℕ) : Weight fun x : Config 26 => (∑ i, f k (x i) - c k) ^ 2 := by have := h k; /-> this : Trial (f k) -/ fun_prop
  exact Weight.sum _ fun k _ => this k
theorem iFL {f : ℕ → (Space → ℝ)} (h : ∀ k, Trial (f k)) {ψ} (hψ : Test ψ) (hP : Pauli 13 ψ) (n c) :
    ∫ x, FL n f c x * ψ x ^ 2 = ∑ k ∈ range n, inner ℝ (NN (Fock.embed 13 ψ) (f k) (c k)) (NN (Fock.embed 13 ψ) (f k) (c k)) := by
  simp only [FL, sum_mul, NN_sq hψ hP (h _)]; /-> ⊢ ∫ (x : Config 26), ∑ i ∈ range n, (∑ i_1, f i (x i_1) - c i) ^ 2 * ψ x ^ 2 = ∑ x ∈ range n, ∫ (x_1 : Config 26), (∑ i, f x (x_1 i) - c x) ^ 2 * ψ x_1 ^ 2 -/ exact isum fun k _ => by have := h k; /-> k : ℕ;  x✝ : k < n;  this : Trial (f k)  ⊢ Integrable (fun x => (∑ i, f k (x i) - c k) ^ 2 * ψ x ^ 2) volume -/ fun_prop
theorem nuc : nuclei = nucleiOf 5 cz cx := by simp [nuclei, nucleiOf, List.range_succ, cz, cx]
structure All : Prop where
  B : Base.Facts
  Hm : Harm.Facts
  H : Bas_A.Facts
  H' : Bas_B.Facts
  W : Win_A.Facts
  W' : Win_B.Facts
  G : Goe_A.Facts
  G' : Goe_B.Facts
  SL : Sh_L.Facts
  SO : Sh_O.Facts
  SM : Sh_M.Facts
  SP : Sh_P.Facts
  KL : Ker_L.Facts
  KO : Ker_O.Facts
  KM : Ker_M.Facts
  RL : Rpa_L.Facts
  RO : Rpa_O.Facts
  RM : Rpa_M.Facts
  P : Pro.Facts
  L : Low.Facts
def vm (p x : Space) : ℝ := v_A x - ∑ a ∈ range 5, hA a * (1 / ‖x - ctr a‖ ^ 2) - Wp p x + (lev - ∑ a ∈ range 5, dA a)
def Jv (s : ℝ) (x : Space) : ℝ := ∑ a ∈ range 5, ∑ j ∈ range 6, qq a j * softCoulomb (1 / √(s + qv j)) ‖x - ctr a‖
def Zv (x : Space) : ℝ := ∑ a ∈ range 5, cz a / ‖x - ctr a‖
variable (A : All)
include A
theorem wvm (p) : Weight (vm p) := by have := tv_A A.H; have := wW p; unfold vm; /-> this✝ : Trial v_A;  this : Weight (Wp p)  ⊢ Weight fun x => v_A x - ∑ a ∈ range 5, hA a * (1 / ‖x - ctr a‖ ^ 2) - Wp p x + (lev - ∑ a ∈ range 5, dA a) -/ fun_prop
theorem onebody (p) {u : (Space → ℝ)} (hu : Trial u) : QF nb_L Mx_L xf_L u + QF nb_O Mx_O xf_O u + QF nb_M Mx_M xf_M u ≤
    KE u + PE (vm p) u + ∑ i ∈ range nM_A, ip (mf_A i) u * ip (mf_A i) u + m2 * ∑ i ∈ range nM_B, ip (gp p i) u * ip (gp p i) u + mm * QF nk_P (WM p) ys u := by
  have g := goe_A A.H A.B A.W A.G hu
  --> g : (quad nd_A Bm_A fun d => ip (D_A d) u) ≤ eta_A * KE u + PE v_A u + (kap_A + om_A) * ip u u + ∑ i ∈ range nM_A, ip (mf_A i) u ^ 2
  have pr := proton A.H A.P A.B A.H' A.W' A.G' p hu
  --> pr : PE (Wp p) u ≤ (th0 * KE fun x => u x - Lu u x) + m2 * ((kap_B + om_B + dB) * nuu) * ip u u + m2 * ∑ i ∈ range nM_B, ip (gp p i) u * ip (gp p i) u + mm * QF nk_P (WM p) ys u
  obtain ⟨-, l1, l2, l3, -⟩ := A.L
  --> l1 : ∀ a < 5, 0 < hA a ∧ 0 ≤ cz a ∧ (∀ i < ncm, -dA a ≤ fP a (cm i) (cm (i + 1)) 0 + ∑ k ∈ range 4, min 0 (fP a (cm i) (cm (i + 1)) (k + 1))) ∧ ∀ i < ncm, -cA a ≤ cP a (cm i) (cm (i + 1)) 0 + ∑ k ∈ range 4, min 0 (cP a (cm i) (cm (i + 1)) (k + 1))
  --> l2 : eta_A + th0 + 8 * ∑ a ∈ range 5, hA a ≤ 1
  have q : 0 ≤ quad _ _ _ := l3 fun d => ip (D_A d) u
  have b {n} (h : n ≤ nu_A) : n ≤ nd_A := Nat.le_add_right_of_le h
  have b1 : n1 + nk_P ≤ nd_A := b (by unfold nu_A; /-> ⊢ n1 + nk_P ≤ n1 + nk_P + nk_P + nk_P -/ omega)
  simp only [quad_add, quad_sub] at q
  rw [blk (b A.RL.1.2.1) (b A.RL.1.2.1), blk (b A.RO.1.2.1) (b A.RO.1.2.1), blk (b A.RM.1.2.1) (b A.RM.1.2.1), blk b1 (b le_rfl), blk b1 b1] at q
  simp only [Nat.add_sub_cancel_left, dia, ← mul_sum] at q
  have qe (n M F) : QF n M F u = ∑ i ∈ range n, ∑ j ∈ range n, ip (F i) u * M i j * ip (F j) u := sc fun _ _ => sc fun _ _ => by ring
  have lp : Lp (Lu u) _ := lp_cb (Dlap A.H) _
  --> lp : Lp (Lu u) (cb nk_P (fun i => ip (ys i) u) fun i => D_A (n1 + nk_P + nk_P + i))
  rw [lp.ke hu, ipl (fun _ _ => tD_A A.H _) hu, ipc _ (Lu u), Lu, ipp (fun i _ => tf_P A.H i) fun _ _ => tD_A A.H _] at pr
  --> pr : PE (Wp p) u ≤ th0 * (KE u + ∑ i ∈ range nk_P, ip (ys i) u * ip (D_A (n1 + nk_P + nk_P + i)) u - (quad nk_P (fun i j => ip (f_P i) (D_A (n1 + nk_P + nk_P + j))) fun i => ip (ys i) u) / 2) + … + … + mm * QF nk_P (WM p) ys u
  have e : ∑ i ∈ range nk_P, ∑ j ∈ range nk_P, ip (D_A (n1 + i)) u * (th0 / 2 * SD_A (n1 + nk_P + nk_P + j) (n1 + nk_P + i)) * ip (D_A (n1 + j)) u =
      th0 / 2 * quad nk_P (fun i j => ip (f_P i) (D_A (n1 + nk_P + nk_P + j))) fun i => ip (D_A (n1 + i)) u := by
    rw [← quad_mul]; /-> ⊢ … = quad nk_P (fun i j => th0 / 2 * …) fun i => ip (D_A (n1 + i)) u -/ exact sc fun i h => sc fun j _ => by rw [SD_eq_A A.H, Dphi h, ipc _ (f_P i)]
  have tv := tv_A A.H; have ww := wW p
  --> tv : Trial v_A;  ww : Weight (Wp p)
  unfold vm
  --> ⊢ … ≤ KE u + PE (fun x => v_A x - ∑ a ∈ range 5, hA a * (1 / ‖x - ctr a‖ ^ 2) - Wp p x + (lev - ∑ a ∈ range 5, dA a)) u + … + … + mm * QF nk_P (WM p) ys u
  rw [PE_add hu (by fun_prop) (by fun_prop), PE_sub hu (by fun_prop) ww, PE_sub hu (by fun_prop) (by fun_prop), PE_const, PE_sum hu fun _ _ => by fun_prop]
  --> ⊢ … ≤ KE u + (PE v_A u - ∑ i ∈ range 5, PE (fun x => hA i * (1 / ‖x - ctr i‖ ^ 2)) u - PE (Wp p) u + (lev - ∑ a ∈ range 5, dA a) * ip u u) + … + … + mm * QF nk_P (WM p) ys u
  have h := sl fun a ha => mul_le_mul_of_nonneg_left (hd_le hu (ctr a)) (l1 a ha).1.le
  --> h : ∑ i ∈ range 5, hA i * hd (ctr i) u ≤ ∑ i ∈ range 5, hA i * (8 * KE u)
  have k := mul_le_mul_of_nonneg_right l2 (KE_pos u)
  --> k : (eta_A + th0 + 8 * ∑ a ∈ range 5, hA a) * KE u ≤ 1 * KE u
  simp only [PE_mul, hd, ← sum_mul, qe, xf_L, xf_O, xf_M, ys, lev, sq (ip _ _)] at h pr g ⊢
  --> h : ∑ i ∈ range 5, hA i * PE (fun x => 1 / ‖x - ctr i‖ ^ 2) u ≤ (∑ i ∈ range 5, hA i) * (8 * KE u)
  --> pr : PE (Wp p) u ≤ th0 * (KE u + ∑ i ∈ range nk_P, ip (D_A (n1 + i)) u * ip (D_A (n1 + nk_P + nk_P + i)) u - (quad nk_P … fun i => ip (D_A (n1 + i)) u) / 2) + … + … + mm * ∑ i ∈ range nk_P, ∑ j ∈ range nk_P, ip (D_A (n1 + i)) u * WM p i j * ip (D_A (n1 + j)) u
  --> g : … ≤ … + ∑ x ∈ range nM_A, ip (mf_A x) u * ip (mf_A x) u  ⊢ (long)
  linarith
theorem ons (p : Space) (x : Config 26) : ∑ i, (Jv we0 (x i) + softCoulomb mu1 ‖x i - p‖) - 26 * (1 / √(2 * π * we0)) - qJq / 2 - Jv vp0 p - sf (1 / √(vp0 + vp0)) 0 / 2 ≤
    ∑ i, ∑ j ∈ Iio i, softCoulomb mu0 ‖x i - x j‖ := by
  have o := onsager_clouds x (fun _ => A.Hm.1.2.2.2) (range 5 ×ˢ range 6).insertNone (·.elim 1 fun a => qq a.1 a.2) (·.elim p fun a => ctr a.1) (v := (·.elim vp0 fun a => qv a.2))
    (by rintro (_ | a) h; /-> h : none ∈ insertNone (range 5 ×ˢ range 6)  ⊢ 0 < none.elim vp0 fun a => qv a.2 -/ exacts [A.P.1.1, A.L.1 _ (by simp at h; /-> a : ℕ × ℕ;  h : a.1 < 5 ∧ a.2 < 6  ⊢ a.2 < 6 -/ exact h.2)])
  have s (μ r) : sf μ (r ^ 2) = softCoulomb μ r := (softCoulomb_eq_boys μ r).symm
  have s0 (μ) : sf μ 0 = softCoulomb μ 0 := by simpa using s μ 0
  simp only [sum_insertNone, Option.elim, sum_product, sum_add_distrib, sum_sub_distrib, one_mul, mul_one, sub_self, norm_zero, sum_const, card_univ, Fintype.card_fin, nsmul_eq_mul, Nat.cast_ofNat, add_comm (qv _) vp0, norm_sub_rev (ctr _) p, mul_comm (softCoulomb _ _) (qq _ _)] at o
  simp only [qJq, ← ctr_dist, s, s0, Jv, mu0, mu1, sum_add_distrib]; linarith
theorem site (p) {x : Space} (h : ∀ a, 0 < ‖x - ctr a‖) : vm p x - lev ≤ Jv we0 x - Zv x + V_L x + V_O x + V_M x - Wp p x := by
  have := sl fun a ha => chk A.B ((((((minorant_poles (hA a) (-cz a) (.inl (A.L.2.1 a ha).1)).add (.sum fun j _ => minorant_soft _ _)).add (mv_A A.H a (-1))).add (ma_L A.B A.SL a)).add (ma_O A.B A.SO a)).add (ma_M A.B A.SM a)) (A.L.2.1 a ha).2.2.1 (h a)
  --> this : ∑ i ∈ range 5, -dA i ≤ ∑ i ∈ range 5, (hA i / ‖x - ctr i‖ ^ 2 + -cz i / ‖x - ctr i‖ + ∑ j ∈ range 6, qq i j * softCoulomb (1 / √(we0 + qv j)) ‖x - ctr i‖ + -1 * vr_A i ‖x - ctr i‖ + va_L i ‖x - ctr i‖ + va_O i ‖x - ctr i‖ + va_M i ‖x - ctr i‖)
  simp only [sum_add_distrib, vas_L A.SL A.RL, vas_O A.SO A.RO, vas_M A.SM A.RM, neg_one_mul, neg_div, sum_neg_distrib, vsum_A A.W] at this
  --> this : -∑ x ∈ range 5, dA x ≤ ∑ x_1 ∈ range 5, hA x_1 / ‖x - ctr x_1‖ ^ 2 + -∑ x_1 ∈ range 5, cz x_1 / ‖x - ctr x_1‖ + ∑ x_1 ∈ range 5, ∑ j ∈ range 6, qq x_1 j * softCoulomb (1 / √(we0 + qv j)) ‖x - ctr x_1‖ + -v_A x + V_L x + V_O x + V_M x
  simp only [vm, Jv, Zv, mul_one_div]; /-> ⊢ v_A x - ∑ x_1 ∈ range 5, hA x_1 / ‖x - ctr x_1‖ ^ 2 - Wp p x + (lev - ∑ a ∈ range 5, dA a) - lev ≤ ∑ a ∈ range 5, ∑ j ∈ range 6, qq a j * softCoulomb (1 / √(we0 + qv j)) ‖x - ctr a‖ - ∑ a ∈ range 5, cz a / ‖x - ctr a‖ + V_L x + V_O x + V_M x - Wp p x -/ linarith
theorem psite {p : Space} (h : ∀ a < 5, 0 < ‖p - ctr a‖) : -∑ a ∈ range 5, cA a ≤ Zv p - Jv vp0 p - 2 * mm * ∑ a ∈ range 5, uc a ‖p - ctr a‖ := by
  have m (c a) : Minorant (cm 0) 4 (fun r => c * ug a r) (uP c a) := mc ((minorant_soft _ _).add (minorant_soft _ _)) fun r => by unfold ug; /-> c a r : ℝ  ⊢ c * √(π / a) ^ 3 * softCoulomb (√a) r + -(c * √(π / a) ^ 3) * softCoulomb (√a * mu1 / √(a + mu1 ^ 2)) r = c * (√(π / a) ^ 3 * (softCoulomb (√a) r - softCoulomb (√a * mu1 / √(a + mu1 ^ 2)) r)) -/ ring
  have := sl fun a ha => chk A.B (((minorant_poles 0 (cz a) (.inr ⟨rfl, (A.L.2.1 a ha).2.1⟩)).add (.sum fun j _ => minorant_soft _ _)).add ((Minorant.sum fun j _ => m _ _).add (m _ _))) (A.L.2.1 a ha).2.2.2 (h a ha)
  --> this : ∑ i ∈ range 5, -cA i ≤ ∑ i ∈ range 5, (0 / ‖p - ctr i‖ ^ 2 + cz i / ‖p - ctr i‖ + ∑ j ∈ range 6, -qq i j * softCoulomb (1 / √(qv j + vp0)) ‖p - ctr i‖ + (∑ j ∈ range nr0, -2 * mm * rw i j * ug (ra j) ‖p - ctr i‖ + -2 * mm * rdl i * ug rh ‖p - ctr i‖))
  simp only [zero_div, zero_add, sum_add_distrib, neg_mul, sum_neg_distrib, mul_assoc, ← mul_sum, add_comm (qv _) vp0] at this
  --> this : -∑ x ∈ range 5, cA x ≤ ∑ x ∈ range 5, cz x / ‖p - ctr x‖ + -∑ x ∈ range 5, ∑ x_1 ∈ range 6, qq x x_1 * softCoulomb (1 / √(vp0 + qv x_1)) ‖p - ctr x‖ + (-(2 * (mm * ∑ i ∈ range 5, ∑ i_1 ∈ range nr0, rw i i_1 * ug (ra i_1) ‖p - ctr i‖)) + -(2 * (mm * ∑ i ∈ range 5, rdl i * ug rh ‖p - ctr i‖)))
  simp only [Zv, Jv, uc, sum_add_distrib]; /-> ⊢ -∑ a ∈ range 5, cA a ≤ ∑ a ∈ range 5, cz a / ‖p - ctr a‖ - ∑ a ∈ range 5, ∑ j ∈ range 6, qq a j * softCoulomb (1 / √(vp0 + qv j)) ‖p - ctr a‖ - 2 * mm * (∑ x ∈ range 5, ∑ j ∈ range nr0, rw x j * ug (ra j) ‖p - ctr x‖ + ∑ x ∈ range 5, rdl x * ug rh ‖p - ctr x‖) -/ linarith
theorem point (p : Space) : ∀ᵐ x : Config 26, ∑ i, vm p (x i) + (FL nk_L f_L (fun k => rc_L (fq_L k)) x + FL nk_O f_O (fun k => rc_O (fq_O k)) x + FL nk_M f_M (fun k => rc_M (fq_M k)) x) / 2 + (cst - 26 * lev + Zv p - Jv vp0 p) ≤
    (molecule 26 13 ((1, p) :: nuclei)).potential x := by
  filter_upwards [ae_distinct, ae_all_iff.2 (ae_particle off)] with x ne h
  --> x : Config 26;  ne : ∀ (i j : Fin 26), i ≠ j → x i ≠ x j
  --> h : ∀ (i : Fin 26) (a : ℕ), 0 < ‖x i - ctr a‖
  have k := sum_le_sum fun i (_ : i ∈ univ) => sum_le_sum fun j (hj : j ∈ Iio i) =>
    show ∑ k ∈ range nk_L, f_L k (x i) * f_L k (x j) + ∑ k ∈ range nk_O, f_O k (x i) * f_O k (x j) + ∑ k ∈ range nk_M, f_M k (x i) * f_M k (x j) + softCoulomb mu0 ‖x i - x j‖ ≤ 1 / ‖x i - x j‖ + (eps_L + eps_O + eps_M) * 1 by
      have n := ne i j (mem_Iio.1 hj).ne'
      --> n : x i ≠ x j
      have a := ker_L A.B A.Hm A.SL A.KL (fun q h => (A.RL.2.1 q h).1.trans A.RL.1.2.2.2) n
      --> a : ∑ i_1 ∈ range nk_L, f_L i_1 (x i) * f_L i_1 (x j) ≤ tau ‖x i - ctr 0‖ * UU mu0 ‖x i - x j‖ + eps_L
      have b := ker_O A.B A.Hm A.SO A.KO (fun q h => (A.RO.2.1 q h).1.trans A.RO.1.2.2.2) n
      --> b : ∑ i_1 ∈ range nk_O, f_O i_1 (x i) * f_O i_1 (x j) ≤ tau ‖x i - ctr 1‖ * UU mu0 ‖x i - x j‖ + eps_O
      have c := ker_M A.B A.Hm A.SM A.KM (fun q h => (A.RM.2.1 q h).1.trans A.RM.1.2.2.2) n
      --> c : ∑ i_1 ∈ range nk_M, f_M i_1 (x i) * f_M i_1 (x j) ≤ tau ‖x i - ctr 2‖ * UU mu0 ‖x i - x j‖ + eps_M
      have t := mul_le_mul_of_nonneg_right (tau_sum (x i)) (UU_pos mu0 (norm_sub_pos_iff.2 n))
      --> t : (tau ‖x i - ctr 0‖ + tau ‖x i - ctr 1‖ + tau ‖x i - ctr 2‖) * UU mu0 ‖x i - x j‖ ≤ 1 * UU mu0 ‖x i - x j‖
      unfold UU at a b c t; /-> a : … ≤ tau ‖x i - ctr 0‖ * (1 / ‖x i - x j‖ - softCoulomb mu0 ‖x i - x j‖) + eps_L;  b : … ≤ tau ‖x i - ctr 1‖ * (1 / ‖x i - x j‖ - softCoulomb mu0 ‖x i - x j‖) + eps_O;  c : … ≤ tau ‖x i - ctr 2‖ * (1 / ‖x i - x j‖ - softCoulomb mu0 ‖x i - x j‖) + eps_M;  t : … * (1 / ‖x i - x j‖ - softCoulomb mu0 ‖x i - x j‖) ≤ 1 * (1 / ‖x i - x j‖ - softCoulomb mu0 ‖x i - x j‖) -/ linarith
  --> k : ∑ i, ∑ i_1 < i, (∑ k ∈ range nk_L, f_L k (x i) * f_L k (x i_1) + ∑ k ∈ range nk_O, f_O k (x i) * f_O k (x i_1) + ∑ k ∈ range nk_M, f_M k (x i) * f_M k (x i_1) + softCoulomb mu0 ‖x i - x i_1‖) ≤ ∑ i, ∑ i_1 < i, (1 / ‖x i - x i_1‖ + (eps_L + eps_O + eps_M) * 1)
  have n : ∑ i : Fin 26, ∑ j ∈ Iio i, (1 : ℝ) = 325 := by
    have := pairs fun _ => 1
    --> this : 2 * ∑ i, ∑ j < i, 1 * 1 = (∑ i, 1) ^ 2 - ∑ i, 1 * 1
    simp only [mul_one] at this; rw [show ∑ _ : Fin 26, (1 : ℝ) = 26 by simp] at this; /-> this : 2 * ∑ x, ∑ x < x, 1 = 26 ^ 2 - 26 -/ linarith
  simp only [sum_add_distrib, ← mul_sum, n] at k
  --> k : ∑ x_1, ∑ x_2 < x_1, ∑ k ∈ range nk_L, f_L k (x x_1) * f_L k (x x_2) + ∑ x_1, ∑ x_2 < x_1, ∑ k ∈ range nk_O, f_O k (x x_1) * f_O k (x x_2) + ∑ x_1, ∑ x_2 < x_1, ∑ k ∈ range nk_M, f_M k (x x_1) * f_M k (x x_2) + ∑ x_1, ∑ x_2 < x_1, softCoulomb mu0 ‖x x_1 - x x_2‖ ≤ ∑ x_1, ∑ x_2 < x_1, 1 / ‖x x_1 - x x_2‖ + (eps_L + eps_O + eps_M) * 325
  rw [fluct _ _ fun k => rc_L (fq_L k), fluct _ _ fun k => rc_O (fq_O k), fluct _ _ fun k => rc_M (fq_M k)] at k
  have s := sum_le_sum fun i (_ : i ∈ univ) => site A p (h i)
  --> s : ∑ i, (vm p (x i) - lev) ≤ ∑ i, (Jv we0 (x i) - Zv (x i) + V_L (x i) + V_O (x i) + V_M (x i) - Wp p (x i))
  have o := ons A p x
  --> o : ∑ i, (Jv we0 (x i) + softCoulomb mu1 ‖x i - p‖) - 26 * (1 / √(2 * π * we0)) - qJq / 2 - Jv vp0 p - sf (1 / √(vp0 + vp0)) 0 / 2 ≤ ∑ i, ∑ j < i, softCoulomb mu0 ‖x i - x j‖
  have e : (molecule 26 13 ((1, p) :: nuclei)).potential x = ∑ i, (∑ j ∈ Iio i, 1 / ‖x i - x j‖ - (1 / ‖x i - p‖ + Zv (x i))) + (Zv p + enn) := by
    simp only [molecule, coulomb, nuclearRepulsion, List.map_cons, List.sum_cons, nuc, sum_nucleiOf, nuclearRepulsion_nucleiOf, one_mul]; /-> ⊢ ∑ x_1, (∑ j < x_1, 1 / ‖x x_1 - x j‖ - (1 / ‖x x_1 - p‖ + ∑ x_2 ∈ range 5, cz x_2 / ‖x x_1 - !₂[cx x_2 0, cx x_2 1, cx x_2 2]‖)) + (∑ x ∈ range 5, cz x / ‖p - !₂[cx x 0, cx x 1, cx x 2]‖ + ∑ a ∈ range 5, ∑ b ∈ range a, cz a * cz b / √(∑ k ∈ range 3, (cx a k - cx b k) ^ 2)) = … -/ rfl
  simp only [e, sum_add_distrib, sum_sub_distrib, Wp, UU, V_L, V_O, V_M, cst, cc_L, cc_O, cc_M, show ∑ _ : Fin 26, lev = 26 * lev by simp] at s o k ⊢
  --> o : ∑ x_1, Jv we0 (x x_1) + ∑ x_1, softCoulomb mu1 ‖x x_1 - p‖ - 26 * (1 / √(2 * π * we0)) - qJq / 2 - Jv vp0 p - sf (1 / √(vp0 + vp0)) 0 / 2 ≤ …
  --> ⊢ … + (enn - qJq / 2 - 26 * (1 / √(2 * π * we0)) - sf (1 / √(vp0 + vp0)) 0 / 2 - (∑ k ∈ range nk_L, rc_L (fq_L k) ^ 2 + ∑ k ∈ range nk_O, rc_O (fq_O k) ^ 2 + ∑ k ∈ range nk_M, rc_M (fq_M k) ^ 2) / 2 - 325 * (eps_L + eps_O + eps_M) - 26 * lev + Zv p - Jv vp0 p) ≤ ∑ x_1, ∑ j < x_1, 1 / ‖x x_1 - x j‖ - (∑ x_1, 1 / ‖x x_1 - p‖ + ∑ x_1, Zv (x x_1)) + (Zv p + enn)
  linarith
theorem lower {p : Space} (hp : ∀ n ∈ nuclei, p ≠ n.2) : -343.63 ≤ (molecule 26 13 ((1, p) :: nuclei)).groundEnergy := by
  have R := regular_molecule 26 13 ((1, p) :: nuclei)
  --> R : Regular (molecule 26 13 ((1, p) :: nuclei))
  rw [R.le_groundEnergy_iff_states]; rintro ψ ⟨s1, s2, (hP : Pauli 13 ψ), n⟩
  --> ψ : (Fin 26 → Space) → ℝ;  s1 : ContDiff ℝ (↑⊤) ψ;  s2 : HasCompactSupport ψ;  hP : Pauli 13 ψ
  --> n : ∫ (x : Fin 26 → Space), ψ x ^ 2 = 1  ⊢ -343.63 ≤ (molecule 26 13 ((1, p) :: nuclei)).energy ψ
  have hψ : Test ψ := ⟨s1, s2⟩
  have h1 : inner ℝ (Fock.embed 13 ψ) (Fock.embed 13 ψ) = 1 := by rw [Fock.inner_embed hP hψ.trial.rapid hψ.trial.rapid]; /-> ⊢ ∫ (x : Config 26), ψ x * ψ x = 1 -/ simpa only [sq] using n
  have H := A.H
  --> H : Bas_A.Facts
  have ps := psite A (p := p) fun a ha => norm_sub_pos_iff.2 (hp (cz a, ctr a) (by rw [nuc]; /-> a : ℕ;  ha : a < 5  ⊢ (cz a, ctr a) ∈ nucleiOf 5 cz cx -/ exact List.mem_map.2 ⟨a, List.mem_range.2 ha, rfl⟩))
  --> ps : -∑ a ∈ range 5, cA a ≤ Zv p - Jv vp0 p - 2 * mm * ∑ a ∈ range 5, uc a ‖p - ctr a‖
  have tg (i) : Trial (gp p i) := tAd H (shiftT (tm_B A.H' i) _)
  have wv := wvm A p
  --> wv : Weight (vm p)
  have l := Lf.le hψ (((lfQ hψ hP (F := xf_L) (fun _ => tD_A H _) nb_L Mx_L).add (lfQ hψ hP (F := xf_O) (fun _ => tD_A H _) nb_O Mx_O)).add (lfQ hψ hP (F := xf_M) (fun _ => tD_A H _) nb_M Mx_M))
    (((((lfK hψ).add (lfP hψ wv)).add (.sum nM_A fun i => lfG hψ hP (tm_A H i) (tm_A H i))).add (.mul m2 (.sum nM_B fun i => lfG hψ hP (tg i) (tg i)))).add (.mul mm (lfQ hψ hP (tys H) nk_P (WM p)))) fun u hu => onebody A p hu
  have m := A.P.1.2.2.1; have m1 := sub_pos.2 m
  --> m : 1 < mm;  m1 : 0 < mm - 1
  have m0 : 0 < m2 := by unfold m2; positivity
  have a := sl (n := nM_A) fun i _ => Gle h1 (tm_A H i)
  --> a : ∑ i ∈ range nM_A, Gm (Fock.embed 13 ψ) (mf_A i) (mf_A i) ≤ ∑ i ∈ range nM_A, 2 * ip (mf_A i) (mf_A i)
  have b := sl (n := nM_B) fun i _ => Gle h1 (tg i)
  --> b : ∑ i ∈ range nM_B, Gm (Fock.embed 13 ψ) (gp p i) (gp p i) ≤ ∑ i ∈ range nM_B, 2 * ip (gp p i) (gp p i)
  rw [← mul_sum] at a b; rw [← tr_eq_A H] at a
  --> a : ∑ i ∈ range nM_A, Gm (Fock.embed 13 ψ) (mf_A i) (mf_A i) ≤ 2 * tr_A
  --> b : ∑ i ∈ range nM_B, Gm (Fock.embed 13 ψ) (gp p i) (gp p i) ≤ 2 * ∑ i ∈ range nM_B, ip (gp p i) (gp p i)
  grw [gp_tr H A.P A.H'] at b
  --> b : ∑ i ∈ range nM_B, Gm (Fock.embed 13 ψ) (gp p i) (gp p i) ≤ 2 * (nuu * tr_B)
  have c := Gpauli h1 (tys H) (WM_psd H p)
  --> c : ∑ a ∈ range nk_P, ∑ b ∈ range nk_P, WM p a b * Gm (Fock.embed 13 ψ) (ys a) (ys b) ≤ 2 * ∑ a ∈ range nk_P, ∑ b ∈ range nk_P, WM p a b * ip (ys a) (ys b)
  grw [WM_tr H A.P A.B A.SP] at c
  --> c : … ≤ 2 * ∑ a ∈ range 5, uc a ‖p - ctr a‖
  replace b := mul_le_mul_of_nonneg_left b m0.le
  --> b : m2 * ∑ i ∈ range nM_B, Gm (Fock.embed 13 ψ) (gp p i) (gp p i) ≤ m2 * (2 * (nuu * tr_B))
  replace c := mul_le_mul_of_nonneg_left c (show 0 ≤ mm by linarith)
  --> c : mm * … ≤ mm * (2 * ∑ a ∈ range 5, uc a ‖p - ctr a‖)
  have r1 := rpa_L H A.RL h1; have r2 := rpa_O H A.RO h1; have r3 := rpa_M H A.RM h1
  --> r1 : -err_L ≤ (∑ k ∈ range nk_L, inner ℝ (NN (Fock.embed 13 ψ) (f_L k) (rc_L (fq_L k))) (NN (Fock.embed 13 ψ) (f_L k) (rc_L (fq_L k)))) / 2 + ∑ a ∈ range nb_L, ∑ b ∈ range nb_L, Mx_L a b * Gm (Fock.embed 13 ψ) (xf_L a) (xf_L b)
  --> r2 : -err_O ≤ (∑ k ∈ range nk_O, inner ℝ (NN (Fock.embed 13 ψ) (f_O k) (rc_O (fq_O k))) (NN (Fock.embed 13 ψ) (f_O k) (rc_O (fq_O k)))) / 2 + ∑ a ∈ range nb_O, ∑ b ∈ range nb_O, Mx_O a b * Gm (Fock.embed 13 ψ) (xf_O a) (xf_O b)
  --> r3 : -err_M ≤ (∑ k ∈ range nk_M, inner ℝ (NN (Fock.embed 13 ψ) (f_M k) (rc_M (fq_M k))) (NN (Fock.embed 13 ψ) (f_M k) (rc_M (fq_M k)))) / 2 + ∑ a ∈ range nb_M, ∑ b ∈ range nb_M, Mx_M a b * Gm (Fock.embed 13 ψ) (xf_M a) (xf_M b)
  rw [← iFL (tf_L H) hψ hP] at r1; rw [← iFL (tf_O H) hψ hP] at r2; rw [← iFL (tf_M H) hψ hP] at r3
  --> r1 : -err_L ≤ (∫ (x : Config 26), FL nk_L f_L (fun k => rc_L (fq_L k)) x * ψ x ^ 2) / 2 + …
  --> r2 : -err_O ≤ (∫ (x : Config 26), FL nk_O f_O (fun k => rc_O (fq_O k)) x * ψ x ^ 2) / 2 + …
  --> r3 : -err_M ≤ (∫ (x : Config 26), FL nk_M f_M (fun k => rc_M (fq_M k)) x * ψ x ^ 2) / 2 + …
  have key {v a b c V : Config 26 → ℝ} {t : ℝ} (_ : Weight v) (_ : Weight a) (_ : Weight b) (_ : Weight c) (_ : Weight V) (h : ∀ᵐ x, v x + (a x + b x + c x) / 2 + t ≤ V x) :
      (∫ x, v x * ψ x ^ 2) + ((∫ x, a x * ψ x ^ 2) + (∫ x, b x * ψ x ^ 2) + ∫ x, c x * ψ x ^ 2) / 2 + t * ∫ x, ψ x ^ 2 ≤ ∫ x, V x * ψ x ^ 2 := by
    simp (disch := fun_prop) only [← integral_add, ← integral_div, ← integral_const_mul]
    --> ⊢ ∫ (a_1 : Config 26), v a_1 * ψ a_1 ^ 2 + (a a_1 * ψ a_1 ^ 2 + b a_1 * ψ a_1 ^ 2 + c a_1 * ψ a_1 ^ 2) / 2 + t * ψ a_1 ^ 2 ≤ ∫ (x : Config 26), V x * ψ x ^ 2
    exact integral_mono_ae (by fun_prop) (by fun_prop) (h.mono fun x h => by linarith only [mul_le_mul_of_nonneg_right h (sq_nonneg (ψ x))])
  have k := key (by fun_prop) (wFL (tf_L H) _ _) (wFL (tf_O H) _ _) (wFL (tf_M H) _ _) R.weight (point A p)
  --> k : (∫ (x : Config 26), (∑ i, vm p (x i)) * ψ x ^ 2) + (((∫ (x : Config 26), FL nk_L f_L (fun k => rc_L (fq_L k)) x * ψ x ^ 2) + ∫ (x : Config 26), FL nk_O f_O (fun k => rc_O (fq_O k)) x * ψ x ^ 2) + ∫ (x : Config 26), FL nk_M f_M (fun k => rc_M (fq_M k)) x * ψ x ^ 2) / 2 + (cst - 26 * lev + Zv p - Jv vp0 p) * ∫ (x : Fin 26 → Space), ψ x ^ 2 ≤ ∫ (x : Config 26), (molecule 26 13 ((1, p) :: nuclei)).potential x * ψ x ^ 2
  rw [n] at k; rw [energy_eq R.weight hψ.trial]
  --> k : … + (cst - 26 * lev + Zv p - Jv vp0 p) * 1 ≤ …
  --> ⊢ -343.63 ≤ ∑ i, (∫ (x : Config 26), gradSqOf i ψ x) / (2 * (molecule 26 13 ((1, p) :: nuclei)).mass i) + ∫ (x : Fin 26 → Space), (molecule 26 13 ((1, p) :: nuclei)).potential x * ψ x ^ 2
  simp only [show ∀ i, (molecule 26 13 ((1, p) :: nuclei)).mass i = 1 from fun _ => rfl, mul_one]
  --> ⊢ -343.63 ≤ ∑ x, (∫ (x_1 : Config 26), gradSqOf x ψ x_1) / 2 + …
  linarith only [l, a, b, c, r1, r2, r3, k, ps, A.L.2.2.2.2.1]

end Z
end
end

-- Module Up
def Up.Facts : Prop :=
  (∀ «i» : ℕ, «i» < (Numerics.«un») → ((0 : ℝ) < (Numerics.«ua» «i»))) ∧
  (∀ «i» : ℕ, «i» < (13 : ℕ) → ((0 : ℝ) < (Numerics.«uW» «i» «i»))) ∧
  (((((∑ «a» ∈ Finset.range (6 : ℕ), (∑ «b» ∈ Finset.range «a», (((Numerics.«uz» «a») * (Numerics.«uz» «b»)) / (Real.sqrt (∑ «k» ∈ … (the rest restates the numerics in Lean)
section
noncomputable section
open MeasureTheory Finset QM Numerics
open Real
set_option maxHeartbeats 1000000
namespace Z
def ub (i : ℕ) : (Space → ℝ) := gto (ua i) (.toLp 2 fun k => uP0 i k) 0
theorem b1_eq (x : ℝ) : b1 x = boys 0 x := by
  unfold b1; split_ifs with h; /-> h : x < 1 / 1024  ⊢ boys 0 x = boys 0 x -/ rfl
  --> h : ¬x < 1 / 1024  ⊢ spi * (erf √x / √x) = boys 0 x
  have p : 0 < x := by linarith
  rw [← one_mul √x]; nth_rw 2 [one_mul]
  --> ⊢ spi * (erf (1 * √x) / √x) = boys 0 x
  rw [← softCoulomb_eq_erf 1 (by positivity), softCoulomb_eq_boys, sq_sqrt p.le, spi]; simp only [one_pow, one_mul]; /-> ⊢ √π / 2 * (2 * 1 / √π * boys 0 x) = boys 0 x -/ field_simp
theorem upper (U : Up.Facts) : (molecule 26 13 (nucleiOf 6 uz ux)).groundEnergy < -325.827 := by
  obtain ⟨u0, u1, u2, -⟩ := U
  --> u0 : ∀ i < un, 0 < ua i;  u1 : ∀ i < 13, 0 < uW i i
  --> u2 : ∑ a ∈ range 6, ∑ b ∈ range a, uz a * uz b / √(∑ k ∈ range 3, (ux a k - ux b k) ^ 2) + ∑ p ∈ range un, ∑ q ∈ range un, (uD p q + uD p q) * (uT p q / 2 - ∑ a ∈ range 6, uz a * uV p q a) + (∑ p ∈ range un, ∑ q ∈ range (p + 1), ↑(if q = p then 1 else 2) * ∑ r ∈ range un, ∑ s ∈ range (r + 1), ↑(if s = r then 1 else 2) * uF p q r s) / 2 < -325.827
  have t (p) (h : p < un) : Trial (ub p) := by have := u0 p h; unfold ub; /-> this : 0 < ua p  ⊢ Trial (gto (ua p) (WithLp.toLp 2 fun k => uP0 p ↑k) 0) -/ fun_prop (disch := assumption)
  have pp {p q} (h : p < un) (h' : q < un) := add_pos (u0 p h) (u0 q h')
  --> pp : ∀ {p q : ℕ}, p < un → q < un → 0 < ua p + ua q
  have O := orbitals_of_gramSchmidt (n := 13) (U := uU) t uS uC uW (fun p hp q hq => by rw [ub, ub, gto_overlap (pp hp hq), uS, prod_range]; /-> p : ℕ;  hp : p < un;  q : ℕ;  hq : q < un  ⊢ ∏ k, qm_overlap (ua p) ((WithLp.toLp 2 fun k => uP0 p ↑k).ofLp k) (0 k) (ua q) ((WithLp.toLp 2 fun k => uP0 q ↑k).ofLp k) (0 k) = ∏ i, qm_overlap (ua p) (uP0 p ↑i) 0 (ua q) (uP0 q ↑i) 0 -/ rfl)
    (fun j _ i _ => by rw [uW]) (fun i p => by rw [uU]) u1
  --> O : Orbitals 13 (combine un ub uU)
  obtain ⟨a, b, c⟩ := occupy_spec (N := 26) O O rfl
  --> a : Trial (occupy 26 13 (combine un ub uU) (combine un ub uU))
  --> b : Pauli 13 (occupy 26 13 (combine un ub uU) (combine un ub uU))
  --> c : ∫ (x : Config 26), occupy 26 13 (combine un ub uU) (combine un ub uU) x ^ 2 = 1
  refine (regular_molecule _ _ _).groundEnergy_lt ((smoothable_pauli 13).admits a b) (lt_of_eq_of_lt ?_ (u2.trans_eq (by rw [c, mul_one])))
  rw [← form_self, (elements_molecule 26 13 _).density (P := uD) (Q := uD) t O O rfl (fun _ _ => rfl) fun _ _ => rfl, nuclearRepulsion_nucleiOf]
  refine congrArg₂ _ (congrArg _ (sc fun p hp => sc fun q hq => congrArg _ ?_)) (congrArg (· / 2) ?_)
  --> p : ℕ;  hp : p < un;  q : ℕ;  hq : q < un
  --> ⊢ form₁ (fun y => -(List.map (fun n => n.1 / ‖y - n.2‖) (nucleiOf 6 uz ux)).sum) (ub p) (ub q) = uT p q / 2 - ∑ a ∈ range 6, uz a * uV p q a
  · have t1 := t p hp; have t2 := t q hq
    --> t1 : Trial (ub p);  t2 : Trial (ub q)
    simp only [sum_nucleiOf]
    --> ⊢ form₁ (fun y => -∑ x ∈ range 6, uz x / ‖y - !₂[ux x 0, ux x 1, ux x 2]‖) (ub p) (ub q) = …
    rw [form₁_eq (by fun_prop) t1 t2]
    --> ⊢ ∑ k, (∫ (x : Space), pd (unit k) (ub p) x * pd (unit k) (ub q) x) / 2 + ∫ (x : Space), (-∑ x_1 ∈ range 6, uz x_1 / ‖x - !₂[ux x_1 0, ux x_1 1, ux x_1 2]‖) * (ub p x * ub q x) = …
    have v (a) : ∫ x, uz a / ‖x - !₂[ux a 0, ux a 1, ux a 2]‖ * (ub p x * ub q x) = uz a * uV p q a := by
      simp only [div_eq_mul_one_div (uz a), mul_assoc, integral_const_mul, ub, gto_coulomb (pp hp hq)]
      --> ⊢ uz a * (2 * π / (ua p + ua q) * hermiteSum (ua p) (WithLp.toLp 2 fun k => uP0 p ↑k) 0 (ua q) (WithLp.toLp 2 fun k => uP0 q ↑k) 0 fun t => hermiteCoulomb 0 (ua p + ua q) t (productCentre (ua p) (WithLp.toLp 2 fun k => uP0 p ↑k) (ua q) (WithLp.toLp 2 fun k => uP0 q ↑k) - !₂[ux a 0, ux a 1, ux a 2])) = uz a * uV p q a
      simp [hermiteSum, hermiteCoulomb_zero, uV, uK, uQ, prod_range_succ, sum_range_succ, productCentre, mul_assoc]
    simp only [neg_mul, integral_neg, sum_mul]
    --> ⊢ … + -∫ (a : Space), ∑ i ∈ range 6, uz i / ‖a - !₂[ux i 0, ux i 1, ux i 2]‖ * (ub p a * ub q a) = …
    rw [isum fun _ _ => by fun_prop]; simp only [v]
    --> ⊢ … + -∑ x ∈ range 6, uz x * uV p q x = uT p q / 2 - ∑ x ∈ range 6, uz x * uV p q x
    simp [ub, gto_slopes (pp hp hq), uT, Fin.sum_univ_three, Fin.prod_univ_three, prod_range_succ, sum_range_succ]; ring
  --> ⊢ ∑ p ∈ range un, ∑ q ∈ range un, ∑ r ∈ range un, ∑ s ∈ range un, ((uD p q + uD p q) * (uD r s + uD r s) - uD p s * uD q r - uD p s * uD q r) * ∫ (y : Space) (z : Space), (ub p * ub q) y * (ub r * ub s) z / ‖y - z‖ = ∑ p ∈ range un, ∑ q ∈ range (p + 1), ↑(if q = p then 1 else 2) * ∑ r ∈ range un, ∑ s ∈ range (r + 1), ↑(if s = r then 1 else 2) * uF p q r s
  · have g {p q r s} (hp : p < un) (hq : q < un) (hr : r < un) (hs : s < un) : ∫ y, ∫ z, (ub p * ub q) y * (ub r * ub s) z / ‖y - z‖ = uG p q r s := by
      simp only [Pi.mul_apply, ub, gto_repulsion (pp hp hq) (pp hr hs), uG, b1_eq]; congr 1
      simp [hermiteSum, hermiteCoulomb_zero, uK, uQ, prod_range_succ, sum_range_succ, productCentre, mul_assoc]
    have sk (p q) : uK p q = uK q p := prod_congr rfl fun k _ => by
      --> p q k : ℕ;  x✝ : k ∈ range 3
      --> ⊢ qm_product (ua p) (uP0 p k) 0 (ua q) (uP0 q k) 0 0 = qm_product (ua q) (uP0 q k) 0 (ua p) (uP0 p k) 0 0
      unfold qm_product qm_expansion; simp; /-> ⊢ ua p * ua q / (ua p + ua q) * (uP0 p k - uP0 q k) ^ 2 = ua q * ua p / (ua q + ua p) * (uP0 q k - uP0 p k) ^ 2 -/ ring
    have sq (p q k) : uQ p q k = uQ q p k := by unfold uQ; /-> ⊢ (ua p * uP0 p k + ua q * uP0 q k) / (ua p + ua q) = (ua q * uP0 q k + ua p * uP0 p k) / (ua q + ua p) -/ ring
    have sd (p q) : uD p q = uD q p := sc fun _ _ => mul_comm _ _
    have g1 (p q r s) : uG p q r s = uG q p r s := by simp only [uG, sk p q, sq p q, add_comm (ua p) (ua q)]
    have g2 (p q r s) : uG p q r s = uG p q s r := by simp only [uG, sk r s, sq r s, add_comm (ua r) (ua s)]
    simp only [fun p q => tri un (uF p q) fun r s => by rw [uF, uF, g2, sd r s]; /-> p q r s : ℕ  ⊢ (4 * uD p q * uD s r - uD p s * uD q r - uD p r * uD q s) * uG p q s r = (4 * uD p q * uD s r - uD p r * uD q s - uD p s * uD q r) * uG p q s r -/ ring]
    --> ⊢ … = ∑ x ∈ range un, ∑ x_1 ∈ range (x + 1), ↑(if x_1 = x then 1 else 2) * ∑ i ∈ range un, ∑ j ∈ range un, uF x x_1 i j
    rw [tri un _ fun p q => sc fun r _ => sc fun s _ => by rw [uF, uF, g1, sd p q]; /-> p q r : ℕ;  x✝¹ : r < un;  s : ℕ;  x✝ : s < un  ⊢ (4 * uD q p * uD r s - uD p s * uD q r - uD p r * uD q s) * uG q p r s = (4 * uD q p * uD r s - uD q s * uD p r - uD q r * uD p s) * uG q p r s -/ ring]
    --> ⊢ … = ∑ i ∈ range un, ∑ j ∈ range un, ∑ i_1 ∈ range un, ∑ i_2 ∈ range un, uF i j i_1 i_2
    refine sc fun p hp => sc fun q hq => ?_
    --> p : ℕ;  hp : p < un;  q : ℕ;  hq : q < un  ⊢ … = ∑ i ∈ range un, ∑ i_1 ∈ range un, uF p q i i_1
    trans ∑ r ∈ range un, ∑ s ∈ range un, (uF p q r s + (uD p r * uD q s * uG p q r s - uD p s * uD q r * uG p q s r))
    --> ⊢ … = ∑ r ∈ range un, ∑ s ∈ range un, (uF p q r s + (uD p r * uD q s * uG p q r s - uD p s * uD q r * uG p q s r))
    · exact sc fun r hr => sc fun s hs => by rw [g hp hq hr hs, uF, g2 p q s]; /-> r : ℕ;  hr : r < un;  s : ℕ;  hs : s < un  ⊢ … * uG p q r s = (4 * uD p q * uD r s - uD p s * uD q r - uD p r * uD q s) * uG p q r s + (uD p r * uD q s * uG p q r s - uD p s * uD q r * uG p q r s) -/ ring
    --> ⊢ ∑ r ∈ range un, ∑ s ∈ range un, (uF p q r s + (uD p r * uD q s * uG p q r s - uD p s * uD q r * uG p q s r)) = …
    · simp only [sum_add_distrib, sum_sub_distrib, add_eq_left, sub_eq_zero]; /-> ⊢ ∑ x ∈ range un, ∑ x_1 ∈ range un, uD p x * uD q x_1 * uG p q x x_1 = ∑ x ∈ range un, ∑ x_1 ∈ range un, uD p x_1 * uD q x * uG p q x_1 x -/ exact sum_comm

end Z
end
end

-- Module Main
theorem Facts.Base (h : _root_.Facts) : Base.Facts :=
  ⟨h.1, h.2.1, h.2.2.1, trivial⟩
theorem Facts.Bas_A (h : _root_.Facts) : Bas_A.Facts :=
  ⟨h.2.2.2.1, h.2.2.2.2.1, h.2.2.2.2.2.1, trivial⟩
theorem Facts.Win_A (h : _root_.Facts) : Win_A.Facts :=
  ⟨h.2.2.2.2.2.2.1, h.2.2.2.2.2.2.2.1, h.2.2.2.2.2.2.2.2.1, h.2.2.2.2.2.2.2.2.2.1, h.2.2.2.2.2.2.2.2.2.2.1, h.2.2.2.2.2.2.2.2.2.2.2.1, trivial⟩
theorem Facts.Harm (h : _root_.Facts) : Harm.Facts :=
  ⟨h.2.2.2.2.2.2.2.2.2.2.2.2.1, h.2.2.2.2.2.2.2.2.2.2.2.2.2.1, h.2.2.2.2.2.2.2.2.2.2.2.2.2.2.1, trivial⟩
theorem Facts.Sh_P (h : _root_.Facts) : Sh_P.Facts :=
  ⟨h.2.2.2.2.2.2.2.2.2.2.2.2.2.2.2.1, h.2.2.2.2.2.2.2.2.2.2.2.2.2.2.2.2.1, h.2.2.2.2.2.2.2.2.2.2.2.2.2.2.2.2.2.1, trivial⟩
theorem Facts.Goe_A (h : _root_.Facts) : Goe_A.Facts :=
  ⟨h.2.2.2.2.2.2.2.2.2.2.2.2.2.2.2.2.2.2.1, trivial⟩
theorem Facts.Sh_L (h : _root_.Facts) : Sh_L.Facts :=
  ⟨h.2.2.2.2.2.2.2.2.2.2.2.2.2.2.2.2.2.2.2.1, h.2.2.2.2.2.2.2.2.2.2.2.2.2.2.2.2.2.2.2.2.1, h.2.2.2.2.2.2.2.2.2.2.2.2.2.2.2.2.2.2.2.2.2.1, trivial⟩
theorem Facts.Ker_L (h : _root_.Facts) : Ker_L.Facts := …  -- left out, as it's much like another proof
theorem Facts.Rpa_L (h : _root_.Facts) : Rpa_L.Facts :=
  ⟨h.2.2.2.2.2.2.2.2.2.2.2.2.2.2.2.2.2.2.2.2.2.2.2.2.2.1, h.2.2.2.2.2.2.2.2.2.2.2.2.2.2.2.2.2.2.2.2.2.2.2.2.2.2.1, h.2.2.2.2.2.2.2.2.2.2.2.2.2.2.2.2.2.2.2.2.2.2.2.2.2.2.2.1, h.2.2.2.2.2.2.2.2.2.2.2.2.2.2.2.2.2.2.2.2.2.2.2.2.2.2.2.2.1, h.2.2.2.2.2.2.2.2.2.2.2.2.2.2.2.2.2.2.2.2.2.2.2.2.2.2.2.2.2.1, h.2.2.2.2.2.2.2.2.2.2.2.2.2.2.2.2.2.2.2.2.2.2.2.2.2.2.2.2.2.2.1, h.2.2.2.2.2.2.2.2.2.2.2.2.2.2.2.2.2.2.2.2.2.2.2.2.2.2.2.2.2.2.2.1, h.2.2.2.2.2.2.2.2.2.2.2.2.2.2.2.2.2.2.2.2.2.2.2.2.2.2.2.2.2.2.2.2.1, h.2.2.2.2.2.2.2.2.2.2.2.2.2.2.2.2.2.2.2.2.2.2.2.2.2.2.2.2.2.2.2.2.2.1, trivial⟩
theorem Facts.Sh_O (h : _root_.Facts) : Sh_O.Facts := …  -- left out, as it's much like another proof
theorem Facts.Ker_O (h : _root_.Facts) : Ker_O.Facts :=
  ⟨h.2.2.2.2.2.2.2.2.2.2.2.2.2.2.2.2.2.2.2.2.2.2.2.2.2.2.2.2.2.2.2.2.2.2.2.2.2.1, h.2.2.2.2.2.2.2.2.2.2.2.2.2.2.2.2.2.2.2.2.2.2.2.2.2.2.2.2.2.2.2.2.2.2.2.2.2.2.1, h.2.2.2.2.2.2.2.2.2.2.2.2.2.2.2.2.2.2.2.2.2.2.2.2.2.2.2.2.2.2.2.2.2.2.2.2.2.2.2.1, trivial⟩
theorem Facts.Rpa_O (h : _root_.Facts) : Rpa_O.Facts :=
  ⟨h.2.2.2.2.2.2.2.2.2.2.2.2.2.2.2.2.2.2.2.2.2.2.2.2.2.2.2.2.2.2.2.2.2.2.2.2.2.2.2.2.1, h.2.2.2.2.2.2.2.2.2.2.2.2.2.2.2.2.2.2.2.2.2.2.2.2.2.2.2.2.2.2.2.2.2.2.2.2.2.2.2.2.2.1, h.2.2.2.2.2.2.2.2.2.2.2.2.2.2.2.2.2.2.2.2.2.2.2.2.2.2.2.2.2.2.2.2.2.2.2.2.2.2.2.2.2.2.1, h.2.2.2.2.2.2.2.2.2.2.2.2.2.2.2.2.2.2.2.2.2.2.2.2.2.2.2.2.2.2.2.2.2.2.2.2.2.2.2.2.2.2.2.1, h.2.2.2.2.2.2.2.2.2.2.2.2.2.2.2.2.2.2.2.2.2.2.2.2.2.2.2.2.2.2.2.2.2.2.2.2.2.2.2.2.2.2.2.2.1, h.2.2.2.2.2.2.2.2.2.2.2.2.2.2.2.2.2.2.2.2.2.2.2.2.2.2.2.2.2.2.2.2.2.2.2.2.2.2.2.2.2.2.2.2.2.1, h.2.2.2.2.2.2.2.2.2.2.2.2.2.2.2.2.2.2.2.2.2.2.2.2.2.2.2.2.2.2.2.2.2.2.2.2.2.2.2.2.2.2.2.2.2.2.1, h.2.2.2.2.2.2.2.2.2.2.2.2.2.2.2.2.2.2.2.2.2.2.2.2.2.2.2.2.2.2.2.2.2.2.2.2.2.2.2.2.2.2.2.2.2.2.2.1, h.2.2.2.2.2.2.2.2.2.2.2.2.2.2.2.2.2.2.2.2.2.2.2.2.2.2.2.2.2.2.2.2.2.2.2.2.2.2.2.2.2.2.2.2.2.2.2.2.1, trivial⟩
theorem Facts.Sh_M (h : _root_.Facts) : Sh_M.Facts := …  -- left out, as it's much like another proof
theorem Facts.Ker_M (h : _root_.Facts) : Ker_M.Facts := …  -- left out, as it's much like another proof
theorem Facts.Rpa_M (h : _root_.Facts) : Rpa_M.Facts :=
  ⟨h.2.2.2.2.2.2.2.2.2.2.2.2.2.2.2.2.2.2.2.2.2.2.2.2.2.2.2.2.2.2.2.2.2.2.2.2.2.2.2.2.2.2.2.2.2.2.2.2.2.2.2.2.2.2.2.1, h.2.2.2.2.2.2.2.2.2.2.2.2.2.2.2.2.2.2.2.2.2.2.2.2.2.2.2.2.2.2.2.2.2.2.2.2.2.2.2.2.2.2.2.2.2.2.2.2.2.2.2.2.2.2.2.2.1, h.2.2.2.2.2.2.2.2.2.2.2.2.2.2.2.2.2.2.2.2.2.2.2.2.2.2.2.2.2.2.2.2.2.2.2.2.2.2.2.2.2.2.2.2.2.2.2.2.2.2.2.2.2.2.2.2.2.1, h.2.2.2.2.2.2.2.2.2.2.2.2.2.2.2.2.2.2.2.2.2.2.2.2.2.2.2.2.2.2.2.2.2.2.2.2.2.2.2.2.2.2.2.2.2.2.2.2.2.2.2.2.2.2.2.2.2.2.1, h.2.2.2.2.2.2.2.2.2.2.2.2.2.2.2.2.2.2.2.2.2.2.2.2.2.2.2.2.2.2.2.2.2.2.2.2.2.2.2.2.2.2.2.2.2.2.2.2.2.2.2.2.2.2.2.2.2.2.2.1, h.2.2.2.2.2.2.2.2.2.2.2.2.2.2.2.2.2.2.2.2.2.2.2.2.2.2.2.2.2.2.2.2.2.2.2.2.2.2.2.2.2.2.2.2.2.2.2.2.2.2.2.2.2.2.2.2.2.2.2.2.1, h.2.2.2.2.2.2.2.2.2.2.2.2.2.2.2.2.2.2.2.2.2.2.2.2.2.2.2.2.2.2.2.2.2.2.2.2.2.2.2.2.2.2.2.2.2.2.2.2.2.2.2.2.2.2.2.2.2.2.2.2.2.1, h.2.2.2.2.2.2.2.2.2.2.2.2.2.2.2.2.2.2.2.2.2.2.2.2.2.2.2.2.2.2.2.2.2.2.2.2.2.2.2.2.2.2.2.2.2.2.2.2.2.2.2.2.2.2.2.2.2.2.2.2.2.2.1, h.2.2.2.2.2.2.2.2.2.2.2.2.2.2.2.2.2.2.2.2.2.2.2.2.2.2.2.2.2.2.2.2.2.2.2.2.2.2.2.2.2.2.2.2.2.2.2.2.2.2.2.2.2.2.2.2.2.2.2.2.2.2.2.1, trivial⟩
theorem Facts.Bas_B (h : _root_.Facts) : Bas_B.Facts := …  -- left out, as it's much like another proof
theorem Facts.Win_B (h : _root_.Facts) : Win_B.Facts :=
  ⟨h.2.2.2.2.2.2.2.2.2.2.2.2.2.2.2.2.2.2.2.2.2.2.2.2.2.2.2.2.2.2.2.2.2.2.2.2.2.2.2.2.2.2.2.2.2.2.2.2.2.2.2.2.2.2.2.2.2.2.2.2.2.2.2.2.2.2.2.1, h.2.2.2.2.2.2.2.2.2.2.2.2.2.2.2.2.2.2.2.2.2.2.2.2.2.2.2.2.2.2.2.2.2.2.2.2.2.2.2.2.2.2.2.2.2.2.2.2.2.2.2.2.2.2.2.2.2.2.2.2.2.2.2.2.2.2.2.2.1, h.2.2.2.2.2.2.2.2.2.2.2.2.2.2.2.2.2.2.2.2.2.2.2.2.2.2.2.2.2.2.2.2.2.2.2.2.2.2.2.2.2.2.2.2.2.2.2.2.2.2.2.2.2.2.2.2.2.2.2.2.2.2.2.2.2.2.2.2.2.1, h.2.2.2.2.2.2.2.2.2.2.2.2.2.2.2.2.2.2.2.2.2.2.2.2.2.2.2.2.2.2.2.2.2.2.2.2.2.2.2.2.2.2.2.2.2.2.2.2.2.2.2.2.2.2.2.2.2.2.2.2.2.2.2.2.2.2.2.2.2.2.1, h.2.2.2.2.2.2.2.2.2.2.2.2.2.2.2.2.2.2.2.2.2.2.2.2.2.2.2.2.2.2.2.2.2.2.2.2.2.2.2.2.2.2.2.2.2.2.2.2.2.2.2.2.2.2.2.2.2.2.2.2.2.2.2.2.2.2.2.2.2.2.2.1, h.2.2.2.2.2.2.2.2.2.2.2.2.2.2.2.2.2.2.2.2.2.2.2.2.2.2.2.2.2.2.2.2.2.2.2.2.2.2.2.2.2.2.2.2.2.2.2.2.2.2.2.2.2.2.2.2.2.2.2.2.2.2.2.2.2.2.2.2.2.2.2.2.1, trivial⟩
theorem Facts.Goe_B (h : _root_.Facts) : Goe_B.Facts :=
  ⟨h.2.2.2.2.2.2.2.2.2.2.2.2.2.2.2.2.2.2.2.2.2.2.2.2.2.2.2.2.2.2.2.2.2.2.2.2.2.2.2.2.2.2.2.2.2.2.2.2.2.2.2.2.2.2.2.2.2.2.2.2.2.2.2.2.2.2.2.2.2.2.2.2.2.1, trivial⟩
theorem Facts.Pro (h : _root_.Facts) : Pro.Facts :=
  ⟨h.2.2.2.2.2.2.2.2.2.2.2.2.2.2.2.2.2.2.2.2.2.2.2.2.2.2.2.2.2.2.2.2.2.2.2.2.2.2.2.2.2.2.2.2.2.2.2.2.2.2.2.2.2.2.2.2.2.2.2.2.2.2.2.2.2.2.2.2.2.2.2.2.2.2.1, h.2.2.2.2.2.2.2.2.2.2.2.2.2.2.2.2.2.2.2.2.2.2.2.2.2.2.2.2.2.2.2.2.2.2.2.2.2.2.2.2.2.2.2.2.2.2.2.2.2.2.2.2.2.2.2.2.2.2.2.2.2.2.2.2.2.2.2.2.2.2.2.2.2.2.2.1, h.2.2.2.2.2.2.2.2.2.2.2.2.2.2.2.2.2.2.2.2.2.2.2.2.2.2.2.2.2.2.2.2.2.2.2.2.2.2.2.2.2.2.2.2.2.2.2.2.2.2.2.2.2.2.2.2.2.2.2.2.2.2.2.2.2.2.2.2.2.2.2.2.2.2.2.2.1, h.2.2.2.2.2.2.2.2.2.2.2.2.2.2.2.2.2.2.2.2.2.2.2.2.2.2.2.2.2.2.2.2.2.2.2.2.2.2.2.2.2.2.2.2.2.2.2.2.2.2.2.2.2.2.2.2.2.2.2.2.2.2.2.2.2.2.2.2.2.2.2.2.2.2.2.2.2.1, h.2.2.2.2.2.2.2.2.2.2.2.2.2.2.2.2.2.2.2.2.2.2.2.2.2.2.2.2.2.2.2.2.2.2.2.2.2.2.2.2.2.2.2.2.2.2.2.2.2.2.2.2.2.2.2.2.2.2.2.2.2.2.2.2.2.2.2.2.2.2.2.2.2.2.2.2.2.2.1, h.2.2.2.2.2.2.2.2.2.2.2.2.2.2.2.2.2.2.2.2.2.2.2.2.2.2.2.2.2.2.2.2.2.2.2.2.2.2.2.2.2.2.2.2.2.2.2.2.2.2.2.2.2.2.2.2.2.2.2.2.2.2.2.2.2.2.2.2.2.2.2.2.2.2.2.2.2.2.2.1, h.2.2.2.2.2.2.2.2.2.2.2.2.2.2.2.2.2.2.2.2.2.2.2.2.2.2.2.2.2.2.2.2.2.2.2.2.2.2.2.2.2.2.2.2.2.2.2.2.2.2.2.2.2.2.2.2.2.2.2.2.2.2.2.2.2.2.2.2.2.2.2.2.2.2.2.2.2.2.2.2.1, h.2.2.2.2.2.2.2.2.2.2.2.2.2.2.2.2.2.2.2.2.2.2.2.2.2.2.2.2.2.2.2.2.2.2.2.2.2.2.2.2.2.2.2.2.2.2.2.2.2.2.2.2.2.2.2.2.2.2.2.2.2.2.2.2.2.2.2.2.2.2.2.2.2.2.2.2.2.2.2.2.2.1, trivial⟩
theorem Facts.Low (h : _root_.Facts) : Low.Facts :=
  ⟨h.2.2.2.2.2.2.2.2.2.2.2.2.2.2.2.2.2.2.2.2.2.2.2.2.2.2.2.2.2.2.2.2.2.2.2.2.2.2.2.2.2.2.2.2.2.2.2.2.2.2.2.2.2.2.2.2.2.2.2.2.2.2.2.2.2.2.2.2.2.2.2.2.2.2.2.2.2.2.2.2.2.2.1, h.2.2.2.2.2.2.2.2.2.2.2.2.2.2.2.2.2.2.2.2.2.2.2.2.2.2.2.2.2.2.2.2.2.2.2.2.2.2.2.2.2.2.2.2.2.2.2.2.2.2.2.2.2.2.2.2.2.2.2.2.2.2.2.2.2.2.2.2.2.2.2.2.2.2.2.2.2.2.2.2.2.2.2.1, h.2.2.2.2.2.2.2.2.2.2.2.2.2.2.2.2.2.2.2.2.2.2.2.2.2.2.2.2.2.2.2.2.2.2.2.2.2.2.2.2.2.2.2.2.2.2.2.2.2.2.2.2.2.2.2.2.2.2.2.2.2.2.2.2.2.2.2.2.2.2.2.2.2.2.2.2.2.2.2.2.2.2.2.2.1, h.2.2.2.2.2.2.2.2.2.2.2.2.2.2.2.2.2.2.2.2.2.2.2.2.2.2.2.2.2.2.2.2.2.2.2.2.2.2.2.2.2.2.2.2.2.2.2.2.2.2.2.2.2.2.2.2.2.2.2.2.2.2.2.2.2.2.2.2.2.2.2.2.2.2.2.2.2.2.2.2.2.2.2.2.2.1, h.2.2.2.2.2.2.2.2.2.2.2.2.2.2.2.2.2.2.2.2.2.2.2.2.2.2.2.2.2.2.2.2.2.2.2.2.2.2.2.2.2.2.2.2.2.2.2.2.2.2.2.2.2.2.2.2.2.2.2.2.2.2.2.2.2.2.2.2.2.2.2.2.2.2.2.2.2.2.2.2.2.2.2.2.2.2.1, trivial⟩
theorem Facts.Up (h : _root_.Facts) : Up.Facts := …  -- left out, as it's much like another proof
section
theorem main : Facts → Claim (-343.63) ∧ ¬Claim (-325.827) := fun h => by
  --> ⊢ Claim (-343.63) ∧ ¬Claim (-325.827)
  have A : Z.All := ⟨h.Base, h.Harm, h.Bas_A, h.Bas_B, h.Win_A, h.Win_B, h.Goe_A, h.Goe_B, h.Sh_L, h.Sh_O, h.Sh_M, h.Sh_P, h.Ker_L, h.Ker_O, h.Ker_M, h.Rpa_L, h.Rpa_O, h.Rpa_M, h.Pro, h.Low⟩
  have e : QM.nucleiOf 6 Numerics.uz Numerics.ux = (1, !₂[0, 1.82, -1.8]) :: nuclei := by
    simp [nuclei, QM.nucleiOf, List.range_succ, Numerics.uz, Numerics.ux, Numerics.cz, Numerics.cx]
  have u := Z.upper h.Up
  --> u : (molecule 26 13 (QM.nucleiOf 6 Numerics.uz Numerics.ux)).groundEnergy < -325.827
  rw [e] at u
  --> u : (molecule 26 13 ((1, !₂[0, 1.82, -1.8]) :: nuclei)).groundEnergy < -325.827
  have m : (!₂[0, 1.82, -1.8] : Space) ∈ {p : Space | ∀ n ∈ nuclei, p ≠ n.2} := by
    intro n hn z
    --> n : ℝ × Space;  hn : n ∈ nuclei;  z : !₂[0, 1.82, -1.8] = n.2  ⊢ False
    have := congrArg (fun x : Space => x 1) z
    --> this : !₂[0, 1.82, -1.8].ofLp 1 = n.2.ofLp 1
    simp only [nuclei, List.mem_cons, List.not_mem_nil, or_false] at hn
    --> hn : n = (3, !₂[0, 0, -4.701]) ∨ n = (8, !₂[0, 0, -1.597]) ∨ n = (13, !₂[0, 0, 1.583]) ∨ n = (1, !₂[0, 2.582, 3.152]) ∨ n = (1, !₂[0, -2.582, 3.152])
    rcases hn with rfl | rfl | rfl | rfl | rfl <;> norm_num at this
  have l : (-343.63 : ℝ) ∈ lowerBounds ((fun p => (molecule 26 13 ((1, p) :: nuclei)).groundEnergy) '' {p | ∀ n ∈ nuclei, p ≠ n.2}) := by
    rintro _ ⟨p, hp, rfl⟩; /-> p : Space;  hp : p ∈ {p | ∀ n ∈ nuclei, p ≠ n.2}  ⊢ -343.63 ≤ (fun p => (molecule 26 13 ((1, p) :: nuclei)).groundEnergy) p -/ exact Z.lower A hp
  exact ⟨le_csInf ⟨_, _, m, rfl⟩ l, not_le.2 ((csInf_le ⟨_, l⟩ ⟨_, m, rfl⟩).trans_lt u)⟩
end
```
